# A bilayer Wigner crystal: bounds proved in Lean

## Problem

I want a rigorous lower bound on the lowest Coulomb energy per electron of classical electrons in two parallel planes, as in a dilute double quantum well. The electrons are unit charges that repel as 1/r. Each plane has one of them per unit area, and the planes are 0.45 apart. In each plane, a rigid, uniform positive background covers a square of side n and neutralizes n² electrons, in the limit of large n. The energy includes the backgrounds' own. The bound must hold wherever in their planes the electrons are. The best known arrangement changes several times as the planes move apart. At this distance it is two staggered square lattices, whose energy, by my own Ewald sum, is the known value, -2.04200783. You may not assume that the electrons form a lattice.

## Result

The exact value is -2.04200782920869938436668048845242648785036878611353006977252651254980263688945… The proved lower and upper bounds agree to 48791 decimal places. The bounds differ by 1.1e-48792 of the size of the lower one. The known value quoted above is only approximate.

## The claim in Lean 4

```lean
import Mathlib

open MeasureTheory

abbrev Space := EuclideanSpace ℝ (Fin 2)

/-- The distance between the two planes. -/
noncomputable def separation : ℝ := 0.45

/-- The energy of two unit charges in different planes that are `r` apart along the planes. -/
noncomputable def across (r : Space) : ℝ := 1 / √(‖r‖ ^ 2 + separation ^ 2)

/-- The part of each plane that has a unit of positive charge per unit area. -/
def square (n : ℕ) : Set Space := {r | ∀ k, r k ∈ Set.Icc (0 : ℝ) n}

/-- The electric potential at `r`, in either plane, of the positive charge in both. -/
noncomputable def background (n : ℕ) (r : Space) : ℝ :=
  ∫ s in square n, (1 / ‖r - s‖ + across (r - s))

/-- The Coulomb energy of electrons at `x` in one plane and at `y` in the other, and of the
positive charge. -/
noncomputable def coulomb {N : ℕ} (n : ℕ) (x y : Fin N → Space) : ℝ :=
  (∑ i, ∑ j ∈ Finset.Iio i, (1 / ‖x i - x j‖ + 1 / ‖y i - y j‖)) +
    (∑ i, ∑ j, across (x i - y j)) - (∑ i, (background n (x i) + background n (y i))) +
    ∫ r in square n, background n r

/-- At every large enough size, every arrangement's energy per electron is at least `bound`. -/
def Claim (bound : ℝ) : Prop :=
  ∀ᶠ n : ℕ in Filter.atTop, ∀ x y : Fin (n ^ 2) → Space,
    Function.Injective x → Function.Injective y → 2 * n ^ 2 * bound ≤ coulomb n x y
```

## Numerical facts

These assertions were checked in ball arithmetic. The proof assumes them, as the proposition `Facts` about exact real numbers, with their definitions in the namespace `Numerics`. A body of `...` stands for an array in the certificate.

```python
bits = 16384
# ---- The certificate: four slack functions, each an Ewald integral plus complex Gaussians ----
# These all equal 1. Dividing by one of them only tells Arb to work with fewer bits.
def unit(k: Nat) -> Real:
    return 3 * (1 / 3 + real(2) ** k - real(2) ** k)
rough = unit(16198)
medium = unit(16134)
fine = unit(15484)

gap = 0.45
kappa = sqrt(2) * pi / fine
root4 = sqrt(sqrt(2)) / fine
rootpi = sqrt(pi) / fine
gap2 = gap ** 2 / fine
pie = pi / rough

def momr(a: Real, b: Real, e: Real, k: Nat, j: Nat, p: Real, m: Real) -> Real:
    return m if j == 0 else momr(a, b, e, k + 1, j - 1, b * m, (e + (2 * k + 1) * m + 2 * p) / (2 * a))
def tailg(u: Real, w: Real) -> Real:
    return exp(2 * u * w) * (rootpi / 2 * (1 - erf(u + w)))
def mom(j: Nat, a: Real, b: Real) -> Real:
    plus = tailg(sqrt(a), sqrt(b))
    minus = tailg(sqrt(a), -sqrt(b))
    return momr(a, b, exp(-a - b), 0, j, sqrt(b) * (minus - plus) / 2, (plus + minus) / (2 * sqrt(a)))
def ewald(c: Nat, j: Nat, s: Real) -> Real:
    return (-kappa / medium) ** j * (2 * root4 * mom(j, kappa * (s + c * gap2), 0) if c < 2 else 2 / root4 * (mom(j, kappa * s, 0) + (-1) ** c * mom(j, kappa * s, kappa * gap2)))

def couple(b: Nat, c: Nat) -> Real:
    return 0 if b // 2 == c // 2 else (1 if b % 2 == 1 and c % 2 == 1 else -1)
def zx(b: Nat, c: Nat, x: Real, y: Real) -> Real:
    return x if b == c else 2 * pie ** 2 * x / (x * x + y * y) / rough
def zy(b: Nat, c: Nat, x: Real, y: Real) -> Real:
    return y if b == c else -(2 * pie ** 2 * y / (x * x + y * y)) / rough
def rot(u: Real, v: Real, x: Real, y: Real, j: Nat) -> Real:
    return u if j == 0 else rot(v * y - u * x, -(u * y + v * x), x, y, j - 1)
def co(b: Nat, c: Nat, u: Real, v: Real, x: Real, y: Real, j: Nat) -> Real:
    return (rot(u, v, x, y, j) if b == c else couple(b, c) * pie / (x * x + y * y) * rot(u * x + v * y, v * x - u * y, zx(b, c, x, y), zy(b, c, x, y), j)) / rough
def atom(b: Nat, c: Nat, u: Real, v: Real, x: Real, y: Real, j: Nat, s: Real) -> Real:
    return exp(-zx(b, c, x, y) * s / rough) * (co(b, c, u, v, x, y, j) * cos(zy(b, c, x, y) * s / rough) + co(b, c, v, -u, x, y, j) * sin(zy(b, c, x, y) * s / rough))

# Nodes: the slacks will have a double zero at node(c, n) whenever flag(c % 2, n % 16) is 1.
def flag(c: Nat, r: Nat) -> Nat: ...
def node(c: Nat, n: Nat) -> Real:
    return real(n) + 1 - (c % 2) / 2
# Coordinate f of the nth power of a primitive 16th root of unity.
def cyc(n: Nat, f: Nat) -> Real:
    return 1 if n % 16 == f else (-1 if n % 16 == f + 8 else 0)

# Atoms 19 c, ..., 19 c + 18 make exp(-1.4 s) times a periodic function, which rules channel c far out.
def per(c: Nat, l: Nat, e: Nat) -> Real: ...
def perscale(c: Nat) -> Real: ...
assert all(flag(c, m) != 1 or sum(per(c, l, e) * real(l) ** j * cyc(e + l * m, f) for l in range(19) for e in range(8)) == 0 for m in range(16) for c in range(2) for j in range(2) for f in range(8))

def atoms() -> Nat: ...
def dchan(m: Nat) -> Nat: ...
def datom(m: Nat, i: Nat) -> Real: ...
def chan(m: Nat) -> Nat:
    return m // 19 if m < 76 else dchan(m) % 4
@table(atoms())
def ax(m: Nat) -> Real:
    return 1.4 / rough if m < 76 else datom(m, 0)
@table(atoms())
def ay(m: Nat) -> Real:
    return -(pie / 8 * (real(m % 19) - 9)) if m < 76 else datom(m, 1)
def phase(m: Nat, e: Nat) -> Real:
    return 2 * pie * ((e - (real(m % 19) - 9) * node(m // 19, 0)) / 16)
@table(atoms())
def au(m: Nat) -> Real:
    return perscale(m // 19) * sum(per(m // 19 % 2, m % 19, e) * cos(phase(m, e)) for e in range(8)) if m < 76 else datom(m, 2) + datom(m, 3)
@table(atoms())
def av(m: Nat) -> Real:
    return perscale(m // 19) * sum(per(m // 19 % 2, m % 19, e) * sin(phase(m, e)) for e in range(8)) if m < 76 else datom(m, 4) + datom(m, 5)

order = 11
@table(4, atoms())
def Zx(c: Nat, m: Nat) -> Real:
    return zx(chan(m), c, ax(m), ay(m)) / rough
@table(4, atoms())
def Zy(c: Nat, m: Nat) -> Real:
    return zy(chan(m), c, ax(m), ay(m)) / rough
@table(4, order + 4, atoms())
def Cr(c: Nat, j: Nat, m: Nat) -> Real:
    return co(chan(m), c, au(m), av(m), ax(m), ay(m), j)
@table(4, order + 4, atoms())
def Ci(c: Nat, j: Nat, m: Nat) -> Real:
    return co(chan(m), c, av(m), -au(m), ax(m), ay(m), j)
assert all(m // 19 == c or 1.9 <= Zx(c, m) for m in range(atoms()) for c in range(4))

# Part 0 is all of a slack, part 1 is its periodic term, and part 2 is the rest.
def decay(t: Nat, c: Nat, m: Nat, s: Real) -> Real:
    return 0 if (t == 1 and m // 19 != c) or (t == 2 and m // 19 == c) else exp(-Zx(c, m) * s)
def ewpart(t: Nat, c: Nat, j: Nat, s: Real) -> Real:
    return 0 if t == 1 else ewald(c, j, s / medium)
def wiggle(t: Nat, c: Nat, j: Nat, s: Real) -> Real:
    return sum((abs(Cr(c, j, m)) + abs(Ci(c, j, m))) * decay(t, c, m, s) for m in range(atoms()))
def envelope(t: Nat, c: Nat, j: Nat, s: Real) -> Real:
    return abs(ewpart(t, c, j, s)) + wiggle(t, c, j, s)
def total(c: Nat, j: Nat, s: Real) -> Real:
    return ewald(c, j, s / fine) + sum(Cr(c, j, m) * (decay(0, c, m, s) * cos(Zy(c, m) * s)) + Ci(c, j, m) * (decay(0, c, m, s) * sin(Zy(c, m) * s)) for m in range(atoms()))

# A lower bound on derivative j between a and b.
def least(t: Nat, c: Nat, j: Nat, a: Real, b: Real) -> Real:
    s = (a + b) / 2
    @table(atoms())
    def E(m: Nat) -> Real:
        return decay(t, c, m, s)
    @table(atoms())
    def U(m: Nat) -> Real:
        return E(m) * cos(Zy(c, m) * s)
    @table(atoms())
    def V(m: Nat) -> Real:
        return E(m) * sin(Zy(c, m) * s)
    def D(k: Nat) -> Real:
        return ewpart(t, c, k, s) + sum(Cr(c, k, m) * U(m) + Ci(c, k, m) * V(m) for m in range(atoms()))
    return D(j) - (sum(abs(D(j + (k + 1))) * ((b - a) / 2) ** (k + 1) for k in range(order)) + envelope(t, c, j + (order + 1), a) * ((b - a) / 2) ** (order + 1))

def margin() -> Real: ...
def far() -> Real: ...
def cells(t: Nat, c: Nat) -> Nat: ...
def edge(t: Nat, c: Nat, k: Nat) -> Real: ...
def kind(t: Nat, c: Nat, k: Nat) -> Nat: ...
def anchor(t: Nat, c: Nat, k: Nat) -> Nat: ...
assert 0 <= margin() and 1 < far() and 76 <= atoms()
assert all(0 < edge(t, c, k) and margin() * exp(-1.4 * edge(t, c, k) / rough) <= least(t, c, kind(t, c, k), edge(t, c, k), edge(t, c, k + 1)) and (kind(t, c, k) == 0 or (kind(t, c, k) == 2 and edge(t, c, k + 1) <= edge(t, c, k) + 1 and flag(c % 2, anchor(t, c, k) % 16) == 1 and edge(t, c, k) <= node(c, anchor(t, c, k)) and node(c, anchor(t, c, k)) <= edge(t, c, k + 1))) for t in range(2) for c in range(4) for k in range(cells(t, c)))
assert all(margin() + wiggle(0, c, 1, 0) * edge(0, c, 0) <= total(c, 0, edge(0, c, 0)) and far() <= edge(0, c, cells(0, c)) and edge(1, c, 0) <= far() and far() + 16 <= edge(1, c, cells(1, c)) for c in range(4))
assert all(envelope(2, c, j, far() - 1) <= margin() / 2 * exp(-1.4 * (far() - 1)) for c in range(4) for j in range(3))

# The bound that these slacks give as they stand.
lpbound = -(2 * root4 + 2 / root4 * (1 + exp(-kappa * gap2)) - 2 * pi * gap * (1 - erf(sqrt(kappa) * gap))) / 2 - sum(pi * (au(m) * ax(m) + av(m) * ay(m)) / (ax(m) * ax(m) + ay(m) * ay(m)) - (au(m) if chan(m) % 2 == 0 else 0) for m in range(atoms())) / 2

# ---- The slacks can be corrected to have exact double zeros at all the nodes ----
assert all(flag(0, (a * a + b * b + 15) % 16) == 1 and flag(1, (a * (a + 15) + b * (b + 15)) % 16) == 1 for a in range(16) for b in range(16))

# Hermite's cardinal trigonometric polynomials for one period, exactly. They serve the distant nodes.
def herm(c: Nat, r: Nat, i: Nat, l: Nat, e: Nat) -> Real: ...
def near() -> Nat: ...
assert near() <= 1900
assert all(flag(c, r) != 1 or flag(c, m) != 1 or sum(herm(c, r, i, l, e) * real(l) ** j * cyc(e + l * (m + 15 * r), f) for l in range(18) for e in range(8)) == (real(1) if f == 0 and i == j and m == r else 0) for r in range(16) for m in range(16) for c in range(2) for i in range(2) for j in range(2) for f in range(8))
assert all(sum(abs(herm(c, r, i, l, e)) for l in range(18) for e in range(8)) <= exp((real(near()) - 3) / 32) / 1980000 for r in range(16) for c in range(2) for i in range(2))

# Approximate cardinal functions for the near nodes.
def helpers() -> Nat: ...
def reach() -> Nat: ...
def hchan(m: Nat) -> Nat: ...
def hatom(m: Nat, i: Nat) -> Real: ...
def inverse(k: Nat, m: Nat) -> Real: ...
def mass() -> Real: ...
def active(i: Nat) -> Nat:
    return flag(i // 2 % 4 % 2, i // 8 % 16)
def place(i: Nat) -> Real:
    return node(i // 2 % 4, i // 8)
@table(8 * reach(), helpers())
def jet(i: Nat, m: Nat) -> Real:
    return exp(1.65 * place(i) / rough) * atom(hchan(m) % 4, i // 2 % 4, hatom(m, 2), hatom(m, 3), hatom(m, 0), hatom(m, 1), i % 2, place(i)) / rough if active(i) == 1 else 0
assert all(1.9 <= zx(hchan(m) % 4, c, hatom(m, 0), hatom(m, 1)) for m in range(helpers()) for c in range(4))
assert 1 <= mass() and 45 * mass() * exp(-0.25 * reach()) <= 1 / 4000 and near() <= 8 * reach()
assert all(active(k) != 1 or (sum(abs(inverse(k, m)) * (abs(hatom(m, 2)) + abs(hatom(m, 3))) for m in range(helpers())) <= mass() and all(active(i) != 1 or 4000 * abs(sum(inverse(k, m) * jet(i, m) for m in range(helpers())) - (real(1) if i == k else 0)) <= 1 for i in range(8 * reach()))) for k in range(near()))

# What there is to correct.
def checked() -> Nat: ...
tolerance = margin() / (5400000 * mass())
assert all(active(i) != 1 or exp(1.65 * place(i) / rough) * abs(total(i // 2 % 4, i % 2, place(i))) <= tolerance for i in range(8 * checked()))
assert all(exp(1.65 * node(c, checked())) * envelope(2, c, j, node(c, checked())) <= tolerance for c in range(4) for j in range(2))

# ---- The energy of the staggered square lattices, to more bits than one Arb number has ----
# A long number is the sum of chunk(i) eps^i. Chunks are short dyadic numbers, so Arb multiplies them exactly.
halves = 20
rounds = 40
pairs = 11
groups = 360
knots = 2 * (groups * pairs)
eps = 1 / real(2) ** 4056
eta = 1 / real(2) ** 162180
@table(rounds + 100)
def ep(i: Nat) -> Real:
    return eps ** i
@table(600000)
def two(n: Nat) -> Real:
    return real(2) ** n
@table(600000)
def tiny(n: Nat) -> Real:
    return 1 / two(n)

# Rounding, one comparison per bit. The proof needs nothing about it.
small = tiny(64)
def bit(x: Real, n: Nat, s: Nat) -> Nat:
    return n if x < real(n + s) else n + s
def word(x: Real) -> Nat:
    return bit(x, bit(x, bit(x, bit(x, bit(x, bit(x, bit(x, bit(x, bit(x, bit(x, bit(x, bit(x, bit(x, bit(x, bit(x, bit(x, bit(x, bit(x, bit(x, bit(x, bit(x, bit(x, bit(x, bit(x, bit(x, bit(x, bit(x, bit(x, bit(x, bit(x, bit(x, bit(x, bit(x, bit(x, bit(x, bit(x, bit(x, bit(x, bit(x, bit(x, bit(x, bit(x, bit(x, bit(x, bit(x, bit(x, bit(x, bit(x, bit(x, bit(x, bit(x, bit(x, bit(x, bit(x, bit(x, bit(x, bit(x, bit(x, bit(x, bit(x, bit(x, bit(x, bit(x, bit(x, 0, 9223372036854775808), 4611686018427387904), 2305843009213693952), 1152921504606846976), 576460752303423488), 288230376151711744), 144115188075855872), 72057594037927936), 36028797018963968), 18014398509481984), 9007199254740992), 4503599627370496), 2251799813685248), 1125899906842624), 562949953421312), … (48 more numbers) …, 1)
def part(x: Real, n: Nat, s: Nat, j: Nat) -> Nat:
    return n if j == 0 else part(x, bit(x, n, s), s // 2, j - 1)
def shed(y: Real) -> Real:
    return (y - word(y)) / small
def sheds(y: Real, m: Nat) -> Real:
    return shed(y) if m == 0 else shed(sheds(y, m - 1))
def cut(x: Real, e: Nat, n: Nat) -> Real:
    r = (n + 2) % 64
    y = (x + 2 * tiny(e)) / (4 * tiny(e + r))
    z = (y - part(y, 0, 2 ** r // 2, r)) / small
    return x - (z if n < 62 else sheds(z, (n + 2) // 64 - 1)) / two(e + n + 64)
def digits(y: Real, m: Nat) -> Real:
    n = word(y + two(16330) - two(16330))
    return real(n) if m == 0 else n + digits((y - n) * two(64), m - 1) / two(64)
dither = real(3) ** 2700 / two(4280)
middling = unit(12164)
offset = digits((dither + 2) / tiny(4080 - 64 * 63), 63)
def settle(x: Real) -> Real:
    return (digits((x + dither + 2) / tiny(4080 - 64 * 63), 63) - offset) / two(4080 - 64 * 63)

# Stored long numbers: powers of 2^(1 / (4 knots)), a few others, and each group's two sums.
def words(m: Nat, i: Nat, j: Nat) -> Nat: ...
def stored(m: Nat, i: Nat) -> Real:
    return sum(words(m, i, j) * two(64 * j) for j in range(65)) / two(4080) - (two(30) if i == 0 else 0)
def powers() -> Nat: ...
def expo(m: Nat) -> Nat: ...
def parent(m: Nat, i: Nat) -> Nat: ...
def factor(j: Nat, i: Nat) -> Nat: ...
@table(powers() + 2, rounds)
def hint(m: Nat, i: Nat) -> Real:
    return stored(m, i)

# Pair j has t = 2^((j + 1/2) / knots) on side 0, and 1 / t on side 1. Its unknown 2 u + side is
#   u = 0: 1;  u = 1: a factor of sqrt(t);  u = 2..7: steps from the nome to y;
#   u = 8 + m: y = exp(-pi gap^2 t 2^(m - 15));  u = 42 + n and 59 + n: sqrt(t) theta_2^2 and theta_3^2 at t 2^n.
# Equation e says that product 2 e is coef(e) times product 2 e + 1, and product m is left(m) times right(m).
def left(m: Nat) -> Nat: ...
def right(m: Nat) -> Nat: ...
def coef(e: Nat) -> Nat: ...
def mix(u: Nat, j: Nat) -> Real: ...
def reads(e: Nat, p: Nat, q: Nat, c: Nat, r: Nat, s: Nat) -> Nat:
    return 1 if left(2 * e) == p and right(2 * e) == q and coef(e) == c and left(2 * e + 1) == r and right(2 * e + 1) == s else 0
@table(114)
def over(e: Nat) -> Real:
    return 1 / coef(e)
def agm(a: Real, c: Real, n: Nat) -> Real:
    return c if n == 0 else agm(a + c + two(12164) - two(12164), 2 * sqrt(a * c), n - 1)
pimid = pi / middling
gapmid = pi * gap ** 2 / middling
logtwo = log(2) / rough
# Term t of a pair's sum is on side t % 2, in octave t // 6. This is the unknown that multiplies it.
def factory(t: Nat) -> Nat:
    return 2 * (23 + t // 6) + t % 2 if t // 2 % 3 == 0 else (2 * (8 + (15 - t // 6)) + (1 - t % 2) if t // 2 % 3 == 1 else 0)

def group(G: Nat) -> Real:
    # First chunks, and the inverse Jacobian to one chunk. The proof needs nothing about these.
    @table(pairs, 2)
    def S(b: Nat, o: Nat) -> Real:
        s = prod((hint(factor(G * pairs + b, i), 0) + hint(factor(G * pairs + b, i), 1) * eps) / middling for i in range(2))
        return s / middling if o == 0 else 1 / s
    @table(pairs, 2, 17)
    def C(b: Nat, o: Nat, n: Nat) -> Real:
        return agm(S(b, o), 4 * S(b, o) / exp(32768 * pimid * S(b, o) / S(b, 1 - o)), 16 - n)
    @table(pairs, 2, 17)
    def AA(b: Nat, o: Nat, n: Nat) -> Real:
        return S(b, o) + sum(C(b, o, 16 - l) for l in range(16 - n)) + two(12164) - two(12164)
    @table(pairs, 2, 17)
    def GG(b: Nat, o: Nat, n: Nat) -> Real:
        return (AA(b, o, n) ** 2 - C(b, o, n) ** 2) / (S(b, o) ** 2 * two(16 - n))
    def HH(b: Nat, o: Nat, n: Nat) -> Real:
        return sum(GG(b, o, 16 - l) / 2 - GG(b, o, 15 - l) for l in range(16 - n))
    @table(pairs, 2)
    def NOME(b: Nat, o: Nat) -> Real:
        return exp(-16384 * pimid * S(b, o) / (200 * S(b, 1 - o)))
    @table(pairs, 152)
    def ball(b: Nat, v: Nat) -> Real:
        u = v // 2
        o = v % 2
        return (1 if u < 2 else NOME(b, o) ** (300 if u == 2 else 150 if u == 3 else 138 if u == 4 else 144 if u == 5 else 72 if u == 6 else 105 if u == 7 else 81 if u == 38 else 162) * (4 * S(b, o) if u == 2 else 1) / middling) if u < 8 or u == 38 or u == 39 else (1 if u < 42 else (C(b, o, u - 42) if u < 59 else AA(b, o, u - 59)))
    @table(pairs, 152)
    def ex(b: Nat, v: Nat) -> Nat:
        u = v // 2
        return 0 if u < 2 or u == 42 or u > 58 else part(3 / 8 + (gapmid / rough * (S(b, v % 2) / rough) ** 2 * two(u) / two(23) if 8 <= u and u < 42 else -log(ball(b, v) / rough)) / logtwo, 0, 2 ** 19, 20)
    @table(pairs, 152)
    def stop(b: Nat, v: Nat) -> Nat:
        u = v // 2
        n = (162180 + 60 - (ex(b, v) if u == 40 or u == 41 else (ex(b, 2 * (66 - u) + 1 - v % 2) if 8 <= u and u < 20 else 0))) // 4056 + 1
        return rounds if n + 4 > rounds else n
    @table(pairs, 8, 2, 1)
    def ya0(b: Nat, z: Nat, p: Nat, r: Nat) -> Real:
        v = 16 + z // 2 * 18 + z % 2
        x = exp(gapmid * S(b, z % 2) / S(b, 1 - z % 2) * two(v // 2) / two(23)) / two(ex(b, v))
        return settle(1 / (25 * x) if p == 0 else x)
    def squared(b: Nat, v: Nat, p: Nat, r: Nat, x: Real) -> Real:
        e = (2 + 2 * r) * ex(b, v)
        f = ex(b, v + 2 + 2 * r)
        return 0 if v + 2 * r >= 82 else cut((25 * x) ** (2 + 2 * r) / (25 * two(e) * tiny(f)) if p == 0 else x ** (2 + 2 * r) / (two(f) * tiny(e)), 0, 4080)
    @table(pairs, 8, 2, 2)
    def ya1(b: Nat, z: Nat, p: Nat, r: Nat) -> Real:
        return squared(b, 16 + z // 2 * 18 + z % 2 + 4 * 0, p, r, ya0(b, z, p, min(0, 1)))
    @table(pairs, 8, 2, 2)
    def ya2(b: Nat, z: Nat, p: Nat, r: Nat) -> Real:
        return squared(b, 16 + z // 2 * 18 + z % 2 + 4 * 1, p, r, ya1(b, z, p, min(1, 1)))
    @table(pairs, 8, 2, 2)
    def ya3(b: Nat, z: Nat, p: Nat, r: Nat) -> Real:
        return squared(b, 16 + z // 2 * 18 + z % 2 + 4 * 2, p, r, ya2(b, z, p, min(2, 1)))
    @table(pairs, 8, 2, 2)
    def ya4(b: Nat, z: Nat, p: Nat, r: Nat) -> Real:
        return squared(b, 16 + z // 2 * 18 + z % 2 + 4 * 3, p, r, ya3(b, z, p, min(3, 1)))
    def ya(b: Nat, o: Nat, m: Nat, p: Nat) -> Real:
        z = m // 9 * 2 + o
        r = (m % 9 + 1) % 2
        return ya0(b, z, p, 0) if m % 9 == 0 else (ya1(b, z, p, r) if m % 9 < 3 else (ya2(b, z, p, r) if m % 9 < 5 else (ya3(b, z, p, r) if m % 9 < 7 else ya4(b, z, p, r))))
    @table(pairs, 152)
    def first(b: Nat, v: Nat) -> Real:
        u = v // 2
        return 0 if u < 2 or u == 42 or (58 < u and u < 75) else (ya(b, v % 2, u - 8, 0) if 8 <= u and u < 42 else settle(ball(b, v) / (tiny(ex(b, v)) * (25 if u < 8 else 1)))) / two(ex(b, v))
    @table(pairs, 146)
    def weight(b: Nat, e: Nat) -> Real:
        f = e // 2
        o = e % 2
        n = (f - 41) % 16
        p = 2 * ex(b, 84 + 2 * n + o) + (20 - n if f < 57 else 4) if f > 40 else ex(b, left(2 * e)) + ex(b, right(2 * e)) + 1
        return 0 if f == 0 or (f > 56 and ex(b, 86 + 2 * n + o) > 4080) else (ya(b, o, f - 7, 1) / (tiny(ex(b, e + 2)) * two(f - 7)) if 8 <= f and f < 41 else settle(tiny(p) / (ball(b, left(2 * e)) * ball(b, right(2 * e))) if f < 8 else -tiny(p + 1) * (1 if f < 57 else HH(b, o, n)) / (GG(b, o, n) * C(b, o, n) ** 2)) / tiny(p))
    def MA(b: Nat, o: Nat) -> Real:
        return C(b, o, 0) * (HH(b, o, 0) + GG(b, o, 0)) / middling
    def MB(b: Nat, o: Nat) -> Real:
        return (2 * AA(b, 1 - o, 1) * HH(b, 1 - o, 1) - AA(b, 1 - o, 0) * HH(b, 1 - o, 0)) / middling
    def ME(b: Nat, o: Nat) -> Real:
        return 2 * AA(b, 1 - o, 1) * (HH(b, 1 - o, 0) - HH(b, 1 - o, 1)) / middling
    @table(pairs, 2, 19)
    def gain(b: Nat, o: Nat, n: Nat) -> Real:
        e = ex(b, 84 + 2 * (16 if n == 0 else min(n, 16)) + o)
        size = two(e) if n == 0 else tiny(e) * (two(n) * tiny(14) if n < 16 else two(19 if n == 16 else 3))
        return settle((1 / C(b, o, 16) if n == 0 else (C(b, o, n) * (HH(b, o, n) + GG(b, o, n)) if n < 16 else C(b, o, 16) / (MA(b, 0) * MA(b, 1) - MB(b, 0) * MB(b, 1)) * (MB(b, o) * C(b, 1 - o, 0) - MA(b, 1 - o) * C(b, o, 0) if n == 16 else (MA(b, 1 - o) * ME(b, o) if n == 17 else MB(b, o) * ME(b, 1 - o))))) / size) * size
    @table(pairs, 152)
    def shift(b: Nat, v: Nat) -> Nat:
        return (ex(b, v) - (0 if v < 84 else 24)) // 4056
    def spill(b: Nat, v: Nat) -> Nat:
        return ex(b, v) - shift(b, v) * 4056
    def upper(b: Nat, v: Nat, i: Nat, x: Real) -> Real:
        return x if i + 4 >= rounds else cut(x, ex(b, v), 4080 - spill(b, v))
    def whole(b: Nat, v: Nat, i: Nat, x: Real, y: Real) -> Real:
        return y if i + 4 >= rounds or spill(b, v) == 0 else y + cut(x - y, shift(b, v) * 4056 + 4080, spill(b, v))
    @table(pairs, 152)
    def hi0(b: Nat, v: Nat) -> Real:
        x = first(b, v) * (25 if v < 84 else 1)
        return x if ex(b, v) == 0 else upper(b, v, 0, x)
    def al0(b: Nat, v: Nat, j: Nat) -> Real:
        return hi0(b, v) / ep(j) if j == shift(b, v) else 0
    @table(pairs, 152)
    def n0(b: Nat, v: Nat) -> Real:
        u = v // 2
        o = 1 - v % 2 if u == 42 else v % 2
        return 1 if u == 0 else (hint(factor(G * pairs + b, o), 0) if u == 1 else (first(b, v) * (25 if v < 84 else 1) if u < 59 and u != 42 else first(b, 150 + o) + sum(al0(b, 116 - 2 * l + o, 0) for l in range(15 if u == 42 else 75 - u)) - (al0(b, 86 + o, 0) if u == 42 else 0)))
    def mixed(b: Nat, o: Nat, u: Nat, x0: Real, x1: Real, x2: Real, x3: Real, x4: Real, x5: Real, x6: Real, x7: Real, x8: Real, x9: Real, x10: Real, x11: Real, x12: Real) -> Real:
        return mix(u, 0) * x0 + mix(u, 1) * x1 + mix(u, 2) * x2 + mix(u, 3) * x3 + mix(u, 4) * x4 + mix(u, 5) * x5 + mix(u, 6) * x6 + mix(u, 7) * x7 + mix(u, 8) * x8 + mix(u, 9) * x9 + mix(u, 10) * x10 + mix(u, 11) * x11 + mix(u, 12) * x12 * gain(b, o, 0)
    def matched(b: Nat, o: Nat, s: Real, z: Real, u: Real, v: Real, w: Real, x: Real, y: Real) -> Real:
        return n0(b, 116 + o) * (s - u) + gain(b, o, 16) * (s - v - z + w) + gain(b, o, 17) * y + gain(b, o, 18) * x
    def rescale(b: Nat, o: Nat, i: Nat, x: Real, y: Real) -> Real:
        return (hint(factor(G * pairs + b, 0), i) * n0(b, 3) + hint(factor(G * pairs + b, 1), i) * n0(b, 2) - x) * n0(b, 151) * (1 - real(2 * o)) + o * y
    def edge0(b: Nat, m: Nat) -> Real:
        return n0(b, left(m)) if right(m) == 0 else n0(b, left(m)) * n0(b, right(m))
    def r0(b: Nat, e: Nat) -> Real:
        return edge0(b, 2 * e) - edge0(b, 2 * e + 1) / over(e)
    def d1(b: Nat, m: Nat) -> Real:
        return 0
    # Round 1 of Newton's method. The proof needs only that q and r are the residuals before and after it.
    def col1(b: Nat, m: Nat, p: Nat, q: Nat) -> Real:
        return 0 if q == 0 else (2 * (real(0)) if p == q else d1(b, m) - (real(0)))
    @table(pairs, 114)
    def q1(b: Nat, e: Nat) -> Real:
        return r0(b, e) / eps + (col1(b, 2 * e, left(2 * e), right(2 * e)) - col1(b, 2 * e + 1, left(2 * e + 1), right(2 * e + 1)) / over(e))
    @table(pairs, 32)
    def late1(b: Nat, j: Nat) -> Real:
        return (n0(b, 86 + j) - hi0(b, 86 + j)) / eps if shift(b, 86 + j) == 0 else al0(b, 86 + j, 1)
    def pend1(b: Nat, o: Nat, n: Nat) -> Real:
        m = 16 - n
        return (0 if m == 0 else late1(b, 30 + o) + (0 if m == 1 else late1(b, 28 + o) + (0 if m == 2 else late1(b, 26 + o) + (0 if m == 3 else late1(b, 24 + o) + (0 if m == 4 else late1(b, 22 + o) + (0 if m == 5 else late1(b, 20 + o) + (0 if m == 6 else late1(b, 18 + o) + (0 if m == 7 else late1(b, 16 + o) + (0 if m == 8 else late1(b, 14 + o) + (0 if m == 9 else late1(b, 12 + o) + (0 if m == 10 else late1(b, 10 + o) + (0 if m == 11 else late1(b, 8 + o) + (0 if m == 12 else late1(b, 6 + o) + (0 if m == 13 else late1(b, 4 + o) + (0 if m == 14 else late1(b, 2 + o))))))))))))))))
    @table(pairs, 32)
    def force1(b: Nat, j: Nat) -> Real:
        return q1(b, 82 + j) - n0(b, 86 + j) * (4 * pend1(b, j % 2, j // 2 + 1)) + (2 * n0(b, 84 + j) * (pend1(b, 1 - j, 1) - late1(b, 1 - j)) if j < 2 else 0)
    @table(pairs, 146)
    def src1(b: Nat, e: Nat) -> Real:
        return rescale(b, e, 1, q1(b, 0), q1(b, 1)) if e < 2 else weight(b, e) * (q1(b, e) if e < 82 else force1(b, (e - 82) % 32))
    @table(pairs, 2, 18)
    def four1(b: Nat, o: Nat, j: Nat) -> Real:
        return 0 if j < 2 or j == 9 else src1(b, 8 * j + o + 2) + src1(b, 8 * j + o + 4) + src1(b, 8 * j + o + 6) + src1(b, 8 * j + o + 8)
    def span1(b: Nat, o: Nat, f: Nat, j: Nat) -> Real:
        m = 3 - (f + 2) % 4
        n = j - (f + 2) // 4
        return (0 if m == 0 else src1(b, 2 * (f + 0) + o) + (0 if m == 1 else src1(b, 2 * (f + 1) + o) + (0 if m == 2 else src1(b, 2 * (f + 2) + o)))) + (0 if n == 0 else four1(b, o, j - (1)) + (0 if n == 1 else four1(b, o, j - (2)) + (0 if n == 2 else four1(b, o, j - (3)) + (0 if n == 3 else four1(b, o, j - (4)) + (0 if n == 4 else four1(b, o, j - (5)) + (0 if n == 5 else four1(b, o, j - (6)) + (0 if n == 6 else four1(b, o, j - (7)))))))))
    def top1(b: Nat, o: Nat) -> Real:
        return matched(b, o, src1(b, o), src1(b, 1 - o), span1(b, o, 41, 14), span1(b, o, 57, 18), span1(b, 1 - o, 57, 18), src1(b, 82 + o), src1(b, 83 - o))
    @table(pairs, 2)
    def tophi1(b: Nat, o: Nat) -> Real:
        return upper(b, 116 + o, 1, top1(b, o))
    @table(pairs, 2)
    def topall1(b: Nat, o: Nat) -> Real:
        return whole(b, 116 + o, 1, top1(b, o), tophi1(b, o))
    @table(pairs, 2, 8)
    def pull1(b: Nat, o: Nat, u: Nat) -> Real:
        return mixed(b, o, u, src1(b, o), src1(b, 2 + o), src1(b, 4 + o), src1(b, 6 + o), src1(b, 8 + o), src1(b, 10 + o), src1(b, 12 + o), src1(b, 14 + o), src1(b, 76 + o), src1(b, 112 + o), src1(b, 1 - o), src1(b, 74 + o), topall1(b, o))
    @table(pairs, 152)
    def step1(b: Nat, v: Nat) -> Real:
        u = v // 2
        o = v % 2
        return 0 if u < 2 or u == 42 or (57 < u and u < 75) or stop(b, v) <= 1 else (first(b, v) * (src1(b, o) if u == 75 else (pull1(b, o, u - 2) if u < 8 else (pull1(b, o, 6) + (-25 * span1(b, o, u, 9) if u < 37 else 25 * (0 if u - 37 == 0 else src1(b, 74 + o) + (0 if u - 37 == 1 else src1(b, 76 + o) + (0 if u - 37 == 2 else src1(b, 78 + o) + (0 if u - 37 == 3 else src1(b, 80 + o))))))) / tiny(u - 8))) if u < 42 or u == 75 else first(b, v) * (src1(b, o) - span1(b, o, u + 15, 18)) + gain(b, o, u - 42) * (pull1(b, o, 7) + span1(b, o, u - 1, 14)))
    @table(pairs, 152)
    def hi1(b: Nat, v: Nat) -> Real:
        u = v // 2
        return 0 if u < 2 or u == 42 or (58 < u and u < 75) or stop(b, v) <= 1 else (tophi1(b, v % 2) if u == 58 else upper(b, v, 1, step1(b, v)))
    def al1(b: Nat, v: Nat, j: Nat) -> Real:
        return (hi1(b, v) + (n0(b, v) - hi0(b, v)) / eps) / ep(j - 1) if j == shift(b, v) + 1 else al0(b, v, j)
    @table(pairs, 32)
    def now1(b: Nat, j: Nat) -> Real:
        return al1(b, 86 + j, 1)
    @table(pairs, 152)
    def n1(b: Nat, v: Nat) -> Real:
        u = v // 2
        o = 1 - v % 2 if u == 42 else v % 2
        n = 15 if u == 42 else 75 - u
        return 0 if u == 0 or stop(b, v) <= 1 else (hint(factor(G * pairs + b, o), 1) if u == 1 else (topall1(b, o) if u == 58 else (whole(b, v, 1, step1(b, v), hi1(b, v)) if u < 59 and u != 42 else hi1(b, 150 + o) + (0 if n == 0 else now1(b, 30 + o) + (0 if n == 1 else now1(b, 28 + o) + (0 if n == 2 else now1(b, 26 + o) + (0 if n == 3 else now1(b, 24 + o) + (0 if n == 4 else now1(b, 22 + o) + (0 if n == 5 else now1(b, 20 + o) + (0 if n == 6 else now1(b, 18 + o) + (0 if n == 7 else now1(b, 16 + o) + (0 if n == 8 else now1(b, 14 + o) + (0 if n == 9 else now1(b, 12 + o) + (0 if n == 10 else now1(b, 10 + o) + (0 if n == 11 else now1(b, 8 + o) + (0 if n == 12 else now1(b, 6 + o) + (0 if n == 13 else now1(b, 4 + o) + (0 if n == 14 else now1(b, 2 + o) + (0 if n == 15 else now1(b, 0 + o))))))))))))))))) - (now1(b, o) if u == 42 else 0))))
    def edge1(b: Nat, p: Nat, q: Nat) -> Real:
        return n1(b, p) if q == 0 else (2 * n0(b, p) * n1(b, p) if p == q else n0(b, p) * n1(b, q) + n1(b, p) * n0(b, q))
    def r1(b: Nat, e: Nat) -> Real:
        return q1(b, e) + (edge1(b, left(2 * e), right(2 * e)) - edge1(b, left(2 * e + 1), right(2 * e + 1)) / over(e))
    # Round 2 of Newton's method. The proof needs only that q and r are the residuals before and after it.
    @table(pairs, 228)
    def d2(b: Nat, m: Nat) -> Real:
        return 0 if right(m) == 0 or left(m) == right(m) else d1(b, m) + n1(b, left(m)) * n1(b, right(m))
    def col2(b: Nat, m: Nat, p: Nat, q: Nat) -> Real:
        return 0 if q == 0 else (2 * (real(0)) + n1(b, p) * n1(b, p) if p == q else d2(b, m) - (real(0)))
    @table(pairs, 114)
    def q2(b: Nat, e: Nat) -> Real:
        return r1(b, e) / eps + (col2(b, 2 * e, left(2 * e), right(2 * e)) - col2(b, 2 * e + 1, left(2 * e + 1), right(2 * e + 1)) / over(e))
    @table(pairs, 32)
    def late2(b: Nat, j: Nat) -> Real:
        return (n1(b, 86 + j) - hi1(b, 86 + j)) / eps if shift(b, 86 + j) == 0 else al1(b, 86 + j, 2)
    def pend2(b: Nat, o: Nat, n: Nat) -> Real:
        m = 16 - n
        return (0 if m == 0 else late2(b, 30 + o) + (0 if m == 1 else late2(b, 28 + o) + (0 if m == 2 else late2(b, 26 + o) + (0 if m == 3 else late2(b, 24 + o) + (0 if m == 4 else late2(b, 22 + o) + (0 if m == 5 else late2(b, 20 + o) + (0 if m == 6 else late2(b, 18 + o) + (0 if m == 7 else late2(b, 16 + o) + (0 if m == 8 else late2(b, 14 + o) + (0 if m == 9 else late2(b, 12 + o) + (0 if m == 10 else late2(b, 10 + o) + (0 if m == 11 else late2(b, 8 + o) + (0 if m == 12 else late2(b, 6 + o) + (0 if m == 13 else late2(b, 4 + o) + (0 if m == 14 else late2(b, 2 + o))))))))))))))))
    @table(pairs, 32)
    def force2(b: Nat, j: Nat) -> Real:
        return q2(b, 82 + j) - n0(b, 86 + j) * (4 * pend2(b, j % 2, j // 2 + 1)) + (2 * n0(b, 84 + j) * (pend2(b, 1 - j, 1) - late2(b, 1 - j)) if j < 2 else 0)
    @table(pairs, 146)
    def src2(b: Nat, e: Nat) -> Real:
        return rescale(b, e, 2, q2(b, 0), q2(b, 1)) if e < 2 else weight(b, e) * (q2(b, e) if e < 82 else force2(b, (e - 82) % 32))
    @table(pairs, 2, 18)
    def four2(b: Nat, o: Nat, j: Nat) -> Real:
        return 0 if j < 2 or j == 9 else src2(b, 8 * j + o + 2) + src2(b, 8 * j + o + 4) + src2(b, 8 * j + o + 6) + src2(b, 8 * j + o + 8)
    def span2(b: Nat, o: Nat, f: Nat, j: Nat) -> Real:
        m = 3 - (f + 2) % 4
        n = j - (f + 2) // 4
        return (0 if m == 0 else src2(b, 2 * (f + 0) + o) + (0 if m == 1 else src2(b, 2 * (f + 1) + o) + (0 if m == 2 else src2(b, 2 * (f + 2) + o)))) + (0 if n == 0 else four2(b, o, j - (1)) + (0 if n == 1 else four2(b, o, j - (2)) + (0 if n == 2 else four2(b, o, j - (3)) + (0 if n == 3 else four2(b, o, j - (4)) + (0 if n == 4 else four2(b, o, j - (5)) + (0 if n == 5 else four2(b, o, j - (6)) + (0 if n == 6 else four2(b, o, j - (7)))))))))
    def top2(b: Nat, o: Nat) -> Real:
        return matched(b, o, src2(b, o), src2(b, 1 - o), span2(b, o, 41, 14), span2(b, o, 57, 18), span2(b, 1 - o, 57, 18), src2(b, 82 + o), src2(b, 83 - o))
    @table(pairs, 2)
    def tophi2(b: Nat, o: Nat) -> Real:
        return upper(b, 116 + o, 2, top2(b, o))
    @table(pairs, 2)
    def topall2(b: Nat, o: Nat) -> Real:
        return whole(b, 116 + o, 2, top2(b, o), tophi2(b, o))
    @table(pairs, 2, 8)
    def pull2(b: Nat, o: Nat, u: Nat) -> Real:
        return mixed(b, o, u, src2(b, o), src2(b, 2 + o), src2(b, 4 + o), src2(b, 6 + o), src2(b, 8 + o), src2(b, 10 + o), src2(b, 12 + o), src2(b, 14 + o), src2(b, 76 + o), src2(b, 112 + o), src2(b, 1 - o), src2(b, 74 + o), topall2(b, o))
    @table(pairs, 152)
    def step2(b: Nat, v: Nat) -> Real:
        u = v // 2
        o = v % 2
        return 0 if u < 2 or u == 42 or (57 < u and u < 75) or stop(b, v) <= 2 else (first(b, v) * (src2(b, o) if u == 75 else (pull2(b, o, u - 2) if u < 8 else (pull2(b, o, 6) + (-25 * span2(b, o, u, 9) if u < 37 else 25 * (0 if u - 37 == 0 else src2(b, 74 + o) + (0 if u - 37 == 1 else src2(b, 76 + o) + (0 if u - 37 == 2 else src2(b, 78 + o) + (0 if u - 37 == 3 else src2(b, 80 + o))))))) / tiny(u - 8))) if u < 42 or u == 75 else first(b, v) * (src2(b, o) - span2(b, o, u + 15, 18)) + gain(b, o, u - 42) * (pull2(b, o, 7) + span2(b, o, u - 1, 14)))
    @table(pairs, 152)
    def hi2(b: Nat, v: Nat) -> Real:
        u = v // 2
        return 0 if u < 2 or u == 42 or (58 < u and u < 75) or stop(b, v) <= 2 else (tophi2(b, v % 2) if u == 58 else upper(b, v, 2, step2(b, v)))
    def al2(b: Nat, v: Nat, j: Nat) -> Real:
        return (hi2(b, v) + (n1(b, v) - hi1(b, v)) / eps) / ep(j - 2) if j == shift(b, v) + 2 else al1(b, v, j)
    @table(pairs, 32)
    def now2(b: Nat, j: Nat) -> Real:
        return al2(b, 86 + j, 2)
    @table(pairs, 152)
    def n2(b: Nat, v: Nat) -> Real:
        u = v // 2
        o = 1 - v % 2 if u == 42 else v % 2
        n = 15 if u == 42 else 75 - u
        return 0 if u == 0 or stop(b, v) <= 2 else (hint(factor(G * pairs + b, o), 2) if u == 1 else (topall2(b, o) if u == 58 else (whole(b, v, 2, step2(b, v), hi2(b, v)) if u < 59 and u != 42 else hi2(b, 150 + o) + (0 if n == 0 else now2(b, 30 + o) + (0 if n == 1 else now2(b, 28 + o) + (0 if n == 2 else now2(b, 26 + o) + (0 if n == 3 else now2(b, 24 + o) + (0 if n == 4 else now2(b, 22 + o) + (0 if n == 5 else now2(b, 20 + o) + (0 if n == 6 else now2(b, 18 + o) + (0 if n == 7 else now2(b, 16 + o) + (0 if n == 8 else now2(b, 14 + o) + (0 if n == 9 else now2(b, 12 + o) + (0 if n == 10 else now2(b, 10 + o) + (0 if n == 11 else now2(b, 8 + o) + (0 if n == 12 else now2(b, 6 + o) + (0 if n == 13 else now2(b, 4 + o) + (0 if n == 14 else now2(b, 2 + o) + (0 if n == 15 else now2(b, 0 + o))))))))))))))))) - (now2(b, o) if u == 42 else 0))))
    def edge2(b: Nat, p: Nat, q: Nat) -> Real:
        return n2(b, p) if q == 0 else (2 * n0(b, p) * n2(b, p) if p == q else n0(b, p) * n2(b, q) + n2(b, p) * n0(b, q))
    def r2(b: Nat, e: Nat) -> Real:
        return q2(b, e) + (edge2(b, left(2 * e), right(2 * e)) - edge2(b, left(2 * e + 1), right(2 * e + 1)) / over(e))
    # Round 3 of Newton's method. The proof needs only that q and r are the residuals before and after it.
    @table(pairs, 228)
    def d3(b: Nat, m: Nat) -> Real:
        return 0 if right(m) == 0 or left(m) == right(m) else d2(b, m) + n2(b, left(m)) * n2(b, right(m))
    def col3(b: Nat, m: Nat, p: Nat, q: Nat) -> Real:
        return 0 if q == 0 else (2 * (real(0) + n1(b, p) * n2(b, p)) if p == q else d3(b, m) - (real(0) + (n1(b, p) - n2(b, p)) * (n1(b, q) - n2(b, q))))
    @table(pairs, 114)
    def q3(b: Nat, e: Nat) -> Real:
        return r2(b, e) / eps + (col3(b, 2 * e, left(2 * e), right(2 * e)) - col3(b, 2 * e + 1, left(2 * e + 1), right(2 * e + 1)) / over(e))
    @table(pairs, 32)
    def late3(b: Nat, j: Nat) -> Real:
        return (n2(b, 86 + j) - hi2(b, 86 + j)) / eps if shift(b, 86 + j) == 0 else al2(b, 86 + j, 3)
    def pend3(b: Nat, o: Nat, n: Nat) -> Real:
        m = 16 - n
        return (0 if m == 0 else late3(b, 30 + o) + (0 if m == 1 else late3(b, 28 + o) + (0 if m == 2 else late3(b, 26 + o) + (0 if m == 3 else late3(b, 24 + o) + (0 if m == 4 else late3(b, 22 + o) + (0 if m == 5 else late3(b, 20 + o) + (0 if m == 6 else late3(b, 18 + o) + (0 if m == 7 else late3(b, 16 + o) + (0 if m == 8 else late3(b, 14 + o) + (0 if m == 9 else late3(b, 12 + o) + (0 if m == 10 else late3(b, 10 + o) + (0 if m == 11 else late3(b, 8 + o) + (0 if m == 12 else late3(b, 6 + o) + (0 if m == 13 else late3(b, 4 + o) + (0 if m == 14 else late3(b, 2 + o))))))))))))))))
    @table(pairs, 32)
    def force3(b: Nat, j: Nat) -> Real:
        return q3(b, 82 + j) - n0(b, 86 + j) * (4 * pend3(b, j % 2, j // 2 + 1)) + (2 * n0(b, 84 + j) * (pend3(b, 1 - j, 1) - late3(b, 1 - j)) if j < 2 else 0)
    @table(pairs, 146)
    def src3(b: Nat, e: Nat) -> Real:
        return rescale(b, e, 3, q3(b, 0), q3(b, 1)) if e < 2 else weight(b, e) * (q3(b, e) if e < 82 else force3(b, (e - 82) % 32))
    @table(pairs, 2, 18)
    def four3(b: Nat, o: Nat, j: Nat) -> Real:
        return 0 if j < 2 or j == 9 else src3(b, 8 * j + o + 2) + src3(b, 8 * j + o + 4) + src3(b, 8 * j + o + 6) + src3(b, 8 * j + o + 8)
    def span3(b: Nat, o: Nat, f: Nat, j: Nat) -> Real:
        m = 3 - (f + 2) % 4
        n = j - (f + 2) // 4
        return (0 if m == 0 else src3(b, 2 * (f + 0) + o) + (0 if m == 1 else src3(b, 2 * (f + 1) + o) + (0 if m == 2 else src3(b, 2 * (f + 2) + o)))) + (0 if n == 0 else four3(b, o, j - (1)) + (0 if n == 1 else four3(b, o, j - (2)) + (0 if n == 2 else four3(b, o, j - (3)) + (0 if n == 3 else four3(b, o, j - (4)) + (0 if n == 4 else four3(b, o, j - (5)) + (0 if n == 5 else four3(b, o, j - (6)) + (0 if n == 6 else four3(b, o, j - (7)))))))))
    def top3(b: Nat, o: Nat) -> Real:
        return matched(b, o, src3(b, o), src3(b, 1 - o), span3(b, o, 41, 14), span3(b, o, 57, 18), span3(b, 1 - o, 57, 18), src3(b, 82 + o), src3(b, 83 - o))
    @table(pairs, 2)
    def tophi3(b: Nat, o: Nat) -> Real:
        return upper(b, 116 + o, 3, top3(b, o))
    @table(pairs, 2)
    def topall3(b: Nat, o: Nat) -> Real:
        return whole(b, 116 + o, 3, top3(b, o), tophi3(b, o))
    @table(pairs, 2, 8)
    def pull3(b: Nat, o: Nat, u: Nat) -> Real:
        return mixed(b, o, u, src3(b, o), src3(b, 2 + o), src3(b, 4 + o), src3(b, 6 + o), src3(b, 8 + o), src3(b, 10 + o), src3(b, 12 + o), src3(b, 14 + o), src3(b, 76 + o), src3(b, 112 + o), src3(b, 1 - o), src3(b, 74 + o), topall3(b, o))
    @table(pairs, 152)
    def step3(b: Nat, v: Nat) -> Real:
        u = v // 2
        o = v % 2
        return 0 if u < 2 or u == 42 or (57 < u and u < 75) or stop(b, v) <= 3 else (first(b, v) * (src3(b, o) if u == 75 else (pull3(b, o, u - 2) if u < 8 else (pull3(b, o, 6) + (-25 * span3(b, o, u, 9) if u < 37 else 25 * (0 if u - 37 == 0 else src3(b, 74 + o) + (0 if u - 37 == 1 else src3(b, 76 + o) + (0 if u - 37 == 2 else src3(b, 78 + o) + (0 if u - 37 == 3 else src3(b, 80 + o))))))) / tiny(u - 8))) if u < 42 or u == 75 else first(b, v) * (src3(b, o) - span3(b, o, u + 15, 18)) + gain(b, o, u - 42) * (pull3(b, o, 7) + span3(b, o, u - 1, 14)))
    @table(pairs, 152)
    def hi3(b: Nat, v: Nat) -> Real:
        u = v // 2
        return 0 if u < 2 or u == 42 or (58 < u and u < 75) or stop(b, v) <= 3 else (tophi3(b, v % 2) if u == 58 else upper(b, v, 3, step3(b, v)))
    def al3(b: Nat, v: Nat, j: Nat) -> Real:
        return (hi3(b, v) + (n2(b, v) - hi2(b, v)) / eps) / ep(j - 3) if j == shift(b, v) + 3 else al2(b, v, j)
    @table(pairs, 32)
    def now3(b: Nat, j: Nat) -> Real:
        return al3(b, 86 + j, 3)
    @table(pairs, 152)
    def n3(b: Nat, v: Nat) -> Real:
        u = v // 2
        o = 1 - v % 2 if u == 42 else v % 2
        n = 15 if u == 42 else 75 - u
        return 0 if u == 0 or stop(b, v) <= 3 else (hint(factor(G * pairs + b, o), 3) if u == 1 else (topall3(b, o) if u == 58 else (whole(b, v, 3, step3(b, v), hi3(b, v)) if u < 59 and u != 42 else hi3(b, 150 + o) + (0 if n == 0 else now3(b, 30 + o) + (0 if n == 1 else now3(b, 28 + o) + (0 if n == 2 else now3(b, 26 + o) + (0 if n == 3 else now3(b, 24 + o) + (0 if n == 4 else now3(b, 22 + o) + (0 if n == 5 else now3(b, 20 + o) + (0 if n == 6 else now3(b, 18 + o) + (0 if n == 7 else now3(b, 16 + o) + (0 if n == 8 else now3(b, 14 + o) + (0 if n == 9 else now3(b, 12 + o) + (0 if n == 10 else now3(b, 10 + o) + (0 if n == 11 else now3(b, 8 + o) + (0 if n == 12 else now3(b, 6 + o) + (0 if n == 13 else now3(b, 4 + o) + (0 if n == 14 else now3(b, 2 + o) + (0 if n == 15 else now3(b, 0 + o))))))))))))))))) - (now3(b, o) if u == 42 else 0))))
    def edge3(b: Nat, p: Nat, q: Nat) -> Real:
        return n3(b, p) if q == 0 else (2 * n0(b, p) * n3(b, p) if p == q else n0(b, p) * n3(b, q) + n3(b, p) * n0(b, q))
    def r3(b: Nat, e: Nat) -> Real:
        return q3(b, e) + (edge3(b, left(2 * e), right(2 * e)) - edge3(b, left(2 * e + 1), right(2 * e + 1)) / over(e))
    # Round 4 of Newton's method. The proof needs only that q and r are the residuals before and after it.
    @table(pairs, 228)
    def d4(b: Nat, m: Nat) -> Real:
        return 0 if right(m) == 0 or left(m) == right(m) else d3(b, m) + n3(b, left(m)) * n3(b, right(m))
    def col4(b: Nat, m: Nat, p: Nat, q: Nat) -> Real:
        return 0 if q == 0 else (2 * (real(0) + n1(b, p) * n3(b, p)) + n2(b, p) * n2(b, p) if p == q else d4(b, m) - (real(0) + (n1(b, p) - n3(b, p)) * (n1(b, q) - n3(b, q))))
    @table(pairs, 114)
    def q4(b: Nat, e: Nat) -> Real:
        return r3(b, e) / eps + (col4(b, 2 * e, left(2 * e), right(2 * e)) - col4(b, 2 * e + 1, left(2 * e + 1), right(2 * e + 1)) / over(e))
    … (58 more lines like those above)
    def col5(b: Nat, m: Nat, p: Nat, q: Nat) -> Real:
        return 0 if q == 0 else (2 * (real(0) + n1(b, p) * n4(b, p) + n2(b, p) * n3(b, p)) if p == q else d5(b, m) - (real(0) + (n1(b, p) - n4(b, p)) * (n1(b, q) - n4(b, q)) + (n2(b, p) - n3(b, p)) * (n2(b, q) - n3(b, q))))
    @table(pairs, 114)
    def q5(b: Nat, e: Nat) -> Real:
        return r4(b, e) / eps + (col5(b, 2 * e, left(2 * e), right(2 * e)) - col5(b, 2 * e + 1, left(2 * e + 1), right(2 * e + 1)) / over(e))
    … (58 more lines like those above)
    def col6(b: Nat, m: Nat, p: Nat, q: Nat) -> Real:
        return 0 if q == 0 else (2 * (real(0) + n1(b, p) * n5(b, p) + n2(b, p) * n4(b, p)) + n3(b, p) * n3(b, p) if p == q else d6(b, m) - (real(0) + (n1(b, p) - n5(b, p)) * (n1(b, q) - n5(b, q)) + (n2(b, p) - n4(b, p)) * (n2(b, q) - n4(b, q))))
    @table(pairs, 114)
    def q6(b: Nat, e: Nat) -> Real:
        return r5(b, e) / eps + (col6(b, 2 * e, left(2 * e), right(2 * e)) - col6(b, 2 * e + 1, left(2 * e + 1), right(2 * e + 1)) / over(e))
    … (58 more lines like those above)
    def col7(b: Nat, m: Nat, p: Nat, q: Nat) -> Real:
        return 0 if q == 0 else (2 * (real(0) + n1(b, p) * n6(b, p) + n2(b, p) * n5(b, p) + n3(b, p) * n4(b, p)) if p == q else d7(b, m) - (real(0) + (n1(b, p) - n6(b, p)) * (n1(b, q) - n6(b, q)) + (n2(b, p) - n5(b, p)) * (n2(b, q) - n5(b, q)) + (n3(b, p) - n4(b, p)) * (n3(b, q) - n4(b, q))))
    @table(pairs, 114)
    def q7(b: Nat, e: Nat) -> Real:
        return r6(b, e) / eps + (col7(b, 2 * e, left(2 * e), right(2 * e)) - col7(b, 2 * e + 1, left(2 * e + 1), right(2 * e + 1)) / over(e))
    … (58 more lines like those above)
    def col8(b: Nat, m: Nat, p: Nat, q: Nat) -> Real:
        return 0 if q == 0 else (2 * (real(0) + n1(b, p) * n7(b, p) + n2(b, p) * n6(b, p) + n3(b, p) * n5(b, p)) + n4(b, p) * n4(b, p) if p == q else d8(b, m) - (real(0) + (n1(b, p) - n7(b, p)) * (n1(b, q) - n7(b, q)) + (n2(b, p) - n6(b, p)) * (n2(b, q) - n6(b, q)) + (n3(b, p) - n5(b, p)) * (n3(b, q) - n5(b, q))))
    @table(pairs, 114)
    def q8(b: Nat, e: Nat) -> Real:
        return r7(b, e) / eps + (col8(b, 2 * e, left(2 * e), right(2 * e)) - col8(b, 2 * e + 1, left(2 * e + 1), right(2 * e + 1)) / over(e))
    … (58 more lines like those above)
    def col9(b: Nat, m: Nat, p: Nat, q: Nat) -> Real:
        return 0 if q == 0 else (2 * (real(0) + n1(b, p) * n8(b, p) + n2(b, p) * n7(b, p) + n3(b, p) * n6(b, p) + n4(b, p) * n5(b, p)) if p == q else d9(b, m) - (real(0) + (n1(b, p) - n8(b, p)) * (n1(b, q) - n8(b, q)) + (n2(b, p) - n7(b, p)) * (n2(b, q) - n7(b, q)) + (n3(b, p) - n6(b, p)) * (n3(b, q) - n6(b, q)) + (n4(b, p) - n5(b, p)) * (n4(b, q) - n5(b, q))))
    @table(pairs, 114)
    def q9(b: Nat, e: Nat) -> Real:
        return r8(b, e) / eps + (col9(b, 2 * e, left(2 * e), right(2 * e)) - col9(b, 2 * e + 1, left(2 * e + 1), right(2 * e + 1)) / over(e))
    … (58 more lines like those above)
    def col10(b: Nat, m: Nat, p: Nat, q: Nat) -> Real:
        return 0 if q == 0 else (2 * (real(0) + n1(b, p) * n9(b, p) + n2(b, p) * n8(b, p) + n3(b, p) * n7(b, p) + n4(b, p) * n6(b, p)) + n5(b, p) * n5(b, p) if p == q else d10(b, m) - (real(0) + (n1(b, p) - n9(b, p)) * (n1(b, q) - n9(b, q)) + (n2(b, p) - n8(b, p)) * (n2(b, q) - n8(b, q)) + (n3(b, p) - n7(b, p)) * (n3(b, q) - n7(b, q)) + (n4(b, p) - n6(b, p)) * (n4(b, q) - n6(b, q))))
    @table(pairs, 114)
    def q10(b: Nat, e: Nat) -> Real:
        return r9(b, e) / eps + (col10(b, 2 * e, left(2 * e), right(2 * e)) - col10(b, 2 * e + 1, left(2 * e + 1), right(2 * e + 1)) / over(e))
    … (58 more lines like those above)
    def col11(b: Nat, m: Nat, p: Nat, q: Nat) -> Real:
        return 0 if q == 0 else (2 * (real(0) + n1(b, p) * n10(b, p) + n2(b, p) * n9(b, p) + n3(b, p) * n8(b, p) + n4(b, p) * n7(b, p) + n5(b, p) * n6(b, p)) if p == q else d11(b, m) - (real(0) + (n1(b, p) - n10(b, p)) * (n1(b, q) - n10(b, q)) + (n2(b, p) - n9(b, p)) * (n2(b, q) - n9(b, q)) + (n3(b, p) - n8(b, p)) * (n3(b, q) - n8(b, q)) + (n4(b, p) - n7(b, p)) * (n4(b, q) - n7(b, q)) + (n5(b, p) - n6(b, p)) * (n5(b, q) - n6(b, q))))
    @table(pairs, 114)
    def q11(b: Nat, e: Nat) -> Real:
        return r10(b, e) / eps + (col11(b, 2 * e, left(2 * e), right(2 * e)) - col11(b, 2 * e + 1, left(2 * e + 1), right(2 * e + 1)) / over(e))
    … (58 more lines like those above)
    def col12(b: Nat, m: Nat, p: Nat, q: Nat) -> Real:
        return 0 if q == 0 else (2 * (real(0) + n1(b, p) * n11(b, p) + n2(b, p) * n10(b, p) + n3(b, p) * n9(b, p) + n4(b, p) * n8(b, p) + n5(b, p) * n7(b, p)) + n6(b, p) * n6(b, p) if p == q else d12(b, m) - (real(0) + (n1(b, p) - n11(b, p)) * (n1(b, q) - n11(b, q)) + (n2(b, p) - n10(b, p)) * (n2(b, q) - n10(b, q)) + (n3(b, p) - n9(b, p)) * (n3(b, q) - n9(b, q)) + (n4(b, p) - n8(b, p)) * (n4(b, q) - n8(b, q)) + (n5(b, p) - n7(b, p)) * (n5(b, q) - n7(b, q))))
    @table(pairs, 114)
    def q12(b: Nat, e: Nat) -> Real:
        return r11(b, e) / eps + (col12(b, 2 * e, left(2 * e), right(2 * e)) - col12(b, 2 * e + 1, left(2 * e + 1), right(2 * e + 1)) / over(e))
    … (58 more lines like those above)
    def col13(b: Nat, m: Nat, p: Nat, q: Nat) -> Real:
        return 0 if q == 0 else (2 * (real(0) + n1(b, p) * n12(b, p) + n2(b, p) * n11(b, p) + n3(b, p) * n10(b, p) + n4(b, p) * n9(b, p) + n5(b, p) * n8(b, p) + n6(b, p) * n7(b, p)) if p == q else d13(b, m) - (real(0) + (n1(b, p) - n12(b, p)) * (n1(b, q) - n12(b, q)) + (n2(b, p) - n11(b, p)) * (n2(b, q) - n11(b, q)) + (n3(b, p) - n10(b, p)) * (n3(b, q) - n10(b, q)) + (n4(b, p) - n9(b, p)) * (n4(b, q) - n9(b, q)) + (n5(b, p) - n8(b, p)) * (n5(b, q) - n8(b, q)) + (n6(b, p) - n7(b, p)) * (n6(b, q) - n7(b, q))))
    @table(pairs, 114)
    def q13(b: Nat, e: Nat) -> Real:
        return r12(b, e) / eps + (col13(b, 2 * e, left(2 * e), right(2 * e)) - col13(b, 2 * e + 1, left(2 * e + 1), right(2 * e + 1)) / over(e))
    … (58 more lines like those above)
    def col14(b: Nat, m: Nat, p: Nat, q: Nat) -> Real:
        return 0 if q == 0 else (2 * (real(0) + n1(b, p) * n13(b, p) + n2(b, p) * n12(b, p) + n3(b, p) * n11(b, p) + n4(b, p) * n10(b, p) + n5(b, p) * n9(b, p) + n6(b, p) * n8(b, p)) + n7(b, p) * n7(b, p) if p == q else d14(b, m) - (real(0) + (n1(b, p) - n13(b, p)) * (n1(b, q) - n13(b, q)) + (n2(b, p) - n12(b, p)) * (n2(b, q) - n12(b, q)) + (n3(b, p) - n11(b, p)) * (n3(b, q) - n11(b, q)) + (n4(b, p) - n10(b, p)) * (n4(b, q) - n10(b, q)) + (n5(b, p) - n9(b, p)) * (n5(b, q) - n9(b, q)) + (n6(b, p) - n8(b, p)) * (n6(b, q) - n8(b, q))))
    @table(pairs, 114)
    def q14(b: Nat, e: Nat) -> Real:
        return r13(b, e) / eps + (col14(b, 2 * e, left(2 * e), right(2 * e)) - col14(b, 2 * e + 1, left(2 * e + 1), right(2 * e + 1)) / over(e))
    … (58 more lines like those above)
    def col15(b: Nat, m: Nat, p: Nat, q: Nat) -> Real:
        return 0 if q == 0 else (2 * (real(0) + n1(b, p) * n14(b, p) + n2(b, p) * n13(b, p) + n3(b, p) * n12(b, p) + n4(b, p) * n11(b, p) + n5(b, p) * n10(b, p) + n6(b, p) * n9(b, p) + n7(b, p) * n8(b, p)) if p == q else d15(b, m) - (real(0) + (n1(b, p) - n14(b, p)) * (n1(b, q) - n14(b, q)) + (n2(b, p) - n13(b, p)) * (n2(b, q) - n13(b, q)) + (n3(b, p) - n12(b, p)) * (n3(b, q) - n12(b, q)) + (n4(b, p) - n11(b, p)) * (n4(b, q) - n11(b, q)) + (n5(b, p) - n10(b, p)) * (n5(b, q) - n10(b, q)) + (n6(b, p) - n9(b, p)) * (n6(b, q) - n9(b, q)) + (n7(b, p) - n8(b, p)) * (n7(b, q) - n8(b, q))))
    @table(pairs, 114)
    def q15(b: Nat, e: Nat) -> Real:
        return r14(b, e) / eps + (col15(b, 2 * e, left(2 * e), right(2 * e)) - col15(b, 2 * e + 1, left(2 * e + 1), right(2 * e + 1)) / over(e))
    … (58 more lines like those above)
    def col16(b: Nat, m: Nat, p: Nat, q: Nat) -> Real:
        return 0 if q == 0 else (2 * (real(0) + n1(b, p) * n15(b, p) + n2(b, p) * n14(b, p) + n3(b, p) * n13(b, p) + n4(b, p) * n12(b, p) + n5(b, p) * n11(b, p) + n6(b, p) * n10(b, p) + n7(b, p) * n9(b, p)) + n8(b, p) * n8(b, p) if p == q else d16(b, m) - (real(0) + (n1(b, p) - n15(b, p)) * (n1(b, q) - n15(b, q)) + (n2(b, p) - n14(b, p)) * (n2(b, q) - n14(b, q)) + (n3(b, p) - n13(b, p)) * (n3(b, q) - n13(b, q)) + (n4(b, p) - n12(b, p)) * (n4(b, q) - n12(b, q)) + (n5(b, p) - n11(b, p)) * (n5(b, q) - n11(b, q)) + (n6(b, p) - n10(b, p)) * (n6(b, q) - n10(b, q)) + (n7(b, p) - n9(b, p)) * (n7(b, q) - n9(b, q))))
    @table(pairs, 114)
    def q16(b: Nat, e: Nat) -> Real:
        return r15(b, e) / eps + (col16(b, 2 * e, left(2 * e), right(2 * e)) - col16(b, 2 * e + 1, left(2 * e + 1), right(2 * e + 1)) / over(e))
    … (58 more lines like those above)
    def col17(b: Nat, m: Nat, p: Nat, q: Nat) -> Real:
        return 0 if q == 0 else (2 * (real(0) + n1(b, p) * n16(b, p) + n2(b, p) * n15(b, p) + n3(b, p) * n14(b, p) + n4(b, p) * n13(b, p) + n5(b, p) * n12(b, p) + n6(b, p) * n11(b, p) + n7(b, p) * n10(b, p) + n8(b, p) * n9(b, p)) if p == q else d17(b, m) - (real(0) + (n1(b, p) - n16(b, p)) * (n1(b, q) - n16(b, q)) + (n2(b, p) - n15(b, p)) * (n2(b, q) - n15(b, q)) + (n3(b, p) - n14(b, p)) * (n3(b, q) - n14(b, q)) + (n4(b, p) - n13(b, p)) * (n4(b, q) - n13(b, q)) + (n5(b, p) - n12(b, p)) * (n5(b, q) - n12(b, q)) + (n6(b, p) - n11(b, p)) * (n6(b, q) - n11(b, q)) + (n7(b, p) - n10(b, p)) * (n7(b, q) - n10(b, q)) + (n8(b, p) - n9(b, p)) * (n8(b, q) - n9(b, q))))
    @table(pairs, 114)
    def q17(b: Nat, e: Nat) -> Real:
        return r16(b, e) / eps + (col17(b, 2 * e, left(2 * e), right(2 * e)) - col17(b, 2 * e + 1, left(2 * e + 1), right(2 * e + 1)) / over(e))
    … (58 more lines like those above)
    def col18(b: Nat, m: Nat, p: Nat, q: Nat) -> Real:
        return 0 if q == 0 else (2 * (real(0) + n1(b, p) * n17(b, p) + n2(b, p) * n16(b, p) + n3(b, p) * n15(b, p) + n4(b, p) * n14(b, p) + n5(b, p) * n13(b, p) + n6(b, p) * n12(b, p) + n7(b, p) * n11(b, p) + n8(b, p) * n10(b, p)) + n9(b, p) * n9(b, p) if p == q else d18(b, m) - (real(0) + (n1(b, p) - n17(b, p)) * (n1(b, q) - n17(b, q)) + (n2(b, p) - n16(b, p)) * (n2(b, q) - n16(b, q)) + (n3(b, p) - n15(b, p)) * (n3(b, q) - n15(b, q)) + (n4(b, p) - n14(b, p)) * (n4(b, q) - n14(b, q)) + (n5(b, p) - n13(b, p)) * (n5(b, q) - n13(b, q)) + (n6(b, p) - n12(b, p)) * (n6(b, q) - n12(b, q)) + (n7(b, p) - n11(b, p)) * (n7(b, q) - n11(b, q)) + (n8(b, p) - n10(b, p)) * (n8(b, q) - n10(b, q))))
    @table(pairs, 114)
    def q18(b: Nat, e: Nat) -> Real:
        return r17(b, e) / eps + (col18(b, 2 * e, left(2 * e), right(2 * e)) - col18(b, 2 * e + 1, left(2 * e + 1), right(2 * e + 1)) / over(e))
    … (58 more lines like those above)
    def col19(b: Nat, m: Nat, p: Nat, q: Nat) -> Real:
        return 0 if q == 0 else (2 * (real(0) + n1(b, p) * n18(b, p) + n2(b, p) * n17(b, p) + n3(b, p) * n16(b, p) + n4(b, p) * n15(b, p) + n5(b, p) * n14(b, p) + n6(b, p) * n13(b, p) + n7(b, p) * n12(b, p) + n8(b, p) * n11(b, p) + n9(b, p) * n10(b, p)) if p == q else d19(b, m) - (real(0) + (n1(b, p) - n18(b, p)) * (n1(b, q) - n18(b, q)) + (n2(b, p) - n17(b, p)) * (n2(b, q) - n17(b, q)) + (n3(b, p) - n16(b, p)) * (n3(b, q) - n16(b, q)) + (n4(b, p) - n15(b, p)) * (n4(b, q) - n15(b, q)) + (n5(b, p) - n14(b, p)) * (n5(b, q) - n14(b, q)) + (n6(b, p) - n13(b, p)) * (n6(b, q) - n13(b, q)) + (n7(b, p) - n12(b, p)) * (n7(b, q) - n12(b, q)) + (n8(b, p) - n11(b, p)) * (n8(b, q) - n11(b, q)) + (n9(b, p) - n10(b, p)) * (n9(b, q) - n10(b, q))))
    @table(pairs, 114)
    def q19(b: Nat, e: Nat) -> Real:
        return r18(b, e) / eps + (col19(b, 2 * e, left(2 * e), right(2 * e)) - col19(b, 2 * e + 1, left(2 * e + 1), right(2 * e + 1)) / over(e))
    … (58 more lines like those above)
    def col20(b: Nat, m: Nat, p: Nat, q: Nat) -> Real:
        return 0 if q == 0 else (2 * (real(0) + n1(b, p) * n19(b, p) + n2(b, p) * n18(b, p) + n3(b, p) * n17(b, p) + n4(b, p) * n16(b, p) + n5(b, p) * n15(b, p) + n6(b, p) * n14(b, p) + n7(b, p) * n13(b, p) + n8(b, p) * n12(b, p) + n9(b, p) * n11(b, p)) + n10(b, p) * n10(b, p) if p == q else d20(b, m) - (real(0) + (n1(b, p) - n19(b, p)) * (n1(b, q) - n19(b, q)) + (n2(b, p) - n18(b, p)) * (n2(b, q) - n18(b, q)) + (n3(b, p) - n17(b, p)) * (n3(b, q) - n17(b, q)) + (n4(b, p) - n16(b, p)) * (n4(b, q) - n16(b, q)) + (n5(b, p) - n15(b, p)) * (n5(b, q) - n15(b, q)) + (n6(b, p) - n14(b, p)) * (n6(b, q) - n14(b, q)) + (n7(b, p) - n13(b, p)) * (n7(b, q) - n13(b, q)) + (n8(b, p) - n12(b, p)) * (n8(b, q) - n12(b, q)) + (n9(b, p) - n11(b, p)) * (n9(b, q) - n11(b, q))))
    @table(pairs, 114)
    def q20(b: Nat, e: Nat) -> Real:
        return r19(b, e) / eps + (col20(b, 2 * e, left(2 * e), right(2 * e)) - col20(b, 2 * e + 1, left(2 * e + 1), right(2 * e + 1)) / over(e))
    … (58 more lines like those above)
    def col21(b: Nat, m: Nat, p: Nat, q: Nat) -> Real:
        return 0 if q == 0 else (2 * (real(0) + n1(b, p) * n20(b, p) + n2(b, p) * n19(b, p) + n3(b, p) * n18(b, p) + n4(b, p) * n17(b, p) + n5(b, p) * n16(b, p) + n6(b, p) * n15(b, p) + n7(b, p) * n14(b, p) + n8(b, p) * n13(b, p) + n9(b, p) * n12(b, p) + n10(b, p) * n11(b, p)) if p == q else d21(b, m) - (real(0) + (n1(b, p) - n20(b, p)) * (n1(b, q) - n20(b, q)) + (n2(b, p) - n19(b, p)) * (n2(b, q) - n19(b, q)) + (n3(b, p) - n18(b, p)) * (n3(b, q) - n18(b, q)) + (n4(b, p) - n17(b, p)) * (n4(b, q) - n17(b, q)) + (n5(b, p) - n16(b, p)) * (n5(b, q) - n16(b, q)) + (n6(b, p) - n15(b, p)) * (n6(b, q) - n15(b, q)) + (n7(b, p) - n14(b, p)) * (n7(b, q) - n14(b, q)) + (n8(b, p) - n13(b, p)) * (n8(b, q) - n13(b, q)) + (n9(b, p) - n12(b, p)) * (n9(b, q) - n12(b, q)) + (n10(b, p) - n11(b, p)) * (n10(b, q) - n11(b, q))))
    @table(pairs, 114)
    def q21(b: Nat, e: Nat) -> Real:
        return r20(b, e) / eps + (col21(b, 2 * e, left(2 * e), right(2 * e)) - col21(b, 2 * e + 1, left(2 * e + 1), right(2 * e + 1)) / over(e))
    … (58 more lines like those above)
    def col22(b: Nat, m: Nat, p: Nat, q: Nat) -> Real:
        return 0 if q == 0 else (2 * (real(0) + n1(b, p) * n21(b, p) + n2(b, p) * n20(b, p) + n3(b, p) * n19(b, p) + n4(b, p) * n18(b, p) + n5(b, p) * n17(b, p) + n6(b, p) * n16(b, p) + n7(b, p) * n15(b, p) + n8(b, p) * n14(b, p) + n9(b, p) * n13(b, p) + n10(b, p) * n12(b, p)) + n11(b, p) * n11(b, p) if p == q else d22(b, m) - (real(0) + (n1(b, p) - n21(b, p)) * (n1(b, q) - n21(b, q)) + (n2(b, p) - n20(b, p)) * (n2(b, q) - n20(b, q)) + (n3(b, p) - n19(b, p)) * (n3(b, q) - n19(b, q)) + (n4(b, p) - n18(b, p)) * (n4(b, q) - n18(b, q)) + (n5(b, p) - n17(b, p)) * (n5(b, q) - n17(b, q)) + (n6(b, p) - n16(b, p)) * (n6(b, q) - n16(b, q)) + (n7(b, p) - n15(b, p)) * (n7(b, q) - n15(b, q)) + (n8(b, p) - n14(b, p)) * (n8(b, q) - n14(b, q)) + (n9(b, p) - n13(b, p)) * (n9(b, q) - n13(b, q)) + (n10(b, p) - n12(b, p)) * (n10(b, q) - n12(b, q))))
    @table(pairs, 114)
    def q22(b: Nat, e: Nat) -> Real:
        return r21(b, e) / eps + (col22(b, 2 * e, left(2 * e), right(2 * e)) - col22(b, 2 * e + 1, left(2 * e + 1), right(2 * e + 1)) / over(e))
    … (58 more lines like those above)
    def col23(b: Nat, m: Nat, p: Nat, q: Nat) -> Real:
        return 0 if q == 0 else (2 * (real(0) + n1(b, p) * n22(b, p) + n2(b, p) * n21(b, p) + n3(b, p) * n20(b, p) + n4(b, p) * n19(b, p) + n5(b, p) * n18(b, p) + n6(b, p) * n17(b, p) + n7(b, p) * n16(b, p) + n8(b, p) * n15(b, p) + n9(b, p) * n14(b, p) + n10(b, p) * n13(b, p) + n11(b, p) * n12(b, p)) if p == q else d23(b, m) - (real(0) + (n1(b, p) - n22(b, p)) * (n1(b, q) - n22(b, q)) + (n2(b, p) - n21(b, p)) * (n2(b, q) - n21(b, q)) + (n3(b, p) - n20(b, p)) * (n3(b, q) - n20(b, q)) + (n4(b, p) - n19(b, p)) * (n4(b, q) - n19(b, q)) + (n5(b, p) - n18(b, p)) * (n5(b, q) - n18(b, q)) + (n6(b, p) - n17(b, p)) * (n6(b, q) - n17(b, q)) + (n7(b, p) - n16(b, p)) * (n7(b, q) - n16(b, q)) + (n8(b, p) - n15(b, p)) * (n8(b, q) - n15(b, q)) + (n9(b, p) - n14(b, p)) * (n9(b, q) - n14(b, q)) + (n10(b, p) - n13(b, p)) * (n10(b, q) - n13(b, q)) + (n11(b, p) - n12(b, p)) * (n11(b, q) - n12(b, q))))
    @table(pairs, 114)
    def q23(b: Nat, e: Nat) -> Real:
        return r22(b, e) / eps + (col23(b, 2 * e, left(2 * e), right(2 * e)) - col23(b, 2 * e + 1, left(2 * e + 1), right(2 * e + 1)) / over(e))
    … (58 more lines like those above)
    def col24(b: Nat, m: Nat, p: Nat, q: Nat) -> Real:
        return 0 if q == 0 else (2 * (real(0) + n1(b, p) * n23(b, p) + n2(b, p) * n22(b, p) + n3(b, p) * n21(b, p) + n4(b, p) * n20(b, p) + n5(b, p) * n19(b, p) + n6(b, p) * n18(b, p) + n7(b, p) * n17(b, p) + n8(b, p) * n16(b, p) + n9(b, p) * n15(b, p) + n10(b, p) * n14(b, p) + n11(b, p) * n13(b, p)) + n12(b, p) * n12(b, p) if p == q else d24(b, m) - (real(0) + (n1(b, p) - n23(b, p)) * (n1(b, q) - n23(b, q)) + (n2(b, p) - n22(b, p)) * (n2(b, q) - n22(b, q)) + (n3(b, p) - n21(b, p)) * (n3(b, q) - n21(b, q)) + (n4(b, p) - n20(b, p)) * (n4(b, q) - n20(b, q)) + (n5(b, p) - n19(b, p)) * (n5(b, q) - n19(b, q)) + (n6(b, p) - n18(b, p)) * (n6(b, q) - n18(b, q)) + (n7(b, p) - n17(b, p)) * (n7(b, q) - n17(b, q)) + (n8(b, p) - n16(b, p)) * (n8(b, q) - n16(b, q)) + (n9(b, p) - n15(b, p)) * (n9(b, q) - n15(b, q)) + (n10(b, p) - n14(b, p)) * (n10(b, q) - n14(b, q)) + (n11(b, p) - n13(b, p)) * (n11(b, q) - n13(b, q))))
    @table(pairs, 114)
    def q24(b: Nat, e: Nat) -> Real:
        return r23(b, e) / eps + (col24(b, 2 * e, left(2 * e), right(2 * e)) - col24(b, 2 * e + 1, left(2 * e + 1), right(2 * e + 1)) / over(e))
    … (58 more lines like those above)
    def col25(b: Nat, m: Nat, p: Nat, q: Nat) -> Real:
        return 0 if q == 0 else (2 * (real(0) + n1(b, p) * n24(b, p) + n2(b, p) * n23(b, p) + n3(b, p) * n22(b, p) + n4(b, p) * n21(b, p) + n5(b, p) * n20(b, p) + n6(b, p) * n19(b, p) + n7(b, p) * n18(b, p) + n8(b, p) * n17(b, p) + n9(b, p) * n16(b, p) + n10(b, p) * n15(b, p) + n11(b, p) * n14(b, p) + n12(b, p) * n13(b, p)) if p == q else d25(b, m) - (real(0) + (n1(b, p) - n24(b, p)) * (n1(b, q) - n24(b, q)) + (n2(b, p) - n23(b, p)) * (n2(b, q) - n23(b, q)) + (n3(b, p) - n22(b, p)) * (n3(b, q) - n22(b, q)) + (n4(b, p) - n21(b, p)) * (n4(b, q) - n21(b, q)) + (n5(b, p) - n20(b, p)) * (n5(b, q) - n20(b, q)) + (n6(b, p) - n19(b, p)) * (n6(b, q) - n19(b, q)) + (n7(b, p) - n18(b, p)) * (n7(b, q) - n18(b, q)) + (n8(b, p) - n17(b, p)) * (n8(b, q) - n17(b, q)) + (n9(b, p) - n16(b, p)) * (n9(b, q) - n16(b, q)) + (n10(b, p) - n15(b, p)) * (n10(b, q) - n15(b, q)) + (n11(b, p) - n14(b, p)) * (n11(b, q) - n14(b, q)) + (n12(b, p) - n13(b, p)) * (n12(b, q) - n13(b, q))))
    @table(pairs, 114)
    def q25(b: Nat, e: Nat) -> Real:
        return r24(b, e) / eps + (col25(b, 2 * e, left(2 * e), right(2 * e)) - col25(b, 2 * e + 1, left(2 * e + 1), right(2 * e + 1)) / over(e))
    … (58 more lines like those above)
    def col26(b: Nat, m: Nat, p: Nat, q: Nat) -> Real:
        return 0 if q == 0 else (2 * (real(0) + n1(b, p) * n25(b, p) + n2(b, p) * n24(b, p) + n3(b, p) * n23(b, p) + n4(b, p) * n22(b, p) + n5(b, p) * n21(b, p) + n6(b, p) * n20(b, p) + n7(b, p) * n19(b, p) + n8(b, p) * n18(b, p) + n9(b, p) * n17(b, p) + n10(b, p) * n16(b, p) + n11(b, p) * n15(b, p) + n12(b, p) * n14(b, p)) + n13(b, p) * n13(b, p) if p == q else d26(b, m) - (real(0) + (n1(b, p) - n25(b, p)) * (n1(b, q) - n25(b, q)) + (n2(b, p) - n24(b, p)) * (n2(b, q) - n24(b, q)) + (n3(b, p) - n23(b, p)) * (n3(b, q) - n23(b, q)) + (n4(b, p) - n22(b, p)) * (n4(b, q) - n22(b, q)) + (n5(b, p) - n21(b, p)) * (n5(b, q) - n21(b, q)) + (n6(b, p) - n20(b, p)) * (n6(b, q) - n20(b, q)) + (n7(b, p) - n19(b, p)) * (n7(b, q) - n19(b, q)) + (n8(b, p) - n18(b, p)) * (n8(b, q) - n18(b, q)) + (n9(b, p) - n17(b, p)) * (n9(b, q) - n17(b, q)) + (n10(b, p) - n16(b, p)) * (n10(b, q) - n16(b, q)) + (n11(b, p) - n15(b, p)) * (n11(b, q) - n15(b, q)) + (n12(b, p) - n14(b, p)) * (n12(b, q) - n14(b, q))))
    @table(pairs, 114)
    def q26(b: Nat, e: Nat) -> Real:
        return r25(b, e) / eps + (col26(b, 2 * e, left(2 * e), right(2 * e)) - col26(b, 2 * e + 1, left(2 * e + 1), right(2 * e + 1)) / over(e))
    … (58 more lines like those above)
    def col27(b: Nat, m: Nat, p: Nat, q: Nat) -> Real:
        return 0 if q == 0 else (2 * (real(0) + n1(b, p) * n26(b, p) + n2(b, p) * n25(b, p) + n3(b, p) * n24(b, p) + n4(b, p) * n23(b, p) + n5(b, p) * n22(b, p) + n6(b, p) * n21(b, p) + n7(b, p) * n20(b, p) + n8(b, p) * n19(b, p) + n9(b, p) * n18(b, p) + n10(b, p) * n17(b, p) + n11(b, p) * n16(b, p) + n12(b, p) * n15(b, p) + n13(b, p) * n14(b, p)) if p == q else d27(b, m) - (real(0) + (n1(b, p) - n26(b, p)) * (n1(b, q) - n26(b, q)) + (n2(b, p) - n25(b, p)) * (n2(b, q) - n25(b, q)) + (n3(b, p) - n24(b, p)) * (n3(b, q) - n24(b, q)) + (n4(b, p) - n23(b, p)) * (n4(b, q) - n23(b, q)) + (n5(b, p) - n22(b, p)) * (n5(b, q) - n22(b, q)) + (n6(b, p) - n21(b, p)) * (n6(b, q) - n21(b, q)) + (n7(b, p) - n20(b, p)) * (n7(b, q) - n20(b, q)) + (n8(b, p) - n19(b, p)) * (n8(b, q) - n19(b, q)) + (n9(b, p) - n18(b, p)) * (n9(b, q) - n18(b, q)) + (n10(b, p) - n17(b, p)) * (n10(b, q) - n17(b, q)) + (n11(b, p) - n16(b, p)) * (n11(b, q) - n16(b, q)) + (n12(b, p) - n15(b, p)) * (n12(b, q) - n15(b, q)) + (n13(b, p) - n14(b, p)) * (n13(b, q) - n14(b, q))))
    @table(pairs, 114)
    def q27(b: Nat, e: Nat) -> Real:
        return r26(b, e) / eps + (col27(b, 2 * e, left(2 * e), right(2 * e)) - col27(b, 2 * e + 1, left(2 * e + 1), right(2 * e + 1)) / over(e))
    … (58 more lines like those above)
    def col28(b: Nat, m: Nat, p: Nat, q: Nat) -> Real:
        return 0 if q == 0 else (2 * (real(0) + n1(b, p) * n27(b, p) + n2(b, p) * n26(b, p) + n3(b, p) * n25(b, p) + n4(b, p) * n24(b, p) + n5(b, p) * n23(b, p) + n6(b, p) * n22(b, p) + n7(b, p) * n21(b, p) + n8(b, p) * n20(b, p) + n9(b, p) * n19(b, p) + n10(b, p) * n18(b, p) + n11(b, p) * n17(b, p) + n12(b, p) * n16(b, p) + n13(b, p) * n15(b, p)) + n14(b, p) * n14(b, p) if p == q else d28(b, m) - (real(0) + (n1(b, p) - n27(b, p)) * (n1(b, q) - n27(b, q)) + (n2(b, p) - n26(b, p)) * (n2(b, q) - n26(b, q)) + (n3(b, p) - n25(b, p)) * (n3(b, q) - n25(b, q)) + (n4(b, p) - n24(b, p)) * (n4(b, q) - n24(b, q)) + (n5(b, p) - n23(b, p)) * (n5(b, q) - n23(b, q)) + (n6(b, p) - n22(b, p)) * (n6(b, q) - n22(b, q)) + (n7(b, p) - n21(b, p)) * (n7(b, q) - n21(b, q)) + (n8(b, p) - n20(b, p)) * (n8(b, q) - n20(b, q)) + (n9(b, p) - n19(b, p)) * (n9(b, q) - n19(b, q)) + (n10(b, p) - n18(b, p)) * (n10(b, q) - n18(b, q)) + (n11(b, p) - n17(b, p)) * (n11(b, q) - n17(b, q)) + (n12(b, p) - n16(b, p)) * (n12(b, q) - n16(b, q)) + (n13(b, p) - n15(b, p)) * (n13(b, q) - n15(b, q))))
    @table(pairs, 114)
    def q28(b: Nat, e: Nat) -> Real:
        return r27(b, e) / eps + (col28(b, 2 * e, left(2 * e), right(2 * e)) - col28(b, 2 * e + 1, left(2 * e + 1), right(2 * e + 1)) / over(e))
    … (58 more lines like those above)
    def col29(b: Nat, m: Nat, p: Nat, q: Nat) -> Real:
        return 0 if q == 0 else (2 * (real(0) + n1(b, p) * n28(b, p) + n2(b, p) * n27(b, p) + n3(b, p) * n26(b, p) + n4(b, p) * n25(b, p) + n5(b, p) * n24(b, p) + n6(b, p) * n23(b, p) + n7(b, p) * n22(b, p) + n8(b, p) * n21(b, p) + n9(b, p) * n20(b, p) + n10(b, p) * n19(b, p) + n11(b, p) * n18(b, p) + n12(b, p) * n17(b, p) + n13(b, p) * n16(b, p) + n14(b, p) * n15(b, p)) if p == q else d29(b, m) - (real(0) + (n1(b, p) - n28(b, p)) * (n1(b, q) - n28(b, q)) + (n2(b, p) - n27(b, p)) * (n2(b, q) - n27(b, q)) + (n3(b, p) - n26(b, p)) * (n3(b, q) - n26(b, q)) + (n4(b, p) - n25(b, p)) * (n4(b, q) - n25(b, q)) + (n5(b, p) - n24(b, p)) * (n5(b, q) - n24(b, q)) + (n6(b, p) - n23(b, p)) * (n6(b, q) - n23(b, q)) + (n7(b, p) - n22(b, p)) * (n7(b, q) - n22(b, q)) + (n8(b, p) - n21(b, p)) * (n8(b, q) - n21(b, q)) + (n9(b, p) - n20(b, p)) * (n9(b, q) - n20(b, q)) + (n10(b, p) - n19(b, p)) * (n10(b, q) - n19(b, q)) + (n11(b, p) - n18(b, p)) * (n11(b, q) - n18(b, q)) + (n12(b, p) - n17(b, p)) * (n12(b, q) - n17(b, q)) + (n13(b, p) - n16(b, p)) * (n13(b, q) - n16(b, q)) + (n14(b, p) - n15(b, p)) * (n14(b, q) - n15(b, q))))
    @table(pairs, 114)
    def q29(b: Nat, e: Nat) -> Real:
        return r28(b, e) / eps + (col29(b, 2 * e, left(2 * e), right(2 * e)) - col29(b, 2 * e + 1, left(2 * e + 1), right(2 * e + 1)) / over(e))
    … (58 more lines like those above)
    def col30(b: Nat, m: Nat, p: Nat, q: Nat) -> Real:
        return 0 if q == 0 else (2 * (real(0) + n1(b, p) * n29(b, p) + n2(b, p) * n28(b, p) + n3(b, p) * n27(b, p) + n4(b, p) * n26(b, p) + n5(b, p) * n25(b, p) + n6(b, p) * n24(b, p) + n7(b, p) * n23(b, p) + n8(b, p) * n22(b, p) + n9(b, p) * n21(b, p) + n10(b, p) * n20(b, p) + n11(b, p) * n19(b, p) + n12(b, p) * n18(b, p) + n13(b, p) * n17(b, p) + n14(b, p) * n16(b, p)) + n15(b, p) * n15(b, p) if p == q else d30(b, m) - (real(0) + (n1(b, p) - n29(b, p)) * (n1(b, q) - n29(b, q)) + (n2(b, p) - n28(b, p)) * (n2(b, q) - n28(b, q)) + (n3(b, p) - n27(b, p)) * (n3(b, q) - n27(b, q)) + (n4(b, p) - n26(b, p)) * (n4(b, q) - n26(b, q)) + (n5(b, p) - n25(b, p)) * (n5(b, q) - n25(b, q)) + (n6(b, p) - n24(b, p)) * (n6(b, q) - n24(b, q)) + (n7(b, p) - n23(b, p)) * (n7(b, q) - n23(b, q)) + (n8(b, p) - n22(b, p)) * (n8(b, q) - n22(b, q)) + (n9(b, p) - n21(b, p)) * (n9(b, q) - n21(b, q)) + (n10(b, p) - n20(b, p)) * (n10(b, q) - n20(b, q)) + (n11(b, p) - n19(b, p)) * (n11(b, q) - n19(b, q)) + (n12(b, p) - n18(b, p)) * (n12(b, q) - n18(b, q)) + (n13(b, p) - n17(b, p)) * (n13(b, q) - n17(b, q)) + (n14(b, p) - n16(b, p)) * (n14(b, q) - n16(b, q))))
    @table(pairs, 114)
    def q30(b: Nat, e: Nat) -> Real:
        return r29(b, e) / eps + (col30(b, 2 * e, left(2 * e), right(2 * e)) - col30(b, 2 * e + 1, left(2 * e + 1), right(2 * e + 1)) / over(e))
    … (58 more lines like those above)
    def col31(b: Nat, m: Nat, p: Nat, q: Nat) -> Real:
        return 0 if q == 0 else (2 * (real(0) + n1(b, p) * n30(b, p) + n2(b, p) * n29(b, p) + n3(b, p) * n28(b, p) + n4(b, p) * n27(b, p) + n5(b, p) * n26(b, p) + n6(b, p) * n25(b, p) + n7(b, p) * n24(b, p) + n8(b, p) * n23(b, p) + n9(b, p) * n22(b, p) + n10(b, p) * n21(b, p) + n11(b, p) * n20(b, p) + n12(b, p) * n19(b, p) + n13(b, p) * n18(b, p) + n14(b, p) * n17(b, p) + n15(b, p) * n16(b, p)) if p == q else d31(b, m) - (real(0) + (n1(b, p) - n30(b, p)) * (n1(b, q) - n30(b, q)) + (n2(b, p) - n29(b, p)) * (n2(b, q) - n29(b, q)) + (n3(b, p) - n28(b, p)) * (n3(b, q) - n28(b, q)) + (n4(b, p) - n27(b, p)) * (n4(b, q) - n27(b, q)) + (n5(b, p) - n26(b, p)) * (n5(b, q) - n26(b, q)) + (n6(b, p) - n25(b, p)) * (n6(b, q) - n25(b, q)) + (n7(b, p) - n24(b, p)) * (n7(b, q) - n24(b, q)) + (n8(b, p) - n23(b, p)) * (n8(b, q) - n23(b, q)) + (n9(b, p) - n22(b, p)) * (n9(b, q) - n22(b, q)) + (n10(b, p) - n21(b, p)) * (n10(b, q) - n21(b, q)) + (n11(b, p) - n20(b, p)) * (n11(b, q) - n20(b, q)) + (n12(b, p) - n19(b, p)) * (n12(b, q) - n19(b, q)) + (n13(b, p) - n18(b, p)) * (n13(b, q) - n18(b, q)) + (n14(b, p) - n17(b, p)) * (n14(b, q) - n17(b, q)) + (n15(b, p) - n16(b, p)) * (n15(b, q) - n16(b, q))))
    @table(pairs, 114)
    def q31(b: Nat, e: Nat) -> Real:
        return r30(b, e) / eps + (col31(b, 2 * e, left(2 * e), right(2 * e)) - col31(b, 2 * e + 1, left(2 * e + 1), right(2 * e + 1)) / over(e))
    … (58 more lines like those above)
    def col32(b: Nat, m: Nat, p: Nat, q: Nat) -> Real:
        return 0 if q == 0 else (2 * (real(0) + n1(b, p) * n31(b, p) + n2(b, p) * n30(b, p) + n3(b, p) * n29(b, p) + n4(b, p) * n28(b, p) + n5(b, p) * n27(b, p) + n6(b, p) * n26(b, p) + n7(b, p) * n25(b, p) + n8(b, p) * n24(b, p) + n9(b, p) * n23(b, p) + n10(b, p) * n22(b, p) + n11(b, p) * n21(b, p) + n12(b, p) * n20(b, p) + n13(b, p) * n19(b, p) + n14(b, p) * n18(b, p) + n15(b, p) * n17(b, p)) + n16(b, p) * n16(b, p) if p == q else d32(b, m) - (real(0) + (n1(b, p) - n31(b, p)) * (n1(b, q) - n31(b, q)) + (n2(b, p) - n30(b, p)) * (n2(b, q) - n30(b, q)) + (n3(b, p) - n29(b, p)) * (n3(b, q) - n29(b, q)) + (n4(b, p) - n28(b, p)) * (n4(b, q) - n28(b, q)) + (n5(b, p) - n27(b, p)) * (n5(b, q) - n27(b, q)) + (n6(b, p) - n26(b, p)) * (n6(b, q) - n26(b, q)) + (n7(b, p) - n25(b, p)) * (n7(b, q) - n25(b, q)) + (n8(b, p) - n24(b, p)) * (n8(b, q) - n24(b, q)) + (n9(b, p) - n23(b, p)) * (n9(b, q) - n23(b, q)) + (n10(b, p) - n22(b, p)) * (n10(b, q) - n22(b, q)) + (n11(b, p) - n21(b, p)) * (n11(b, q) - n21(b, q)) + (n12(b, p) - n20(b, p)) * (n12(b, q) - n20(b, q)) + (n13(b, p) - n19(b, p)) * (n13(b, q) - n19(b, q)) + (n14(b, p) - n18(b, p)) * (n14(b, q) - n18(b, q)) + (n15(b, p) - n17(b, p)) * (n15(b, q) - n17(b, q))))
    @table(pairs, 114)
    def q32(b: Nat, e: Nat) -> Real:
        return r31(b, e) / eps + (col32(b, 2 * e, left(2 * e), right(2 * e)) - col32(b, 2 * e + 1, left(2 * e + 1), right(2 * e + 1)) / over(e))
    … (58 more lines like those above)
    def col33(b: Nat, m: Nat, p: Nat, q: Nat) -> Real:
        return 0 if q == 0 else (2 * (real(0) + n1(b, p) * n32(b, p) + n2(b, p) * n31(b, p) + n3(b, p) * n30(b, p) + n4(b, p) * n29(b, p) + n5(b, p) * n28(b, p) + n6(b, p) * n27(b, p) + n7(b, p) * n26(b, p) + n8(b, p) * n25(b, p) + n9(b, p) * n24(b, p) + n10(b, p) * n23(b, p) + n11(b, p) * n22(b, p) + n12(b, p) * n21(b, p) + n13(b, p) * n20(b, p) + n14(b, p) * n19(b, p) + n15(b, p) * n18(b, p) + n16(b, p) * n17(b, p)) if p == q else d33(b, m) - (real(0) + (n1(b, p) - n32(b, p)) * (n1(b, q) - n32(b, q)) + (n2(b, p) - n31(b, p)) * (n2(b, q) - n31(b, q)) + (n3(b, p) - n30(b, p)) * (n3(b, q) - n30(b, q)) + (n4(b, p) - n29(b, p)) * (n4(b, q) - n29(b, q)) + (n5(b, p) - n28(b, p)) * (n5(b, q) - n28(b, q)) + (n6(b, p) - n27(b, p)) * (n6(b, q) - n27(b, q)) + (n7(b, p) - n26(b, p)) * (n7(b, q) - n26(b, q)) + (n8(b, p) - n25(b, p)) * (n8(b, q) - n25(b, q)) + (n9(b, p) - n24(b, p)) * (n9(b, q) - n24(b, q)) + (n10(b, p) - n23(b, p)) * (n10(b, q) - n23(b, q)) + (n11(b, p) - n22(b, p)) * (n11(b, q) - n22(b, q)) + (n12(b, p) - n21(b, p)) * (n12(b, q) - n21(b, q)) + (n13(b, p) - n20(b, p)) * (n13(b, q) - n20(b, q)) + (n14(b, p) - n19(b, p)) * (n14(b, q) - n19(b, q)) + (n15(b, p) - n18(b, p)) * (n15(b, q) - n18(b, q)) + (n16(b, p) - n17(b, p)) * (n16(b, q) - n17(b, q))))
    @table(pairs, 114)
    def q33(b: Nat, e: Nat) -> Real:
        return r32(b, e) / eps + (col33(b, 2 * e, left(2 * e), right(2 * e)) - col33(b, 2 * e + 1, left(2 * e + 1), right(2 * e + 1)) / over(e))
    … (58 more lines like those above)
    def col34(b: Nat, m: Nat, p: Nat, q: Nat) -> Real:
        return 0 if q == 0 else (2 * (real(0) + n1(b, p) * n33(b, p) + n2(b, p) * n32(b, p) + n3(b, p) * n31(b, p) + n4(b, p) * n30(b, p) + n5(b, p) * n29(b, p) + n6(b, p) * n28(b, p) + n7(b, p) * n27(b, p) + n8(b, p) * n26(b, p) + n9(b, p) * n25(b, p) + n10(b, p) * n24(b, p) + n11(b, p) * n23(b, p) + n12(b, p) * n22(b, p) + n13(b, p) * n21(b, p) + n14(b, p) * n20(b, p) + n15(b, p) * n19(b, p) + n16(b, p) * n18(b, p)) + n17(b, p) * n17(b, p) if p == q else d34(b, m) - (real(0) + (n1(b, p) - n33(b, p)) * (n1(b, q) - n33(b, q)) + (n2(b, p) - n32(b, p)) * (n2(b, q) - n32(b, q)) + (n3(b, p) - n31(b, p)) * (n3(b, q) - n31(b, q)) + (n4(b, p) - n30(b, p)) * (n4(b, q) - n30(b, q)) + (n5(b, p) - n29(b, p)) * (n5(b, q) - n29(b, q)) + (n6(b, p) - n28(b, p)) * (n6(b, q) - n28(b, q)) + (n7(b, p) - n27(b, p)) * (n7(b, q) - n27(b, q)) + (n8(b, p) - n26(b, p)) * (n8(b, q) - n26(b, q)) + (n9(b, p) - n25(b, p)) * (n9(b, q) - n25(b, q)) + (n10(b, p) - n24(b, p)) * (n10(b, q) - n24(b, q)) + (n11(b, p) - n23(b, p)) * (n11(b, q) - n23(b, q)) + (n12(b, p) - n22(b, p)) * (n12(b, q) - n22(b, q)) + (n13(b, p) - n21(b, p)) * (n13(b, q) - n21(b, q)) + (n14(b, p) - n20(b, p)) * (n14(b, q) - n20(b, q)) + (n15(b, p) - n19(b, p)) * (n15(b, q) - n19(b, q)) + (n16(b, p) - n18(b, p)) * (n16(b, q) - n18(b, q))))
    @table(pairs, 114)
    def q34(b: Nat, e: Nat) -> Real:
        return r33(b, e) / eps + (col34(b, 2 * e, left(2 * e), right(2 * e)) - col34(b, 2 * e + 1, left(2 * e + 1), right(2 * e + 1)) / over(e))
    … (58 more lines like those above)
    def col35(b: Nat, m: Nat, p: Nat, q: Nat) -> Real:
        return 0 if q == 0 else (2 * (real(0) + n1(b, p) * n34(b, p) + n2(b, p) * n33(b, p) + n3(b, p) * n32(b, p) + n4(b, p) * n31(b, p) + n5(b, p) * n30(b, p) + n6(b, p) * n29(b, p) + n7(b, p) * n28(b, p) + n8(b, p) * n27(b, p) + n9(b, p) * n26(b, p) + n10(b, p) * n25(b, p) + n11(b, p) * n24(b, p) + n12(b, p) * n23(b, p) + n13(b, p) * n22(b, p) + n14(b, p) * n21(b, p) + n15(b, p) * n20(b, p) + n16(b, p) * n19(b, p) + n17(b, p) * n18(b, p)) if p == q else d35(b, m) - (real(0) + (n1(b, p) - n34(b, p)) * (n1(b, q) - n34(b, q)) + (n2(b, p) - n33(b, p)) * (n2(b, q) - n33(b, q)) + (n3(b, p) - n32(b, p)) * (n3(b, q) - n32(b, q)) + (n4(b, p) - n31(b, p)) * (n4(b, q) - n31(b, q)) + (n5(b, p) - n30(b, p)) * (n5(b, q) - n30(b, q)) + (n6(b, p) - n29(b, p)) * (n6(b, q) - n29(b, q)) + (n7(b, p) - n28(b, p)) * (n7(b, q) - n28(b, q)) + (n8(b, p) - n27(b, p)) * (n8(b, q) - n27(b, q)) + (n9(b, p) - n26(b, p)) * (n9(b, q) - n26(b, q)) + (n10(b, p) - n25(b, p)) * (n10(b, q) - n25(b, q)) + (n11(b, p) - n24(b, p)) * (n11(b, q) - n24(b, q)) + (n12(b, p) - n23(b, p)) * (n12(b, q) - n23(b, q)) + (n13(b, p) - n22(b, p)) * (n13(b, q) - n22(b, q)) + (n14(b, p) - n21(b, p)) * (n14(b, q) - n21(b, q)) + (n15(b, p) - n20(b, p)) * (n15(b, q) - n20(b, q)) + (n16(b, p) - n19(b, p)) * (n16(b, q) - n19(b, q)) + (n17(b, p) - n18(b, p)) * (n17(b, q) - n18(b, q))))
    @table(pairs, 114)
    def q35(b: Nat, e: Nat) -> Real:
        return r34(b, e) / eps + (col35(b, 2 * e, left(2 * e), right(2 * e)) - col35(b, 2 * e + 1, left(2 * e + 1), right(2 * e + 1)) / over(e))
    … (58 more lines like those above)
    def col36(b: Nat, m: Nat, p: Nat, q: Nat) -> Real:
        return 0 if q == 0 else (2 * (real(0) + n1(b, p) * n35(b, p) + n2(b, p) * n34(b, p) + n3(b, p) * n33(b, p) + n4(b, p) * n32(b, p) + n5(b, p) * n31(b, p) + n6(b, p) * n30(b, p) + n7(b, p) * n29(b, p) + n8(b, p) * n28(b, p) + n9(b, p) * n27(b, p) + n10(b, p) * n26(b, p) + n11(b, p) * n25(b, p) + n12(b, p) * n24(b, p) + n13(b, p) * n23(b, p) + n14(b, p) * n22(b, p) + n15(b, p) * n21(b, p) + n16(b, p) * n20(b, p) + n17(b, p) * n19(b, p)) + n18(b, p) * n18(b, p) if p == q else d36(b, m) - (real(0) + (n1(b, p) - n35(b, p)) * (n1(b, q) - n35(b, q)) + (n2(b, p) - n34(b, p)) * (n2(b, q) - n34(b, q)) + (n3(b, p) - n33(b, p)) * (n3(b, q) - n33(b, q)) + (n4(b, p) - n32(b, p)) * (n4(b, q) - n32(b, q)) + (n5(b, p) - n31(b, p)) * (n5(b, q) - n31(b, q)) + (n6(b, p) - n30(b, p)) * (n6(b, q) - n30(b, q)) + (n7(b, p) - n29(b, p)) * (n7(b, q) - n29(b, q)) + (n8(b, p) - n28(b, p)) * (n8(b, q) - n28(b, q)) + (n9(b, p) - n27(b, p)) * (n9(b, q) - n27(b, q)) + (n10(b, p) - n26(b, p)) * (n10(b, q) - n26(b, q)) + (n11(b, p) - n25(b, p)) * (n11(b, q) - n25(b, q)) + (n12(b, p) - n24(b, p)) * (n12(b, q) - n24(b, q)) + (n13(b, p) - n23(b, p)) * (n13(b, q) - n23(b, q)) + (n14(b, p) - n22(b, p)) * (n14(b, q) - n22(b, q)) + (n15(b, p) - n21(b, p)) * (n15(b, q) - n21(b, q)) + (n16(b, p) - n20(b, p)) * (n16(b, q) - n20(b, q)) + (n17(b, p) - n19(b, p)) * (n17(b, q) - n19(b, q))))
    @table(pairs, 114)
    def q36(b: Nat, e: Nat) -> Real:
        return r35(b, e) / eps + (col36(b, 2 * e, left(2 * e), right(2 * e)) - col36(b, 2 * e + 1, left(2 * e + 1), right(2 * e + 1)) / over(e))
    … (58 more lines like those above)
    def col37(b: Nat, m: Nat, p: Nat, q: Nat) -> Real:
        return 0 if q == 0 else (2 * (real(0) + n1(b, p) * n36(b, p) + n2(b, p) * n35(b, p) + n3(b, p) * n34(b, p) + n4(b, p) * n33(b, p) + n5(b, p) * n32(b, p) + n6(b, p) * n31(b, p) + n7(b, p) * n30(b, p) + n8(b, p) * n29(b, p) + n9(b, p) * n28(b, p) + n10(b, p) * n27(b, p) + n11(b, p) * n26(b, p) + n12(b, p) * n25(b, p) + n13(b, p) * n24(b, p) + n14(b, p) * n23(b, p) + n15(b, p) * n22(b, p) + n16(b, p) * n21(b, p) + n17(b, p) * n20(b, p) + n18(b, p) * n19(b, p)) if p == q else d37(b, m) - (real(0) + (n1(b, p) - n36(b, p)) * (n1(b, q) - n36(b, q)) + (n2(b, p) - n35(b, p)) * (n2(b, q) - n35(b, q)) + (n3(b, p) - n34(b, p)) * (n3(b, q) - n34(b, q)) + (n4(b, p) - n33(b, p)) * (n4(b, q) - n33(b, q)) + (n5(b, p) - n32(b, p)) * (n5(b, q) - n32(b, q)) + (n6(b, p) - n31(b, p)) * (n6(b, q) - n31(b, q)) + (n7(b, p) - n30(b, p)) * (n7(b, q) - n30(b, q)) + (n8(b, p) - n29(b, p)) * (n8(b, q) - n29(b, q)) + (n9(b, p) - n28(b, p)) * (n9(b, q) - n28(b, q)) + (n10(b, p) - n27(b, p)) * (n10(b, q) - n27(b, q)) + (n11(b, p) - n26(b, p)) * (n11(b, q) - n26(b, q)) + (n12(b, p) - n25(b, p)) * (n12(b, q) - n25(b, q)) + (n13(b, p) - n24(b, p)) * (n13(b, q) - n24(b, q)) + (n14(b, p) - n23(b, p)) * (n14(b, q) - n23(b, q)) + (n15(b, p) - n22(b, p)) * (n15(b, q) - n22(b, q)) + (n16(b, p) - n21(b, p)) * (n16(b, q) - n21(b, q)) + (n17(b, p) - n20(b, p)) * (n17(b, q) - n20(b, q)) + (n18(b, p) - n19(b, p)) * (n18(b, q) - n19(b, q))))
    @table(pairs, 114)
    def q37(b: Nat, e: Nat) -> Real:
        return r36(b, e) / eps + (col37(b, 2 * e, left(2 * e), right(2 * e)) - col37(b, 2 * e + 1, left(2 * e + 1), right(2 * e + 1)) / over(e))
    … (58 more lines like those above)
    def col38(b: Nat, m: Nat, p: Nat, q: Nat) -> Real:
        return 0 if q == 0 else (2 * (real(0) + n1(b, p) * n37(b, p) + n2(b, p) * n36(b, p) + n3(b, p) * n35(b, p) + n4(b, p) * n34(b, p) + n5(b, p) * n33(b, p) + n6(b, p) * n32(b, p) + n7(b, p) * n31(b, p) + n8(b, p) * n30(b, p) + n9(b, p) * n29(b, p) + n10(b, p) * n28(b, p) + n11(b, p) * n27(b, p) + n12(b, p) * n26(b, p) + n13(b, p) * n25(b, p) + n14(b, p) * n24(b, p) + n15(b, p) * n23(b, p) + n16(b, p) * n22(b, p) + n17(b, p) * n21(b, p) + n18(b, p) * n20(b, p)) + n19(b, p) * n19(b, p) if p == q else d38(b, m) - (real(0) + (n1(b, p) - n37(b, p)) * (n1(b, q) - n37(b, q)) + (n2(b, p) - n36(b, p)) * (n2(b, q) - n36(b, q)) + (n3(b, p) - n35(b, p)) * (n3(b, q) - n35(b, q)) + (n4(b, p) - n34(b, p)) * (n4(b, q) - n34(b, q)) + (n5(b, p) - n33(b, p)) * (n5(b, q) - n33(b, q)) + (n6(b, p) - n32(b, p)) * (n6(b, q) - n32(b, q)) + (n7(b, p) - n31(b, p)) * (n7(b, q) - n31(b, q)) + (n8(b, p) - n30(b, p)) * (n8(b, q) - n30(b, q)) + (n9(b, p) - n29(b, p)) * (n9(b, q) - n29(b, q)) + (n10(b, p) - n28(b, p)) * (n10(b, q) - n28(b, q)) + (n11(b, p) - n27(b, p)) * (n11(b, q) - n27(b, q)) + (n12(b, p) - n26(b, p)) * (n12(b, q) - n26(b, q)) + (n13(b, p) - n25(b, p)) * (n13(b, q) - n25(b, q)) + (n14(b, p) - n24(b, p)) * (n14(b, q) - n24(b, q)) + (n15(b, p) - n23(b, p)) * (n15(b, q) - n23(b, q)) + (n16(b, p) - n22(b, p)) * (n16(b, q) - n22(b, q)) + (n17(b, p) - n21(b, p)) * (n17(b, q) - n21(b, q)) + (n18(b, p) - n20(b, p)) * (n18(b, q) - n20(b, q))))
    @table(pairs, 114)
    def q38(b: Nat, e: Nat) -> Real:
        return r37(b, e) / eps + (col38(b, 2 * e, left(2 * e), right(2 * e)) - col38(b, 2 * e + 1, left(2 * e + 1), right(2 * e + 1)) / over(e))
    … (58 more lines like those above)
    def col39(b: Nat, m: Nat, p: Nat, q: Nat) -> Real:
        return 0 if q == 0 else (2 * (real(0) + n1(b, p) * n38(b, p) + n2(b, p) * n37(b, p) + n3(b, p) * n36(b, p) + n4(b, p) * n35(b, p) + n5(b, p) * n34(b, p) + n6(b, p) * n33(b, p) + n7(b, p) * n32(b, p) + n8(b, p) * n31(b, p) + n9(b, p) * n30(b, p) + n10(b, p) * n29(b, p) + n11(b, p) * n28(b, p) + n12(b, p) * n27(b, p) + n13(b, p) * n26(b, p) + n14(b, p) * n25(b, p) + n15(b, p) * n24(b, p) + n16(b, p) * n23(b, p) + n17(b, p) * n22(b, p) + n18(b, p) * n21(b, p) + n19(b, p) * n20(b, p)) if p == q else d39(b, m) - (real(0) + (n1(b, p) - n38(b, p)) * (n1(b, q) - n38(b, q)) + (n2(b, p) - n37(b, p)) * (n2(b, q) - n37(b, q)) + (n3(b, p) - n36(b, p)) * (n3(b, q) - n36(b, q)) + (n4(b, p) - n35(b, p)) * (n4(b, q) - n35(b, q)) + (n5(b, p) - n34(b, p)) * (n5(b, q) - n34(b, q)) + (n6(b, p) - n33(b, p)) * (n6(b, q) - n33(b, q)) + (n7(b, p) - n32(b, p)) * (n7(b, q) - n32(b, q)) + (n8(b, p) - n31(b, p)) * (n8(b, q) - n31(b, q)) + (n9(b, p) - n30(b, p)) * (n9(b, q) - n30(b, q)) + (n10(b, p) - n29(b, p)) * (n10(b, q) - n29(b, q)) + (n11(b, p) - n28(b, p)) * (n11(b, q) - n28(b, q)) + (n12(b, p) - n27(b, p)) * (n12(b, q) - n27(b, q)) + (n13(b, p) - n26(b, p)) * (n13(b, q) - n26(b, q)) + (n14(b, p) - n25(b, p)) * (n14(b, q) - n25(b, q)) + (n15(b, p) - n24(b, p)) * (n15(b, q) - n24(b, q)) + (n16(b, p) - n23(b, p)) * (n16(b, q) - n23(b, q)) + (n17(b, p) - n22(b, p)) * (n17(b, q) - n22(b, q)) + (n18(b, p) - n21(b, p)) * (n18(b, q) - n21(b, q)) + (n19(b, p) - n20(b, p)) * (n19(b, q) - n20(b, q))))
    @table(pairs, 114)
    def q39(b: Nat, e: Nat) -> Real:
        return r38(b, e) / eps + (col39(b, 2 * e, left(2 * e), right(2 * e)) - col39(b, 2 * e + 1, left(2 * e + 1), right(2 * e + 1)) / over(e))
    … (53 more lines like those above)
        return q39(b, e) + (edge39(b, left(2 * e), right(2 * e)) - edge39(b, left(2 * e + 1), right(2 * e + 1)) / over(e))
    # The checks. X has each unknown's chunks, and A has those of nearly the same number on a common grid.
    def X(b: Nat, v: Nat, i: Nat) -> Real:
        return (((((n0(b, v) if i < 1 else n1(b, v)) if i < 2 else (n2(b, v) if i < 3 else (n3(b, v) if i < 4 else n4(b, v)))) if i < 5 else ((n5(b, v) if i < 6 else n6(b, v)) if i < 7 else (n7(b, v) if i < 8 else (n8(b, v) if i < 9 else n9(b, v))))) if i < 10 else (((n10(b, v) if i < 11 else n11(b, v)) if i < 12 else (n12(b, v) if i < 13 else (n13(b, v) if i < 14 else n14(b, v)))) if i < 15 else ((n15(b, v) if i < 16 else n16(b, v)) if i < 17 else (n17(b, v) if i < 18 else (n18(b, v) if i < 19 else n19(b, v)))))) if i < 20 else ((((n20(b, v) if i < 21 else n21(b, v)) if i < 22 else (n22(b, v) if i < 23 else (n23(b, v) if i < 24 else n24(b, v)))) if i < 25 else ((n25(b, v) if i < 26 else n26(b, v)) if i < 27 else (n27(b, v) if i < 28 else (n28(b, v) if i < 29 else n29(b, v))))) if i < 30 else (((n30(b, v) if i < 31 else n31(b, v)) if i < 32 else (n32(b, v) if i < 33 else (n33(b, v) if i < 34 else n34(b, v)))) if i < 35 else ((n35(b, v) if i < 36 else n36(b, v)) if i < 37 else (n37(b, v) if i < 38 else (n38(b, v) if i < 39 else n39(b, v)))))))
    @table(pairs, 152, rounds)
    def A(b: Nat, v: Nat, i: Nat) -> Real:
        return X(b, v, i) if ex(b, v) == 0 else al39(b, v, i)
    @table(pairs, 114)
    def res(b: Nat, e: Nat) -> Real:
        return abs(r39(b, e)) / rough * ep(rounds - 1) / (X(b, left(2 * e), 0) * (1 if right(2 * e) == 0 else X(b, right(2 * e), 0)))
    def theta(b: Nat, t: Nat, i: Nat) -> Real:
        return (0 if t // 6 < t % 2 or (t // 2 % 3 != 0 and 15 < t // 6) else ((A(b, 2 * (42 + t // 6) + t % 2, i) if t // 6 <= 16 else 0) - A(b, 150 + (1 - t % 2), i) / two(t // 6) if t // 2 % 3 == 0 else (2 * A(b, 2 * (59 + (t // 6 + 1)) + t % 2, i) - A(b, 2 * (59 + t // 6) + t % 2, i) - A(b, 150 + t % 2, i) if t // 2 % 3 == 1 else 2 * (A(b, 2 * (59 + t // 6) + t % 2, i) - A(b, 150 + t % 2, i)))))
    @table(pairs, 114, halves)
    def Y(b: Nat, t: Nat, i: Nat) -> Real:
        return A(b, factory(t), 2 * i) + A(b, factory(t), 2 * i + 1) * eps
    @table(pairs, 114, halves)
    def Z(b: Nat, t: Nat, i: Nat) -> Real:
        return (theta(b, t, 2 * i) + theta(b, t, 2 * i + 1) * eps) * two(t // 6 // 2)
    @table(2, halves)
    def diagonal(p: Nat, a: Nat) -> Real:
        return sum(Y(b, t, a) * Z(b, t, a) if t // 6 % 2 == p else 0 for b in range(pairs) for t in range(114))
    @table(pairs, 114, halves)
    def off(b: Nat, t: Nat, i: Nat) -> Real:
        return sum((Y(b, t, a) - Y(b, t, i - a)) * (Z(b, t, a) - Z(b, t, i - a)) for a in range((i + 1) // 2))
    def column(p: Nat, i: Nat) -> Real:
        return sum(diagonal(p, a) for a in range(i + 1)) - sum(off(b, t, i) if t // 6 % 2 == p else 0 for b in range(pairs) for t in range(114))
    # These are products and not `all`, because the independent kernel is very slow at an `if` that tests an `all`.
    return (
        prod(real(1) if 0 < X(b, v, 0) and X(b, v, 0) <= 2 and sum(abs(X(b, v, i)) for i in range(rounds)) <= 2 * X(b, v, 0)
            and abs(sum((A(b, v, i) * ep(i) if i < rounds else 0) - (0 if i < shift(b, v) else X(b, v, i - shift(b, v)) * ep(i - shift(b, v))) for i in range(shift(b, v) + rounds))) <= eta
            else 0 for b in range(pairs) for v in range(152))
        * prod(real(1) if res(b, e) <= (1 / 1000000 if 16 <= e and e < 82 and e // 2 != 38 else eta)
            else 0 for b in range(pairs) for e in range(114))
        * prod(real(1) if 1 / 4 <= X(b, 2 * (59 + n) + o, 0) and abs(sum((A(b, 2 * (59 + n) + o, i) - A(b, 2 * (59 + (n + 1)) + o, i) - A(b, 2 * (42 + (n + 1)) + o, i)) * ep(i) for i in range(rounds))) <= eta
            else 0 for b in range(pairs) for o in range(2) for n in range(16))
        * prod(real(1) if 1 / 4 <= X(b, 84 + o, 0) and 4 * X(b, 116 + o, 0) ** 2 <= eta and abs(sum(X(b, 0, i) * ep(i) for i in range(rounds)) - 1) <= eta
            and abs(sum((A(b, 84 + o, i) + A(b, 118 + (1 - o), i) - 2 * A(b, 120 + (1 - o), i)) * ep(i) for i in range(rounds))) <= eta
            and abs(sum((A(b, 118 + o, i) - A(b, 118 + (1 - o), i)) * ep(i) for i in range(rounds))) <= eta
            else 0 for b in range(pairs) for o in range(2))
        * prod(real(1) if X(b, 2 + o, i) == hint(factor(G * pairs + b, o), i)
            else 0 for b in range(pairs) for o in range(2) for i in range(rounds))
        * prod(real(1) if sum(res(b, 2 * (8 + l) + factory(t) % 2) if factory(t) != 0 and ((factory(t) // 2 <= 8 + l and l < 30) or (30 <= l and 8 + l < factory(t) // 2)) else 0 for l in range(33)) * X(b, factory(t), 0) * abs(sum(Z(b, t, i) * ep(2 * i) for i in range(halves))) <= eta
            and sum(abs(Y(b, t, i)) for i in range(halves)) <= 16 and sum(abs(Z(b, t, i)) for i in range(halves)) <= 4096
            else 0 for b in range(pairs) for t in range(114))
        * prod(real(1) if abs((sum((column(p, i) - (stored(powers() + 2 + (2 * G + p), 2 * i) + stored(powers() + 2 + (2 * G + p), 2 * i + 1) * eps)) * ep(2 * i) for i in range(halves)))) <= eta
            else 0 for p in range(2)))
assert all(group(G) == 1 for G in range(groups))

# The stored powers are right.
def norm(m: Nat) -> Real:
    return sum(abs(hint(m, i)) for i in range(rounds))
assert all(1 / 2 <= hint(m, 0) and norm(m) <= 4 and norm(m) <= 2 * hint(m, 0) and expo(m) <= 100000 and (m == 1 or (expo(m) == expo(parent(m, 0)) + expo(parent(m, 1)) and abs(sum((sum(hint(parent(m, 0), a) * hint(parent(m, 1), i - a) for a in range(i + 1)) - hint(m, i)) * ep(i) for i in range(rounds))) <= eta / 1000000000)) and all((m == 0 and parent(m, i) == 0) or m == 1 or (1 <= parent(m, i) and parent(m, i) < m) for i in range(2)) for m in range(powers()))
assert 3 <= powers() and expo(1) == 1 and expo(2) == 2 and expo(powers() - 2) == 2 * knots and expo(powers() - 1) == 4 * knots and abs(sum(hint(powers() - 1, i) * ep(i) for i in range(rounds)) - 2) <= eta / 1000000000
assert all(factor(j, 0) < powers() and factor(j, 1) < powers() and expo(factor(j, 0)) + expo(factor(j, 1)) == 2 * j + 1 for j in range(groups * pairs))

# The equations are the intended ones.
assert reads(0, 150, 0, 1, 2, 3) == 1 and reads(1, 0, 0, 1, 150, 151) == 1 and all(
    all(reads(2 * (8 + l) + o, 2 * (8 + l) + o, 2 * (8 + l) + o, 1, 2 * (8 + (l + 1)) + o, 0) == 1 for l in range(33))
    and all(reads(2 * (41 + n) + o, 2 * (42 + n) + o, 2 * (42 + n) + o, 4, 2 * (59 + (n + 1)) + o, 2 * (42 + (n + 1)) + o) == 1 for n in range(16))
    and reads(2 + o, 4 + o, 4 + o, 1, 114 + o, 116 + o) == 1 and reads(4 + o, 4 + o, 150 + (1 - o), 4, 6 + o, 6 + o) == 1
    and reads(6 + o, 6 + o, 6 + o, 1, 8 + o, 78 + o) == 1 and reads(8 + o, 10 + o, 10 + o, 1, 8 + o, 6 + o) == 1
    and reads(10 + o, 12 + o, 12 + o, 1, 10 + o, 0) == 1 and reads(12 + o, 14 + o, 14 + o, 1, 12 + o, 8 + o) == 1
    and reads(14 + o, 14 + o, 8 + o, 1, 76 + o, 78 + o) == 1 for o in range(2))

# log 2 is the sum of 1 / (n 2^n), whose chunks come from long division.
def powmod(e: Nat, n: Nat) -> Nat:
    return 1 if e == 0 else powmod(e // 2, n) ** 2 * (1 + e % 2) % n
def rest(n: Nat, i: Nat) -> Real:
    return 1 / two(n - 4056 * i) if 4056 * i < n else real(powmod(4056 * i - n, n))
logterms = 4056 * rounds
@table(rounds)
def lntwo(i: Nat) -> Real:
    return sum((rest(n + 1, i) - rest(n + 1, i + 1) * eps) / (n + 1) for n in range(logterms))
assert abs(sum(rest(n + 1, rounds) / rough * ep(rounds) / (n + 1) for n in range(logterms))) + 1 / two(logterms) <= eta

# The geometric series, the whole sum, and the energy.
@table(2, rounds)
def totals(p: Nat, i: Nat) -> Real:
    return sum(stored(powers() + 2 + (2 * G + p), i) for G in range(groups))
def answer(i: Nat) -> Real:
    return -(325416606534450274479044…(1229 characters) if i == 0 else 102774534531580746968220…(1220 characters) if i == 1 else 298868861602569826831691…(1221 characters) if i == 2 else 261356416067539198099784…(1221 characters) if i == 3 else 322092284397544180898100…(1221 characters) if i == 4 else 456043821491173394866796…(1221 characters) if i == 5 else 449399151224268827369074…(1221 characters) if i == 6 else 167760600809096884009229…(1221 characters) if i == 7 else 211446686919302467579065…(1221 characters) if i == 8 else 392220024717073267320237…(1221 characters) if i == 9 else 478782121859593953862307…(1221 characters) if i == 10 else 296621927733509075822574…(1221 characters) if i == 11 else 388084146071724286579929…(1221 characters) if i == 12 else 368718280702801259173224…(1221 characters) if i == 13 else 395015077294772680827388…(1221 characters) … (the rest is unrolled code or a table)
assert norm(powers()) <= 1000000 and norm(powers() + 1) <= 1000000 and sum(abs(totals(1, i)) for i in range(rounds)) <= 1000000 and sum(abs(lntwo(i)) for i in range(rounds)) <= 1000000000
assert abs(sum((sum(hint(powers(), a) * hint(2, i - a) for a in range(i + 1)) - hint(powers(), i) - 2 * hint(1, i)) * ep(i) for i in range(rounds))) <= eta
assert abs(sum((sum(hint(powers() - 2, a) * totals(1, i - a) for a in range(i + 1)) + totals(0, i) - hint(powers(), i) - hint(powers() + 1, i)) * ep(i) for i in range(rounds))) <= eta
assert abs(sum((sum(lntwo(a) * hint(powers() + 1, i - a) for a in range(i + 1)) - 2 * real(knots) * answer(i)) * ep(i) for i in range(rounds))) <= eta
last = exp(log(2) / knots * (1 / 2 + 37 * (groups * pairs)))
assert 1e16 * ep(rounds) <= eta and eta <= 1e-30 and exp(-(pi * (0.7 * real(2) ** 16))) <= eta and 2 <= pi * gap ** 2 * last
assert 1e28 * eta + (512 * real(knots) ** 2 * exp((2 * pi - pi ** 2 * knots) / log(2)) + 96 * last * exp(-(pi * gap ** 2 * last))) <= 1 / real(10) ** 48792
```

The certificate's arrays, by value or by size: flag = [[1, 1, 0, 1, 1, 0, 0, 1, 1, 1, 0, 0, 1, 0, 0, 1], [1, 0, 1, 0, 1, 0, 1, 0, 1, 0, 1, 0, 1, 0, 1, 0]]; per: 2 × 19 × 8; perscale = [0.004463406637941343, 0.007415066395067333, 0.004463375348214641, 0.0010381368271169854]; atoms = 584; dchan: 584; margin = 1e-06; far = 35.0; datom: 584 × 6; cells = [[179, 144, 179, 159], [78, 60, 78, 68]]; edge: 2 × 4 × 180; kind: 2 × 4 × 180; anchor: 2 × 4 × 180; herm: 2 × 16 × 2 × 18 × 8; near = 619; helpers = 632; reach = 137; hchan: 632; inverse: 619 × 632; mass = 3514759384.3470206; checked = 223; hatom: 632 × 4; words: 856 × 40 × 65; powers = 134; expo: 134; parent: 134 × 2; factor: 3960 × 2; left: 228; right: 228; coef: 114; mix: 8 × 13.

## Proof

Comments that start with `-->` or `/->` are Lean's own output: what is new in the first goal and its hypotheses before the next tactic, apart from very long entries. In them, … is a subterm that hasn't changed since that goal or hypothesis was last shown.

```lean
/-! ## Splitting the Coulomb energy into a real-space part and a Fourier part -/
noncomputable section
namespace Bilayer
open Real Filter Topology Set MeasureTheory
open scoped ComplexConjugate

def ee (t : ℝ) : ℂ := Complex.exp ((2 * π * t : ℝ) * Complex.I)
lemma ee_add (a b : ℝ) : ee (a + b) = ee a * ee b := by
  unfold ee; rw [← Complex.exp_add]; congr 1; push_cast; ring
@[simp] lemma ee_zero : ee 0 = 1 := by simp [ee]
@[simp] lemma norm_ee (t : ℝ) : ‖ee t‖ = 1 := Complex.norm_exp_ofReal_mul_I _
lemma ee_neg (t : ℝ) : ee (-t) = conj (ee t) := by
  unfold ee; rw [← Complex.exp_conj, map_mul, Complex.conj_ofReal]; /-> ⊢ Complex.exp (↑(2 * π * -t) * Complex.I) = Complex.exp (↑(2 * π * t) * (starRingEnd ℂ) Complex.I) -/ simp
lemma ee_int (m : ℤ) : ee m = 1 := by
  unfold ee; rw [← Complex.exp_int_mul_two_pi_mul_I m]; congr 1; push_cast; ring
@[fun_prop] lemma continuous_ee : Continuous ee := by unfold ee; fun_prop

def wave (k x : Space) : ℂ := ee (inner ℝ k x)
lemma wave_sub (k x y : Space) : wave k (x - y) = wave k x * conj (wave k y) := by
  unfold wave; /-> ⊢ ee (inner ℝ k (x - y)) = ee (inner ℝ k x) * (starRingEnd ℂ) (ee (inner ℝ k y)) -/ rw [inner_sub_right, sub_eq_add_neg, ee_add, ee_neg]
lemma wave_re_le (k x : Space) : |(wave k x).re| ≤ 1 :=
  (Complex.abs_re_le_norm _).trans (by simp [wave])

/-- The cosine transform. -/
def FT (a : Space → ℝ) (x : Space) : ℝ := ∫ k, a k * (wave k x).re

lemma mul_wave_le (a : ℝ) (k x : Space) : ‖a * (wave k x).re‖ ≤ ‖a‖ := by
  rw [norm_mul]; /-> ⊢ ‖a‖ * ‖(wave k x).re‖ ≤ ‖a‖ -/ exact mul_le_of_le_one_right (norm_nonneg _) (wave_re_le k x)

lemma integrable_mul_wave {a : Space → ℝ} (ha : Integrable a) (x : Space) :
    Integrable fun k => a k * (wave k x).re :=
  ha.mono (ha.1.mul (Continuous.aestronglyMeasurable (by unfold wave; /-> ⊢ Continuous fun k => (ee (inner ℝ k x)).re -/ fun_prop)))
    (.of_forall fun k => mul_wave_le _ _ _)

lemma FT_continuous {a : Space → ℝ} (ha : Integrable a) : Continuous (FT a) :=
  continuous_of_dominated (fun x => (integrable_mul_wave ha x).1)
    (fun x => .of_forall fun k => mul_wave_le _ _ _) ha.norm
    (.of_forall fun k => by unfold wave; /-> ⊢ Continuous fun x => a k * (ee (inner ℝ k x)).re -/ fun_prop)

lemma FT_le {a : Space → ℝ} (ha : Integrable a) (x : Space) : ‖FT a x‖ ≤ ∫ k, ‖a k‖ :=
  norm_integral_le_of_norm_le ha.norm (.of_forall fun k => mul_wave_le _ _ _)

lemma FT_symm (a : Space → ℝ) (x y : Space) : FT a (x - y) = FT a (y - x) := by
  unfold FT; congr 1; ext k; simp only [wave_sub]; simp; left; /-> k : Space  ⊢ (wave k x).re * (wave k y).re + (wave k x).im * (wave k y).im = (wave k y).re * (wave k x).re + (wave k y).im * (wave k x).im -/ ring

def mhat (μ : Measure Space) (k : Space) : ℂ := ∫ x, wave k x ∂μ
def pairing (u : Space → ℝ) (μ ν : Measure Space) : ℝ := ∫ x, ∫ y, u (x - y) ∂ν ∂μ

lemma mhat_continuous (μ : Measure Space) [IsFiniteMeasure μ] : Continuous (mhat μ) :=
  continuous_of_dominated (bound := fun _ => 1)
    (fun x => Continuous.aestronglyMeasurable (by unfold wave; /-> ⊢ Continuous fun x_1 => ee (inner ℝ x x_1) -/ fun_prop))
    (fun x => .of_forall fun k => by simp [wave]) (integrable_const _)
    (.of_forall fun k => by unfold wave; /-> ⊢ Continuous fun x => ee (inner ℝ x k) -/ fun_prop)

lemma mhat_le (μ : Measure Space) [IsFiniteMeasure μ] (k : Space) : ‖mhat μ k‖ ≤ μ.real univ := by
  simpa using norm_integral_le_of_norm_le_const (μ := μ) (f := wave k) (C := 1)
    (.of_forall fun x => by simp [wave]) |>.trans' (le_of_eq (rfl : ‖mhat μ k‖ = _))

/-- `f` is integrable, with integral `v`. -/
def HasInt (f : Space → ℝ) (v : ℝ) : Prop := Integrable f ∧ ∫ k, f k = v
lemma HasInt.add {f g u v} (h : HasInt f u) (h' : HasInt g v) : HasInt (fun k => f k + g k) (u + v) :=
  ⟨h.1.add h'.1, by rw [integral_add h.1 h'.1, h.2, h'.2]⟩
lemma HasInt.mul {f u} (h : HasInt f u) (c : ℝ) : HasInt (fun k => c * f k) (c * u) :=
  ⟨h.1.const_mul c, by rw [integral_const_mul, h.2]⟩

lemma pairing_FT {a : Space → ℝ} (ha : Integrable a) (μ ν : Measure Space) [IsFiniteMeasure μ]
    [IsFiniteMeasure ν] :
    HasInt (fun k => a k * (mhat μ k * conj (mhat ν k)).re) (pairing (FT a) μ ν) := by
  have c1 := mhat_continuous μ
  --> c1 : Continuous (mhat μ)
  have c2 := mhat_continuous ν
  --> c2 : Continuous (mhat ν)
  have c3 := FT_continuous ha
  --> c3 : Continuous (FT a)
  constructor
  --> ⊢ Integrable (fun k => a k * (mhat μ k * (starRingEnd ℂ) (mhat ν k)).re) volume
  · refine ha.mul_bdd (c := μ.real univ * ν.real univ)
      (Continuous.aestronglyMeasurable (by fun_prop)) (.of_forall fun k => ?_)
    --> k : Space  ⊢ ‖(mhat μ k * (starRingEnd ℂ) (mhat ν k)).re‖ ≤ μ.real univ * ν.real univ
    refine (Complex.abs_re_le_norm _).trans ?_
    --> ⊢ ‖mhat μ k * (starRingEnd ℂ) (mhat ν k)‖ ≤ μ.real univ * ν.real univ
    rw [norm_mul, Complex.norm_conj]; /-> ⊢ ‖mhat μ k‖ * ‖mhat ν k‖ ≤ μ.real univ * ν.real univ -/ gcongr <;> apply mhat_le
  --> ⊢ ∫ (k : Space), (fun k => a k * (mhat μ k * (starRingEnd ℂ) (mhat ν k)).re) k = pairing (FT a) μ ν
  have h1 : Integrable (fun p : Space × Space => FT a (p.1 - p.2)) (μ.prod ν) :=
    Integrable.of_bound (Continuous.aestronglyMeasurable (by fun_prop)) _
      (.of_forall fun p => FT_le ha _)
  unfold pairing
  --> ⊢ … = ∫ (x : Space), ∫ (y : Space), FT a (x - y) ∂ν ∂μ
  rw [← integral_prod _ h1]
  --> ⊢ … = ∫ (z : Space × Space), FT a (z.1 - z.2) ∂μ.prod ν
  unfold FT
  --> ⊢ … = ∫ (z : Space × Space), ∫ (k : Space), a k * (wave k (z.1 - z.2)).re ∂μ.prod ν
  rw [integral_integral_swap]
  --> ⊢ … = ∫ (y : Space), ∫ (x : Space × Space), a y * (wave y (x.1 - x.2)).re ∂μ.prod ν
  · congr 1; ext k
    --> k : Space  ⊢ … = ∫ (x : Space × Space), a k * (wave k (x.1 - x.2)).re ∂μ.prod ν
    rw [integral_const_mul]; congr 1
    --> ⊢ … = a k * ∫ (a : Space × Space), (wave k (a.1 - a.2)).re ∂μ.prod ν
    have : Integrable (fun p : Space × Space => wave k (p.1 - p.2)) (μ.prod ν) :=
      Integrable.of_bound (Continuous.aestronglyMeasurable (by unfold wave; fun_prop)) 1
        (.of_forall fun p => by simp [wave])
    have h := integral_re this
    --> h : ∫ (x : Space × Space), RCLike.re (wave k (x.1 - x.2)) ∂μ.prod ν = RCLike.re (∫ (x : Space × Space), wave k (x.1 - x.2) ∂μ.prod ν)
    simp only [RCLike.re_to_complex] at h
    --> h : ∫ (x : Space × Space), (wave k (x.1 - x.2)).re ∂μ.prod ν = ….re
    rw [h]; congr 1
    --> ⊢ … = a k * (∫ (x : Space × Space), wave k (x.1 - x.2) ∂μ.prod ν).re
    simp only [wave_sub]
    --> ⊢ … = a k * (∫ (x : Space × Space), wave k x.1 * (starRingEnd ℂ) (wave k x.2) ∂μ.prod ν).re
    rw [integral_prod_mul (fun x => wave k x) (fun y => conj (wave k y)), integral_conj]; /-> ⊢ … = a k * ((∫ (x : Space), wave k x ∂μ) * (starRingEnd ℂ) (∫ (x : Space), wave k x ∂ν)).re -/ rfl
  --> ⊢ Integrable (Function.uncurry fun z k => a k * (wave k (z.1 - z.2)).re) ((μ.prod ν).prod volume)
  · refine (ha.comp_snd (μ.prod ν)).mono ((ha.comp_snd (μ.prod ν)).1.mul
      (Continuous.aestronglyMeasurable (by unfold wave; fun_prop))) (.of_forall fun p => mul_wave_le _ _ _)

def pts {N : ℕ} (x : Fin N → Space) : Measure Space := ∑ i, Measure.dirac (x i)
instance {N : ℕ} (x : Fin N → Space) : IsFiniteMeasure (pts x) := by unfold pts; /-> ⊢ IsFiniteMeasure (∑ i, Measure.dirac (x i)) -/ infer_instance
lemma integral_pts {E : Type} [NormedAddCommGroup E] [NormedSpace ℝ E] [CompleteSpace E] {N : ℕ}
    (x : Fin N → Space) (f : Space → E) : ∫ r, f r ∂pts x = ∑ i, f (x i) := by
  unfold pts
  --> ⊢ ∫ (r : Space), f r ∂∑ i, Measure.dirac (x i) = ∑ i, f (x i)
  rw [integral_finset_sum_measure (fun i _ => integrable_dirac (by simp))]; /-> ⊢ ∑ i, ∫ (a : Space), f a ∂Measure.dirac (x i) = ∑ i, f (x i) -/ simp

def pt (p : ℝ × ℝ) : Space := !₂[p.1, p.2]
@[simp] lemma pt0 (p) : pt p 0 = p.1 := rfl
@[simp] lemma pt1 (p) : pt p 1 = p.2 := rfl
def ptE : ℝ × ℝ ≃ᵐ Space := MeasurableEquiv.finTwoArrow.symm.trans (MeasurableEquiv.toLp 2 _)
lemma ptE_eq : ⇑ptE = pt := rfl
lemma pt_pres : MeasurePreserving ptE :=
  (PiLp.volume_preserving_toLp (Fin 2)).comp (volume_preserving_finTwoArrow ℝ).symm
@[fun_prop] lemma continuous_pt : Continuous pt := by unfold pt; fun_prop

def box (a b : ℝ) : Set Space := {r | ∀ k, r k ∈ Icc a b}
lemma square_eq (n : ℕ) : square n = box 0 n := rfl
lemma box_pre (a b : ℝ) : ptE ⁻¹' box a b = Icc a b ×ˢ Icc a b := by
  ext p; simp only [ptE_eq, box, Fin.forall_fin_two]; /-> p : ℝ × ℝ  ⊢ p ∈ pt ⁻¹' {r | r.ofLp 0 ∈ Icc a b ∧ r.ofLp 1 ∈ Icc a b} ↔ p ∈ Icc a b ×ˢ Icc a b -/ rfl
lemma box_meas (a b : ℝ) : MeasurableSet (box a b) := by
  rw [← ptE.measurableSet_preimage, box_pre]; /-> ⊢ MeasurableSet (Icc a b ×ˢ Icc a b) -/ exact measurableSet_Icc.prod measurableSet_Icc
lemma box_vol (a b : ℝ) : volume (box a b) = ENNReal.ofReal (b - a) ^ 2 := by
  rw [← pt_pres.measure_preimage_equiv, box_pre, Measure.volume_eq_prod, Measure.prod_prod]; /-> ⊢ volume (Icc a b) * volume (Icc a b) = ENNReal.ofReal (b - a) ^ 2 -/ simp [sq]
def sqm (n : ℕ) : Measure Space := volume.restrict (square n)
instance (n : ℕ) : IsFiniteMeasure (sqm n) := by
  unfold sqm; rw [isFiniteMeasure_restrict, square_eq, box_vol]; /-> ⊢ ENNReal.ofReal (↑n - 0) ^ 2 ≠ ⊤ -/ simp

lemma sum_Iio {N : ℕ} (f : Fin N → Fin N → ℝ) (h : ∀ i j, f i j = f j i) :
    ∑ i, ∑ j ∈ Finset.Iio i, f i j = (∑ i, ∑ j, f i j - ∑ i, f i i) / 2 := …  -- left out, as it's proved elsewhere

/-- What is left of the two potentials after removing the transforms of `(p ± m) / 2`. -/
def W0 (p m : Space → ℝ) (x : Space) : ℝ := 1 / ‖x‖ - FT (fun k => (p k + m k) / 2) x
def W1 (p m : Space → ℝ) (x : Space) : ℝ := across x - FT (fun k => (p k - m k) / 2) x
def WW (p m : Space → ℝ) (x : Space) : ℝ := W0 p m x + W1 p m x

lemma sep_pos : 0 < separation := by unfold separation; /-> ⊢ 0 < 0.45 -/ norm_num
lemma across_continuous : Continuous across := by
  have := sep_pos
  --> this : 0 < separation
  unfold across
  --> ⊢ Continuous fun r => 1 / √(‖r‖ ^ 2 + separation ^ 2)
  exact Continuous.div continuous_const (by fun_prop) fun x => by positivity

lemma WW_meas {p m : Space → ℝ} (hp : Integrable p) (hm : Integrable m) : Measurable (WW p m) :=
  (Measurable.sub (by fun_prop) (FT_continuous ((hp.add hm).div_const 2)).measurable).add
    (across_continuous.sub (FT_continuous ((hp.sub hm).div_const 2))).measurable

theorem split {p m : Space → ℝ} (hp : Integrable p) (hm : Integrable m) (hw : Integrable (WW p m))
    {N : ℕ} (n : ℕ) (x y : Fin N → Space) :
    coulomb n x y = (∑ i, ∑ j ∈ Finset.Iio i, (W0 p m (x i - x j) + W0 p m (y i - y j))) +
      (∑ i, ∑ j, W1 p m (x i - y j)) - pairing (WW p m) (pts x) (sqm n) - pairing (WW p m) (pts y) (sqm n)
      + pairing (WW p m) (sqm n) (sqm n) - N * (((∫ k, p k) + ∫ k, m k) / 2)
      + (∫ k, p k * ‖mhat (pts x) k + mhat (pts y) k - 2 * mhat (sqm n) k‖ ^ 2 +
        m k * ‖mhat (pts x) k - mhat (pts y) k‖ ^ 2) / 4 := by
  have ha : Integrable fun k => (p k + m k) / 2 := (hp.add hm).div_const 2
  have hb : Integrable fun k => (p k - m k) / 2 := (hp.sub hm).div_const 2
  have cp := FT_continuous hp
  --> cp : Continuous (FT p)
  have mw := WW_meas hp hm
  --> mw : Measurable (WW p m)
  have h0 : ∀ r, 1 / ‖r‖ + across r = WW p m r + FT p r := by
    intro r
    --> r : Space
    have : FT p r = FT (fun k => (p k + m k) / 2) r + FT (fun k => (p k - m k) / 2) r := by
      unfold FT; rw [← integral_add (integrable_mul_wave ha r) (integrable_mul_wave hb r)]
      --> ⊢ ∫ (k : Space), p k * (wave k r).re = ∫ (a : Space), (p a + m a) / 2 * (wave a r).re + (p a - m a) / 2 * (wave a r).re
      congr 1; ext k; /-> k : Space  ⊢ p k * (wave k r).re = (p k + m k) / 2 * (wave k r).re + (p k - m k) / 2 * (wave k r).re -/ ring
    rw [this]; unfold WW W0 W1; /-> ⊢ 1 / ‖r‖ + across r = 1 / ‖r‖ - FT (fun k => (p k + m k) / 2) r + (across r - FT (fun k => (p k - m k) / 2) r) + (FT (fun k => (p k + m k) / 2) r + FT (fun k => (p k - m k) / 2) r) -/ ring
  have h1 : ∀ r, background n r = (∫ s, WW p m (r - s) ∂sqm n) + ∫ s, FT p (r - s) ∂sqm n := by
    intro r
    --> r : Space
    rw [← integral_add]
    --> ⊢ background n r = ∫ (a : Space), WW p m (r - a) + FT p (r - a) ∂sqm n
    · simp only [background, h0]; /-> ⊢ ∫ (s : Space) in square n, WW p m (r - s) + FT p (r - s) = ∫ (a : Space), WW p m (r - a) + FT p (r - a) ∂sqm n -/ rfl
    --> ⊢ Integrable (fun s => WW p m (r - s)) (sqm n)
    · exact (hw.comp_sub_left r).restrict
    --> ⊢ Integrable (fun s => FT p (r - s)) (sqm n)
    · exact Integrable.of_bound (Continuous.aestronglyMeasurable (by fun_prop)) _
        (.of_forall fun s => FT_le hp _)
  have h2 : ∀ (μ : Measure Space) [IsFiniteMeasure μ], ∫ r, background n r ∂μ =
      pairing (WW p m) μ (sqm n) + pairing (FT p) μ (sqm n) := by
    intro μ _
    --> μ : Measure Space
    simp only [h1]
    --> ⊢ ∫ (r : Space), ∫ (s : Space), WW p m (r - s) ∂sqm n + ∫ (s : Space), FT p (r - s) ∂sqm n ∂μ = …
    refine integral_add (Integrable.of_bound ?_ (∫ s, ‖WW p m s‖) (.of_forall fun r => ?_))
      (Integrable.of_bound ?_ _ (.of_forall fun r =>
        norm_integral_le_of_norm_le_const (.of_forall fun s => FT_le hp _)))
    --> ⊢ AEStronglyMeasurable (fun r => ∫ (s : Space), WW p m (r - s) ∂sqm n) μ
    · exact (StronglyMeasurable.integral_prod_right' (f := fun q : Space × Space => WW p m (q.1 - q.2))
        (Measurable.stronglyMeasurable (by fun_prop))).aestronglyMeasurable
    --> r : Space  ⊢ ‖∫ (s : Space), WW p m (r - s) ∂sqm n‖ ≤ ∫ (s : Space), ‖WW p m s‖
    · refine (norm_integral_le_integral_norm _).trans ?_
      --> ⊢ ∫ (a : Space), ‖WW p m (r - a)‖ ∂sqm n ≤ ∫ (s : Space), ‖WW p m s‖
      rw [← integral_sub_left_eq_self (fun s => ‖WW p m s‖) volume r]
      --> ⊢ ∫ (a : Space), ‖WW p m (r - a)‖ ∂sqm n ≤ ∫ (x : Space), ‖WW p m (r - x)‖
      exact setIntegral_le_integral (hw.comp_sub_left r).norm (.of_forall fun s => norm_nonneg _)
    --> ⊢ AEStronglyMeasurable (fun r => ∫ (s : Space), FT p (r - s) ∂sqm n) μ
    · exact (StronglyMeasurable.integral_prod_right' (f := fun q : Space × Space => FT p (q.1 - q.2))
        (Continuous.stronglyMeasurable (by fun_prop))).aestronglyMeasurable
  have h3 := ((((((pairing_FT ha (pts x) (pts x)).mul 2).add ((pairing_FT ha (pts y) (pts y)).mul 2)).add
    ((pairing_FT hb (pts x) (pts y)).mul 4)).add ((pairing_FT hp (pts x) (sqm n)).mul (-4))).add
    ((pairing_FT hp (pts y) (sqm n)).mul (-4))).add ((pairing_FT hp (sqm n) (sqm n)).mul 4)
  have h4 := Eq.trans (a := ∫ k, p k * ‖mhat (pts x) k + mhat (pts y) k - 2 * mhat (sqm n) k‖ ^ 2 +
        m k * ‖mhat (pts x) k - mhat (pts y) k‖ ^ 2) (by
    congr 1; ext k; simp only [Complex.sq_norm, Complex.normSq_apply]; simp; ring) h3.2
  --> h4 : ∫ (k : Space), p k * ‖mhat (pts x) k + mhat (pts y) k - 2 * mhat (sqm n) k‖ ^ 2 + m k * ‖mhat (pts x) k - mhat (pts y) k‖ ^ 2 = 2 * pairing (FT fun k => (p k + m k) / 2) (pts x) (pts x) + 2 * pairing (FT fun k => (p k + m k) / 2) (pts y) (pts y) + 4 * pairing (FT fun k => (p k - m k) / 2) (pts x) (pts y) + -4 * pairing (FT p) (pts x) (sqm n) + -4 * pairing (FT p) (pts y) (sqm n) + 4 * pairing (FT p) (sqm n) (sqm n)
  have h5 : ∀ x : Fin N → Space, ∑ i, ∑ j ∈ Finset.Iio i, FT (fun k => (p k + m k) / 2) (x i - x j) =
      (pairing (FT fun k => (p k + m k) / 2) (pts x) (pts x) - N * (((∫ k, p k) + ∫ k, m k) / 2)) / 2 := by
    intro x
    --> h4 : ∫ (k : Space), p k * ‖mhat (pts x✝) k + mhat (pts y) k - 2 * mhat (sqm n) k‖ ^ 2 + m k * ‖mhat (pts x✝) k - mhat (pts y) k‖ ^ 2 = 2 * pairing (FT fun k => (p k + m k) / 2) (pts x✝) (pts x✝) + … + 4 * pairing (FT fun k => (p k - m k) / 2) (pts x✝) (pts y) + -4 * pairing (FT p) (pts x✝) (sqm n) + -4 * pairing (FT p) (pts y) (sqm n) + 4 * pairing (FT p) (sqm n) (sqm n)
    rw [sum_Iio _ fun i j => FT_symm _ _ _]
    --> ⊢ (∑ i, ∑ j, … - ∑ i, FT (fun k => (p k + m k) / 2) (x i - x i)) / 2 = …
    simp only [pairing, integral_pts]
    --> ⊢ … = (∑ i, ∑ i_1, FT (fun k => (p k + m k) / 2) (x i - x i_1) - …) / 2
    congr 2
    --> ⊢ ∑ i, FT (fun k => (p k + m k) / 2) (x i - x i) = ↑N * (((∫ (k : Space), p k) + ∫ (k : Space), m k) / 2)
    simp [FT, wave, integral_div, integral_add hp hm]
  have h6 : ∑ i, ∑ j, FT (fun k => (p k - m k) / 2) (x i - y j) =
      pairing (FT fun k => (p k - m k) / 2) (pts x) (pts y) := by simp only [pairing, integral_pts]
  have hx := h2 (pts x)
  --> hx : ∫ (r : Space), background n r ∂pts x = pairing (WW p m) (pts x) (sqm n) + pairing (FT p) (pts x) (sqm n)
  have hy := h2 (pts y)
  --> hy : ∫ (r : Space), background n r ∂pts y = pairing (WW p m) (pts y) (sqm n) + pairing (FT p) (pts y) (sqm n)
  have hq : ∫ r in square n, background n r = _ := h2 (sqm n)
  --> hq : ∫ (r : Space) in square n, background n r = pairing (WW p m) (sqm n) (sqm n) + pairing (FT p) (sqm n) (sqm n)
  rw [integral_pts] at hx hy
  --> hx : ∑ i, background n (x i) = pairing (WW p m) (pts x) (sqm n) + pairing (FT p) (pts x) (sqm n)
  --> hy : ∑ i, background n (y i) = pairing (WW p m) (pts y) (sqm n) + pairing (FT p) (pts y) (sqm n)
  rw [h4]
  --> ⊢ coulomb n x y = … + (2 * pairing (FT fun k => (p k + m k) / 2) (pts x) (pts x) + 2 * pairing (FT fun k => (p k + m k) / 2) (pts y) (pts y) + 4 * pairing (FT fun k => (p k - m k) / 2) (pts x) (pts y) + -4 * pairing (FT p) (pts x) (sqm n) + -4 * pairing (FT p) (pts y) (sqm n) + 4 * pairing (FT p) (sqm n) (sqm n)) / 4
  simp only [coulomb, W0, W1, Finset.sum_add_distrib, Finset.sum_sub_distrib, h5, h6, hx, hy, hq]
  ring

/-- Measures of mass `n²` that fill the square of side `n`. -/
def Fills (μ : ℕ → Measure Space) : Prop :=
  (∀ n, (μ n).real univ = n ^ 2) ∧ ∀ L k : ℕ, (k : ℝ) ^ 2 ≤ (μ (k + 2 * L)).real (box L (L + k))

lemma ratio_tendsto (c : ℕ → ℝ) (L : ℕ) (h1 : ∀ n, c n ≤ n ^ 2) (h2 : ∀ k : ℕ, (k : ℝ) ^ 2 ≤ c (k + L)) :
    Tendsto (fun n => c n / n ^ 2) atTop (𝓝 1) := by
  rw [← tendsto_add_atTop_iff_nat L]
  --> ⊢ Tendsto (fun n => c (n + L) / ↑(n + L) ^ 2) atTop (𝓝 1)
  have := (tendsto_natCast_div_add_atTop (L : ℝ)).pow 2
  --> this : Tendsto (fun x => (↑x / (↑x + ↑L)) ^ 2) atTop (𝓝 (1 ^ 2))
  rw [one_pow] at this
  --> this : Tendsto (fun x => (↑x / (↑x + ↑L)) ^ 2) atTop (𝓝 1)
  refine tendsto_of_tendsto_of_tendsto_of_le_of_le this tendsto_const_nhds (fun k => ?_) (fun k => ?_)
  --> k : ℕ  ⊢ (↑k / (↑k + ↑L)) ^ 2 ≤ c (k + L) / ↑(k + L) ^ 2
  · simp only [div_pow]; push_cast; gcongr; /-> ⊢ ↑k ^ 2 ≤ c (k + L) -/ exact h2 k
  --> k : ℕ  ⊢ c (k + L) / ↑(k + L) ^ 2 ≤ 1
  · exact div_le_one_of_le₀ (h1 _) (by positivity)

lemma pairing_tendsto {w : Space → ℝ} (hw : Integrable w) {μ : ℕ → Measure Space}
    [∀ n, IsFiniteMeasure (μ n)] (h : Fills μ) :
    Tendsto (fun n => pairing w (μ n) (sqm n) / n ^ 2) atTop (𝓝 (∫ z, w z)) := by
  have hI : ∀ n, Integrable ({q : Space × Space | q.1 - q.2 ∈ square n}.indicator fun q => w q.2) ((μ n).prod volume) :=
    fun n => (hw.comp_snd (μ n)).indicator ((box_meas 0 n).preimage (by fun_prop))
  have h0 : ∀ n z, ∫ x, ({q : Space × Space | q.1 - q.2 ∈ square n}.indicator fun q => w q.2) (x, z) ∂μ n =
      (μ n).real {x | x - z ∈ square n} * w z := fun n z =>
    integral_indicator_const (μ := μ n) (s := {x | x - z ∈ square n}) (w z) ((box_meas 0 n).preimage (by fun_prop))
  have h1 : ∀ n, pairing w (μ n) (sqm n) = ∫ z, (μ n).real {x | x - z ∈ square n} * w z := by
    intro n
    --> n : ℕ
    simp only [← h0]
    --> ⊢ pairing w (μ n) (sqm n) = ∫ (z : Space), ∫ (x : Space), {q | q.1 - q.2 ∈ square n}.indicator (fun q => w q.2) (x, z) ∂μ n
    rw [← integral_prod_symm _ (hI n), integral_prod _ (hI n)]
    --> ⊢ pairing w (μ n) (sqm n) = ∫ (x : Space), ∫ (y : Space), … (fun q => w q.2) (x, y) ∂μ n
    unfold pairing sqm; congr 1; ext x
    --> x : Space  ⊢ ∫ (y : Space) in square n, w (x - y) ∂volume = …
    rw [← integral_indicator (s := square n) (box_meas 0 n), ← integral_sub_left_eq_self _ volume x]
    --> ⊢ ∫ (x_1 : Space), (square n).indicator (fun y => w (x - y)) (x - x_1) = …
    congr 1; ext z; /-> z : Space  ⊢ (square n).indicator (fun y => w (x - y)) (x - z) = … (fun q => w q.2) (x, z) -/ simp [indicator]
  have hle : ∀ n s, (μ n).real s ≤ n ^ 2 := fun n s => h.1 n ▸ measureReal_mono (subset_univ _)
  simp only [h1, ← integral_div]
  --> ⊢ Tendsto (fun n => ∫ (a : Space), (μ n).real {x | x - a ∈ square n} * w a / ↑n ^ 2) atTop (𝓝 (∫ (z : Space), w z))
  refine tendsto_integral_of_dominated_convergence _ (fun n => ?_) hw.norm (fun n => .of_forall fun z => ?_)
    (.of_forall fun z => ?_)
  --> n : ℕ  ⊢ AEStronglyMeasurable (fun a => (μ n).real {x | x - a ∈ square n} * w a / ↑n ^ 2) volume
  · simp only [← h0]; /-> ⊢ AEStronglyMeasurable (fun a => (∫ (x : Space), {q | q.1 - q.2 ∈ square n}.indicator (fun q => w q.2) (x, a) ∂μ n) / ↑n ^ 2) volume -/ exact ((hI n).integral_prod_right.div_const _).1
  --> n : ℕ;  z : Space  ⊢ ‖(μ n).real {x | x - z ∈ square n} * w z / ↑n ^ 2‖ ≤ ‖w z‖
  · rw [mul_div_right_comm, norm_mul, Real.norm_of_nonneg (by positivity)]
    --> ⊢ (μ n).real {x | x - z ∈ square n} / ↑n ^ 2 * ‖w z‖ ≤ ‖w z‖
    exact mul_le_of_le_one_left (norm_nonneg _) (div_le_one_of_le₀ (hle _ _) (by positivity))
  --> z : Space  ⊢ Tendsto (fun n => (μ n).real {x | x - z ∈ square n} * w z / ↑n ^ 2) atTop (𝓝 (w z))
  · obtain ⟨L, hL⟩ := exists_nat_ge ‖z‖
    --> L : ℕ;  hL : ‖z‖ ≤ ↑L
    have := (ratio_tendsto (fun n => (μ n).real {x | x - z ∈ square n}) (2 * L) (fun n => hle _ _)
      fun k => (h.2 L k).trans (measureReal_mono fun x hx i => by
        --> k : ℕ;  x : Space;  hx : x ∈ box (↑L) (↑L + ↑k);  i : Fin 2  ⊢ (x - z).ofLp i ∈ Icc 0 ↑(k + 2 * L)
        have h1 := hx i
        --> h1 : x.ofLp i ∈ Icc (↑L) (↑L + ↑k)
        have h2 := abs_le.1 ((PiLp.norm_apply_le z i).trans hL)
        --> h2 : -↑L ≤ z.ofLp i ∧ z.ofLp i ≤ ↑L
        simp at h1 ⊢; constructor <;> linarith [h1.1, h1.2, h2.1, h2.2])).mul_const (w z)
    --> this : Tendsto (fun x => (μ x).real {x_1 | x_1 - z ∈ square x} / ↑x ^ 2 * w z) atTop (𝓝 (1 * w z))
    simpa only [one_mul, mul_div_right_comm] using this

lemma fills_sqm : Fills sqm := by
  constructor
  --> ⊢ ∀ (n : ℕ), (sqm n).real univ = ↑n ^ 2
  · intro n; /-> n : ℕ -/ simp [sqm, Measure.real, square_eq, box_vol]
  --> ⊢ ∀ (L k : ℕ), ↑k ^ 2 ≤ (sqm (k + 2 * L)).real (box (↑L) (↑L + ↑k))
  · intro L k
    --> L k : ℕ
    have : box L (L + k) ⊆ square (k + 2 * L) := fun x hx i => by
      --> x : Space;  hx : x ∈ box (↑L) (↑L + ↑k);  i : Fin 2  ⊢ x.ofLp i ∈ Icc 0 ↑(k + 2 * L)
      have h1 := hx i
      --> h1 : x.ofLp i ∈ Icc (↑L) (↑L + ↑k)
      have : (0 : ℝ) ≤ L := by positivity
      simp at h1 ⊢; /-> h1 : ↑L ≤ x.ofLp i ∧ x.ofLp i ≤ ↑L + ↑k  ⊢ 0 ≤ x.ofLp i ∧ x.ofLp i ≤ ↑k + 2 * ↑L -/ constructor <;> linarith [h1.1, h1.2]
    simp [sqm, Measure.real, Measure.restrict_apply (box_meas _ _), inter_eq_left.2 this, box_vol]

/-- The value of the linear programming bound. -/
def value (p m : Space → ℝ) : ℝ := -((∫ z, WW p m z) + ((∫ k, p k) + ∫ k, m k) / 2) / 2

lemma ae_ne_zero : ∀ᵐ x : Space, x ≠ 0 := by simp [ae_iff]

theorem lower_bound {p m : Space → ℝ} (hp : Integrable p) (hm : Integrable m) (hw : Integrable (WW p m))
    (pos : ∀ x, x ≠ 0 → 0 ≤ W0 p m x ∧ 0 ≤ W1 p m x ∧ 0 ≤ p x ∧ 0 ≤ m x) {b : ℝ} (hb : b < value p m) :
    Claim b := by
  have c1 : Continuous (W1 p m) := across_continuous.sub (FT_continuous ((hp.sub hm).div_const 2))
  have p1 : ∀ x, 0 ≤ W1 p m x := fun x =>
    (isClosed_le continuous_const c1).closure_subset_iff.2 (fun x hx => (pos x hx).2.1)
      (dense_compl_singleton (0 : Space) x)
  have h1 : ∀ n r, ∫ s, WW p m (r - s) ∂sqm n ≤ ∫ z, WW p m z := by
    intro n r
    --> n : ℕ;  r : Space
    rw [← integral_sub_left_eq_self (WW p m) volume r]
    --> ⊢ ∫ (s : Space), WW p m (r - s) ∂sqm n ≤ ∫ (x : Space), WW p m (r - x)
    refine setIntegral_le_integral (hw.comp_sub_left r) ?_
    --> ⊢ 0 ≤ᵐ[volume] fun s => WW p m (r - s)
    filter_upwards [(by simp [ae_iff] : ∀ᵐ x : Space, x ≠ r)] with s hs
    --> s : Space;  hs : s ≠ r  ⊢ 0 s ≤ WW p m (r - s)
    exact add_nonneg (pos _ (sub_ne_zero.2 hs.symm)).1 (p1 _)
  filter_upwards [(pairing_tendsto hw fills_sqm).eventually_const_lt
    (show (∫ z, WW p m z) - 2 * (value p m - b) < _ by linarith), eventually_gt_atTop 0] with n hn n0 x y hx hy
  --> n : ℕ
  --> hn : (∫ (z : Space), WW p m z) - 2 * (value p m - b) < pairing (WW p m) (sqm n) (sqm n) / ↑n ^ 2
  --> n0 : 0 < n;  x y : Fin (n ^ 2) → Space;  hx : Function.Injective x;  hy : Function.Injective y
  --> ⊢ 2 * ↑n ^ 2 * b ≤ coulomb n x y
  rw [split hp hm hw]
  --> ⊢ 2 * ↑n ^ 2 * b ≤ ∑ i, ∑ j < i, (W0 p m (x i - x j) + W0 p m (y i - y j)) + ∑ i, ∑ j, W1 p m (x i - y j) - pairing (WW p m) (pts x) (sqm n) - pairing (WW p m) (pts y) (sqm n) + pairing (WW p m) (sqm n) (sqm n) - ↑(n ^ 2) * (((∫ (k : Space), p k) + ∫ (k : Space), m k) / 2) + (∫ (k : Space), p k * ‖mhat (pts x) k + mhat (pts y) k - 2 * mhat (sqm n) k‖ ^ 2 + m k * ‖mhat (pts x) k - mhat (pts y) k‖ ^ 2) / 4
  rw [lt_div_iff₀ (by positivity)] at hn
  --> hn : ((∫ (z : Space), WW p m z) - 2 * (value p m - b)) * ↑n ^ 2 < pairing (WW p m) (sqm n) (sqm n)
  have h2 : ∀ x : Fin (n ^ 2) → Space, pairing (WW p m) (pts x) (sqm n) ≤ n ^ 2 * ∫ z, WW p m z := by
    intro x; rw [pairing, integral_pts]
    --> hx : Function.Injective x✝
    --> ⊢ ∑ i, ∫ (y : Space), WW p m (x i - y) ∂sqm n ≤ ↑n ^ 2 * ∫ (z : Space), WW p m z
    simpa using Finset.sum_le_sum (s := Finset.univ) fun i _ => h1 n (x i)
  have h3 : 0 ≤ ∑ i, ∑ j ∈ Finset.Iio i, (W0 p m (x i - x j) + W0 p m (y i - y j)) :=
    Finset.sum_nonneg fun i _ => Finset.sum_nonneg fun j hj =>
      add_nonneg (pos _ (sub_ne_zero.2 (hx.ne (Finset.mem_Iio.1 hj).ne'))).1
        (pos _ (sub_ne_zero.2 (hy.ne (Finset.mem_Iio.1 hj).ne'))).1
  have h4 : 0 ≤ ∑ i, ∑ j, W1 p m (x i - y j) :=
    Finset.sum_nonneg fun i _ => Finset.sum_nonneg fun j _ => p1 _
  have h5 : 0 ≤ ∫ k, p k * ‖mhat (pts x) k + mhat (pts y) k - 2 * mhat (sqm n) k‖ ^ 2 +
        m k * ‖mhat (pts x) k - mhat (pts y) k‖ ^ 2 := integral_nonneg_of_ae (by
    --> ⊢ 0 ≤ᵐ[volume] fun k => …
    filter_upwards [ae_ne_zero] with k hk
    --> k : Space;  hk : k ≠ 0
    --> ⊢ 0 k ≤ p k * ‖mhat (pts x) k + mhat (pts y) k - 2 * mhat (sqm n) k‖ ^ 2 + m k * ‖mhat (pts x) k - mhat (pts y) k‖ ^ 2
    obtain ⟨-, -, h, h'⟩ := pos k hk
    --> h : 0 ≤ p k;  h' : 0 ≤ m k
    simp only [Pi.zero_apply]; /-> ⊢ 0 ≤ p k * ‖mhat (pts x) k + mhat (pts y) k - 2 * mhat (sqm n) k‖ ^ 2 + m k * ‖mhat (pts x) k - mhat (pts y) k‖ ^ 2 -/ positivity)
  unfold value at hn
  --> hn : ((∫ (z : Space), WW p m z) - 2 * (-((∫ (z : Space), WW p m z) + ((∫ (k : Space), p k) + ∫ (k : Space), m k) / 2) / 2 - b)) * ↑n ^ 2 < pairing (WW p m) (sqm n) (sqm n)
  push_cast
  --> ⊢ 2 * ↑n ^ 2 * b ≤ … - ↑n ^ 2 * … + …
  linarith [h2 x, h2 y]

end Bilayer
end

/-! ## The energy of the staggered square lattices in the limit -/
noncomputable section
namespace Bilayer
open Real Filter Topology Set MeasureTheory
open scoped ComplexConjugate

def Dn (n : ℕ) (t : ℝ) : ℂ := ∑ j ∈ Finset.range n, ee (t * j)
def Fj (n : ℕ) (t : ℝ) : ℝ := ‖Dn n t‖ ^ 2 / n
lemma Fj_nonneg (n t) : 0 ≤ Fj n t := by unfold Fj; /-> ⊢ 0 ≤ ‖Dn n t‖ ^ 2 / ↑n -/ positivity
@[fun_prop] lemma Fj_cont (n) : Continuous (Fj n) := by unfold Fj Dn; /-> ⊢ Continuous fun t => ‖∑ j ∈ Finset.range n, ee (t * ↑j)‖ ^ 2 / ↑n -/ fun_prop
lemma Fj_per (n t) (m : ℤ) : Fj n (t + m) = Fj n t := by
  unfold Fj Dn; congr 4; ext j
  --> j : ℕ  ⊢ ee ((t + ↑m) * ↑j) = ee (t * ↑j)
  rw [add_mul, ee_add, show (m : ℝ) * j = ((m * j : ℤ) : ℝ) by simp, ee_int, mul_one]
lemma Fj_le (n t) : Fj n t ≤ n ^ 2 / n := by
  unfold Fj Dn; gcongr; /-> ⊢ ‖∑ j ∈ Finset.range n, ee (t * ↑j)‖ ≤ ↑n -/ exact (norm_sum_le _ _).trans (by simp)

lemma int_ee (m : ℤ) (a : ℝ) : ∫ t in a..a + 1, ee (m * t) = if m = 0 then 1 else 0 := by
  split_ifs with h
  --> h : m = 0  ⊢ ∫ (t : ℝ) in a..a + 1, ee (↑m * t) = 1
  · simp [h]
  --> h : ¬m = 0  ⊢ ∫ (t : ℝ) in a..a + 1, ee (↑m * t) = 0
  have h1 : ∀ t : ℝ, ee (m * t) = Complex.exp (2 * π * Complex.I * m * t) := by
    intro t; unfold ee; congr 1; push_cast; /-> t : ℝ  ⊢ 2 * ↑π * (↑m * ↑t) * Complex.I = 2 * ↑π * Complex.I * ↑m * ↑t -/ ring
  simp only [h1]
  --> ⊢ ∫ (t : ℝ) in a..a + 1, Complex.exp (2 * ↑π * Complex.I * ↑m * ↑t) = 0
  rw [integral_exp_mul_complex (by simp [h, pi_ne_zero]), ← h1, ← h1, mul_add, ee_add, mul_one, ee_int]; /-> ⊢ (ee (↑m * a) * 1 - ee (↑m * a)) / (2 * ↑π * Complex.I * ↑m) = 0 -/ simp

def cell1 : Set ℝ := Ico (-(1 / 2)) (-(1 / 2) + 1)
lemma Fj_int {n : ℕ} (hn : 0 < n) : ∫ t in cell1, Fj n t = 1 := by
  unfold cell1 Fj
  --> ⊢ ∫ (t : ℝ) in Ico (-(1 / 2)) (-(1 / 2) + 1), ‖Dn n t‖ ^ 2 / ↑n = 1
  rw [integral_Ico_eq_integral_Ioc, ← intervalIntegral.integral_of_le (by norm_num),
    intervalIntegral.integral_div, div_eq_one_iff_eq (by positivity)]
  --> ⊢ ∫ (x : ℝ) in -(1 / 2)..-(1 / 2) + 1, ‖Dn n x‖ ^ 2 = ↑n
  apply Complex.ofReal_injective
  --> ⊢ ↑(∫ (x : ℝ) in -(1 / 2)..-(1 / 2) + 1, ‖Dn n x‖ ^ 2) = ↑↑n
  rw [← intervalIntegral.integral_ofReal]
  --> ⊢ ∫ (x : ℝ) in -(1 / 2)..-(1 / 2) + 1, ↑(‖Dn n x‖ ^ 2) = ↑↑n
  have : ∀ t, ((‖Dn n t‖ ^ 2 : ℝ) : ℂ) = ∑ p ∈ Finset.range n ×ˢ Finset.range n, ee (((p.1 : ℤ) - p.2 : ℤ) * t) := by
    intro t
    --> t : ℝ
    rw [Complex.sq_norm, ← Complex.mul_conj, Dn, map_sum, Finset.sum_mul_sum, Finset.sum_product]
    --> ⊢ ∑ i ∈ Finset.range n, ∑ j ∈ Finset.range n, ee (t * ↑i) * (starRingEnd ℂ) (ee (t * ↑j)) = ∑ x ∈ Finset.range n, ∑ y ∈ Finset.range n, ee (↑(↑(x, y).1 - ↑(x, y).2) * t)
    congr 1; ext i; congr 1; ext j; rw [← ee_neg, ← ee_add]; congr 1; push_cast; /-> i j : ℕ  ⊢ t * ↑i + -(t * ↑j) = (↑i - ↑j) * t -/ ring
  simp only [this]
  --> ⊢ ∫ (x : ℝ) in -(1 / 2)..-(1 / 2) + 1, ∑ p ∈ Finset.range n ×ˢ Finset.range n, ee (↑(↑p.1 - ↑p.2) * x) = ↑↑n
  rw [intervalIntegral.integral_finset_sum fun p _ => Continuous.intervalIntegrable (by fun_prop) _ _]
  --> ⊢ ∑ i ∈ Finset.range n ×ˢ Finset.range n, ∫ (x : ℝ) in -(1 / 2)..-(1 / 2) + 1, ee (↑(↑i.1 - ↑i.2) * x) = ↑↑n
  simp only [int_ee, Finset.sum_product, sub_eq_zero, Nat.cast_inj]
  --> ⊢ (∑ x ∈ Finset.range n, ∑ x_1 ∈ Finset.range n, if x = x_1 then 1 else 0) = ↑↑n
  rw [Finset.sum_congr rfl (g := fun _ => 1) fun i hi => by simp only [Finset.sum_ite_eq, hi, if_true]]
  --> ⊢ ∑ x ∈ Finset.range n, 1 = ↑↑n
  simp

lemma Fj_decay (n : ℕ) {t : ℝ} (ht : t ∈ cell1) : t ^ 2 * Fj n t ≤ 1 / n := by
  have h1 : Dn n t * (ee t - 1) = ee (t * n) - 1 := by
    induction n with
    --> ⊢ Dn 0 t * (ee t - 1) = ee (t * ↑0) - 1
    | zero => simp [Dn]
    | succ n ih =>
      --> ih : Dn n t * (ee t - 1) = ee (t * ↑n) - 1  ⊢ Dn (n + 1) t * (ee t - 1) = ee (t * ↑(n + 1)) - 1
      rw [Dn, Finset.sum_range_succ, add_mul, ← Dn, ih]; push_cast; rw [mul_add, ee_add, mul_one]; /-> ⊢ ee (t * ↑n) - 1 + ee (t * ↑n) * (ee t - 1) = ee (t * ↑n) * ee t - 1 -/ ring
  have h2 : ‖Dn n t‖ * ‖ee t - 1‖ ≤ 2 := by
    rw [← norm_mul, h1]; /-> ⊢ ‖ee (t * ↑n) - 1‖ ≤ 2 -/ exact (norm_sub_le _ _).trans (by norm_num)
  have h3 : ‖ee t - 1‖ = 2 * |sin (π * t)| := by
    rw [ee, mul_comm _ Complex.I, Complex.norm_exp_I_mul_ofReal_sub_one, show 2 * π * t / 2 = π * t by ring]; /-> ⊢ ‖2 * sin (π * t)‖ = 2 * |sin (π * t)| -/ simp
  have h0 : |t| ≤ 1 / 2 := abs_le.2 ⟨ht.1, by linarith [ht.2]⟩
  have h4 := Real.mul_abs_le_abs_sin (x := π * t) (by rw [abs_mul, abs_of_pos pi_pos]; /-> ⊢ π * |t| ≤ π / 2 -/ nlinarith [pi_pos])
  --> h4 : 2 / π * |π * t| ≤ |sin (π * t)|
  rw [abs_mul, abs_of_pos pi_pos, ← mul_assoc, div_mul_cancel₀ _ pi_ne_zero] at h4
  --> h4 : 2 * |t| ≤ |sin (π * t)|
  have h5 : |t| * ‖Dn n t‖ ≤ 1 := by rw [h3] at h2; /-> h2 : ‖Dn n t‖ * (2 * |sin (π * t)|) ≤ 2 -/ nlinarith [norm_nonneg (Dn n t)]
  rw [Fj, ← mul_div_assoc, ← sq_abs, ← mul_pow]; gcongr
  --> ⊢ (|t| * ‖Dn n t‖) ^ 2 ≤ 1
  exact pow_le_one₀ (by positivity) h5

def FF (n : ℕ) (p : ℝ × ℝ) : ℝ := Fj n p.1 * Fj n p.2
def cell : Set (ℝ × ℝ) := cell1 ×ˢ cell1
lemma cell_meas : MeasurableSet cell := measurableSet_Ico.prod measurableSet_Ico
lemma FF_nonneg (n p) : 0 ≤ FF n p := mul_nonneg (Fj_nonneg _ _) (Fj_nonneg _ _)
@[fun_prop] lemma FF_cont (n) : Continuous (FF n) := by unfold FF; /-> ⊢ Continuous fun p => Fj n p.1 * Fj n p.2 -/ fun_prop
lemma cell_int {f : ℝ × ℝ → ℝ} (h : Continuous f) : IntegrableOn f cell :=
  (h.continuousOn.integrableOn_compact (isCompact_Icc.prod isCompact_Icc)).mono_set
    (prod_mono Ico_subset_Icc_self Ico_subset_Icc_self)
lemma cell_mul (f g : ℝ → ℝ) : ∫ p in cell, f p.1 * g p.2 = (∫ t in cell1, f t) * ∫ t in cell1, g t :=
  setIntegral_prod_mul f g _ _
lemma FF_int {n : ℕ} (hn : 0 < n) : ∫ p in cell, FF n p = 1 := by
  unfold FF; /-> ⊢ ∫ (p : ℝ × ℝ) in cell, Fj n p.1 * Fj n p.2 = 1 -/ rw [cell_mul, Fj_int hn, mul_one]

lemma fejer_local {h : ℝ × ℝ → ℝ} (hm : Measurable h) {B : ℝ} (hB : ∀ p ∈ cell, |h p| ≤ B)
    (hc : ContinuousAt h 0) : Tendsto (fun n => ∫ p in cell, h p * FF n p) atTop (𝓝 (h 0)) := by
  have B0 := hB 0 (by norm_num [cell, cell1])
  --> B0 : |h 0| ≤ B
  have B1 : 0 ≤ B := (abs_nonneg _).trans B0
  rw [Metric.tendsto_nhds]
  --> ⊢ ∀ ε > 0, ∀ᶠ (x : ℕ) in atTop, dist (∫ (p : ℝ × ℝ) in cell, h p * FF x p) (h 0) < ε
  intro ε hε
  --> ε : ℝ;  hε : ε > 0
  obtain ⟨δ, hδ, H⟩ := Metric.continuousAt_iff.1 hc (ε / 2) (by positivity)
  --> δ : ℝ;  hδ : δ > 0;  H : ∀ ⦃x : ℝ × ℝ⦄, dist x 0 < δ → dist (h x) (h 0) < ε / 2
  obtain ⟨K, K0, hK⟩ : ∃ K : ℝ, 0 ≤ K ∧ K * δ ^ 2 = 2 * B := ⟨2 * B / δ ^ 2, by positivity, by field_simp⟩
  have h1 : ∀ p ∈ cell, |h p - h 0| ≤ ε / 2 + K * (p.1 ^ 2 + p.2 ^ 2) := by
    intro p hp
    --> p : ℝ × ℝ;  hp : p ∈ cell
    by_cases hd : dist p 0 < δ
    --> hd : dist p 0 < δ
    · exact le_add_of_le_of_nonneg (H hd).le (by positivity)
    --> hd : ¬dist p 0 < δ
    have : δ ^ 2 ≤ p.1 ^ 2 + p.2 ^ 2 := by
      rw [not_lt, dist_zero_right, Prod.norm_def, le_max_iff] at hd
      --> hd : δ ≤ ‖p.1‖ ∨ δ ≤ ‖p.2‖
      simp only [Real.norm_eq_abs] at hd
      --> hd : δ ≤ |p.1| ∨ δ ≤ |p.2|
      rw [← sq_abs p.1, ← sq_abs p.2]
      --> ⊢ δ ^ 2 ≤ |p.1| ^ 2 + |p.2| ^ 2
      rcases hd with h | h <;> nlinarith [sq_nonneg |p.1|, sq_nonneg |p.2|]
    nlinarith [abs_sub (h p) (h 0), hB p hp]
  filter_upwards [eventually_gt_atTop 0, (tendsto_const_div_atTop_nhds_zero_nat K).eventually_lt_const
    (show 0 < ε / 4 by positivity)] with n hn hK'
  --> n : ℕ;  hn : 0 < n;  hK' : K / ↑n < ε / 4  ⊢ dist (∫ (p : ℝ × ℝ) in cell, h p * FF n p) (h 0) < ε
  have h2 : (∫ p in cell, h p * FF n p) - h 0 = ∫ p in cell, (h p - h 0) * FF n p := by
    simp only [sub_mul]
    --> ⊢ (∫ (p : ℝ × ℝ) in cell, h p * FF n p) - h 0 = ∫ (p : ℝ × ℝ) in cell, h p * FF n p - h 0 * FF n p
    rw [integral_sub _ (cell_int (by fun_prop)), integral_const_mul, FF_int hn, mul_one]
    --> ⊢ Integrable (fun p => h p * FF n p) (volume.restrict cell)
    exact (cell_int (FF_cont n)).bdd_mul hm.aestronglyMeasurable (ae_restrict_of_forall_mem cell_meas hB)
  rw [dist_eq_norm, h2]
  --> ⊢ ‖∫ (p : ℝ × ℝ) in cell, (h p - h 0) * FF n p‖ < ε
  refine (norm_integral_le_of_norm_le (g := fun p => ε / 2 * FF n p + (Fj n p.1 * (K / n) + K / n * Fj n p.2))
    (cell_int (by fun_prop)) (ae_restrict_of_forall_mem cell_meas fun p hp => ?_)).trans_lt ?_
  --> p : ℝ × ℝ;  hp : p ∈ cell
  --> ⊢ ‖(h p - h 0) * FF n p‖ ≤ ε / 2 * FF n p + (Fj n p.1 * (K / ↑n) + K / ↑n * Fj n p.2)
  · rw [norm_mul, Real.norm_of_nonneg (FF_nonneg n p)]
    --> ⊢ ‖h p - h 0‖ * FF n p ≤ ε / 2 * FF n p + (Fj n p.1 * (K / ↑n) + K / ↑n * Fj n p.2)
    refine (mul_le_mul_of_nonneg_right (h1 p hp) (FF_nonneg n p)).trans ?_
    --> ⊢ (ε / 2 + K * (p.1 ^ 2 + p.2 ^ 2)) * FF n p ≤ ε / 2 * FF n p + (Fj n p.1 * (K / ↑n) + K / ↑n * Fj n p.2)
    have a := mul_le_mul_of_nonneg_right (Fj_decay n hp.1) (mul_nonneg K0 (Fj_nonneg n p.2))
    --> a : p.1 ^ 2 * Fj n p.1 * (K * Fj n p.2) ≤ 1 / ↑n * (K * Fj n p.2)
    have b := mul_le_mul_of_nonneg_right (Fj_decay n hp.2) (mul_nonneg K0 (Fj_nonneg n p.1))
    --> b : p.2 ^ 2 * Fj n p.2 * (K * Fj n p.1) ≤ 1 / ↑n * (K * Fj n p.1)
    unfold FF; /-> ⊢ (ε / 2 + K * (p.1 ^ 2 + p.2 ^ 2)) * (Fj n p.1 * Fj n p.2) ≤ ε / 2 * (Fj n p.1 * Fj n p.2) + … -/ linear_combination a + b
  --> ⊢ ∫ (x : ℝ × ℝ) in cell, ε / 2 * FF n x + (Fj n x.1 * (K / ↑n) + K / ↑n * Fj n x.2) < ε
  · rw [integral_add (cell_int (by fun_prop)) (cell_int (by fun_prop)),
      integral_add (cell_int (by fun_prop)) (cell_int (by fun_prop)), integral_const_mul, FF_int hn,
      cell_mul (Fj n) fun _ => K / n, cell_mul (fun _ => K / n) (Fj n), Fj_int hn]
    --> ⊢ ε / 2 * 1 + ((1 * ∫ (t : ℝ) in cell1, K / ↑n) + (∫ (t : ℝ) in cell1, K / ↑n) * 1) < ε
    simp [cell1]; /-> ⊢ ε / 2 + (K / ↑n + K / ↑n) < ε -/ linarith

def zp (g : ℤ × ℤ) : ℝ × ℝ := (g.1, g.2)
@[simp] lemma zp_zero : zp 0 = 0 := by simp [zp]
@[simp] lemma pt_zero : pt 0 = 0 := by ext i; /-> i : Fin 2  ⊢ (pt 0).ofLp i = WithLp.ofLp 0 i -/ fin_cases i <;> rfl
lemma pt_sub (p q) : pt p - pt q = pt (p - q) := by ext i; /-> i : Fin 2  ⊢ (pt p - pt q).ofLp i = (pt (p - q)).ofLp i -/ fin_cases i <;> rfl
lemma pt_sq (p) : ‖pt p‖ ^ 2 = p.1 ^ 2 + p.2 ^ 2 := by simp [EuclideanSpace.norm_sq_eq]
lemma pt_inj : Function.Injective pt := ptE.injective
lemma wave_pt (k p) : wave (pt k) (pt p) = ee (k.1 * p.1) * ee (k.2 * p.2) := by
  rw [← ee_add, wave]; congr 1; simp [PiLp.inner_apply]; /-> ⊢ p.1 * k.1 + p.2 * k.2 = k.1 * p.1 + k.2 * p.2 -/ ring

lemma gauss_summable {a : ℝ} (ha : 0 < a) :
    Summable fun g : ℤ × ℤ => exp (-a * ((g.1 : ℝ) ^ 2 + (g.2 : ℝ) ^ 2)) := by
  have h : Summable fun m : ℤ => exp (-a * (m : ℝ) ^ 2) := by
    have := Real.summable_exp_nat_mul_of_ge (c := -a) (by linarith) (f := fun i : ℕ => (i : ℝ) ^ 2)
      fun i => by norm_cast; /-> i : ℕ  ⊢ i ≤ i ^ 2 -/ nlinarith
    --> this : Summable fun i => rexp (-a * ↑i ^ 2)
    apply Summable.of_nat_of_neg <;> simpa using this
  simpa only [mul_add, exp_add] using h.mul_of_nonneg h (fun _ => (exp_pos _).le) (fun _ => (exp_pos _).le)

lemma fejer {H : ℝ × ℝ → ℝ} (hm : Measurable H) (hi : Integrable H) {C : ℝ} (C0 : 0 ≤ C)
    (hC : ∀ p, |H p| ≤ C * exp (-(p.1 ^ 2 + p.2 ^ 2) / 4)) (hc : ∀ g, ContinuousAt H (zp g)) :
    Tendsto (fun n => ∫ p, H p * FF n p) atTop (𝓝 (∑' g, H (zp g))) := by
  classical
  have h0 : ∀ (g : ℤ × ℤ) (p : ℝ × ℝ), p - zp g ∈ cell ↔ (round p.1, round p.2) = g := by
    intro g p
    --> g : ℤ × ℤ;  p : ℝ × ℝ
    simp only [Prod.ext_iff, round_eq_iff, cell, cell1, mem_prod, mem_Ico, zp, Prod.fst_sub, Prod.snd_sub]
    --> ⊢ (-(1 / 2) ≤ p.1 - ↑g.1 ∧ p.1 - ↑g.1 < -(1 / 2) + 1) ∧ -(1 / 2) ≤ p.2 - ↑g.2 ∧ p.2 - ↑g.2 < -(1 / 2) + 1 ↔ (↑g.1 - 1 / 2 ≤ p.1 ∧ p.1 < ↑g.1 + 1 / 2) ∧ ↑g.2 - 1 / 2 ≤ p.2 ∧ p.2 < ↑g.2 + 1 / 2
    constructor <;> rintro ⟨⟨a, b⟩, c, d⟩ <;> refine ⟨⟨?_, ?_⟩, ?_, ?_⟩ <;> linarith
  have h1 : ∀ n, ∫ p, H p * FF n p = ∑' g, ∫ p in cell, H (p + zp g) * FF n p := by
    intro n
    --> n : ℕ
    have hU : (⋃ g, {p | p - zp g ∈ cell}) = univ := by ext p; simp only [h0]; /-> p : ℝ × ℝ  ⊢ p ∈ ⋃ g, {p | (round p.1, round p.2) = g} ↔ p ∈ univ -/ simp
    have hI : Integrable fun p => H p * FF n p := hi.mul_bdd (c := (n ^ 2 / n) * (n ^ 2 / n))
      (FF_cont n).aestronglyMeasurable (.of_forall fun p => by
        --> p : ℝ × ℝ  ⊢ ‖FF n p‖ ≤ ↑n ^ 2 / ↑n * (↑n ^ 2 / ↑n)
        rw [Real.norm_of_nonneg (FF_nonneg _ _)]
        --> ⊢ FF n p ≤ ↑n ^ 2 / ↑n * (↑n ^ 2 / ↑n)
        exact mul_le_mul (Fj_le _ _) (Fj_le _ _) (Fj_nonneg _ _) (by positivity))
    rw [← setIntegral_univ, ← hU, integral_iUnion (s := fun g => {p | p - zp g ∈ cell})
      (fun g => cell_meas.preimage (by fun_prop)) _ hI.integrableOn]
    --> ⊢ ∑' (n_1 : ℤ × ℤ), ∫ (x : ℝ × ℝ) in {p | p - zp n_1 ∈ cell}, H x * FF n x = …
    · congr 1; ext g
      --> g : ℤ × ℤ
      --> ⊢ ∫ (x : ℝ × ℝ) in {p | p - zp g ∈ cell}, H x * FF n x = ∫ (p : ℝ × ℝ) in cell, H (p + zp g) * FF n p
      rw [← integral_indicator (s := {p | p - zp g ∈ cell}) (cell_meas.preimage (by fun_prop)),
        ← integral_indicator cell_meas, Measure.volume_eq_prod, ← integral_add_right_eq_self _ (zp g)]
      --> ⊢ ∫ (x : ℝ × ℝ), {p | p - zp g ∈ cell}.indicator (fun x => H x * FF n x) (x + zp g) ∂volume.prod volume = ∫ (x : ℝ × ℝ), cell.indicator (fun p => H (p + zp g) * FF n p) x ∂volume.prod volume
      congr 1; ext p; rw [indicator_apply, indicator_apply]; /-> p : ℝ × ℝ  ⊢ (if p + zp g ∈ {p | p - zp g ∈ cell} then H (p + zp g) * FF n (p + zp g) else 0) = if p ∈ cell then H (p + zp g) * FF n p else 0 -/ exact if_congr (by simp) (by simp [FF, zp, Fj_per]) rfl
    --> ⊢ Pairwise (Function.onFun Disjoint fun g => {p | p - zp g ∈ cell})
    · intro g g' h; refine Set.disjoint_left.2 fun p a b => h ?_
      --> g g' : ℤ × ℤ;  h : g ≠ g';  p : ℝ × ℝ;  a : p ∈ (fun g => {p | p - zp g ∈ cell}) g
      --> b : p ∈ (fun g => {p | p - zp g ∈ cell}) g'  ⊢ g = g'
      exact ((h0 _ _).1 a).symm.trans ((h0 _ _).1 b)
  have h2 : ∀ g, ∀ p ∈ cell, |H (p + zp g)| ≤ C * (exp 1 * exp (-(1 / 8) * ((g.1 : ℝ) ^ 2 + (g.2 : ℝ) ^ 2))) := by
    rintro g p ⟨⟨a, b⟩, c, d⟩
    --> g : ℤ × ℤ;  p : ℝ × ℝ;  a : -(1 / 2) ≤ p.1;  b : p.1 < -(1 / 2) + 1;  c : -(1 / 2) ≤ p.2
    --> d : p.2 < -(1 / 2) + 1
    refine (hC _).trans ?_
    --> ⊢ C * rexp (-((p + zp g).1 ^ 2 + (p + zp g).2 ^ 2) / 4) ≤ C * (rexp 1 * rexp (-(1 / 8) * (↑g.1 ^ 2 + ↑g.2 ^ 2)))
    rw [← exp_add]; gcongr; simp only [zp, Prod.fst_add, Prod.snd_add]
    --> ⊢ -((p.1 + ↑g.1) ^ 2 + (p.2 + ↑g.2) ^ 2) / 4 ≤ 1 + -(1 / 8) * (↑g.1 ^ 2 + ↑g.2 ^ 2)
    nlinarith [sq_nonneg (2 * p.1 + g.1), sq_nonneg (2 * p.2 + g.2)]
  simp only [h1]
  --> ⊢ Tendsto (fun n => ∑' (g : ℤ × ℤ), ∫ (p : ℝ × ℝ) in cell, H (p + zp g) * FF n p) atTop (𝓝 (∑' (g : ℤ × ℤ), H (zp g)))
  refine tendsto_tsum_of_dominated_convergence
    (((gauss_summable (a := 1 / 8) (by norm_num)).mul_left (exp 1)).mul_left C) (fun g => ?_) ?_
  --> g : ℤ × ℤ  ⊢ Tendsto (fun x => ∫ (p : ℝ × ℝ) in cell, H (p + zp g) * FF x p) atTop (𝓝 (H (zp g)))
  · simpa using fejer_local (h := fun p => H (p + zp g)) (by fun_prop) (h2 g)
      ((hc g).comp_of_eq (by fun_prop) (by simp))
  --> ⊢ ∀ᶠ (n : ℕ) in atTop, ∀ (k : ℤ × ℤ), ‖∫ (p : ℝ × ℝ) in cell, H (p + zp k) * FF n p‖ ≤ C * (rexp 1 * rexp (-(1 / 8) * (↑k.1 ^ 2 + ↑k.2 ^ 2)))
  · filter_upwards [eventually_gt_atTop 0] with n hn g
    --> n : ℕ;  hn : 0 < n;  g : ℤ × ℤ
    --> ⊢ ‖∫ (p : ℝ × ℝ) in cell, H (p + zp g) * FF n p‖ ≤ C * (rexp 1 * rexp (-(1 / 8) * (↑g.1 ^ 2 + ↑g.2 ^ 2)))
    refine (norm_integral_le_of_norm_le ((cell_int (FF_cont n)).const_mul _) (ae_restrict_of_forall_mem cell_meas
      fun p hp => ?_)).trans (by rw [integral_const_mul, FF_int hn, mul_one])
    --> p : ℝ × ℝ;  hp : p ∈ cell
    --> ⊢ ‖H (p + zp g) * FF n p‖ ≤ C * (rexp 1 * rexp (-(1 / 8) * (↑g.1 ^ 2 + ↑g.2 ^ 2))) * FF n p
    rw [norm_mul, Real.norm_of_nonneg (FF_nonneg n p)]
    --> ⊢ ‖H (p + zp g)‖ * FF n p ≤ C * (rexp 1 * rexp (-(1 / 8) * (↑g.1 ^ 2 + ↑g.2 ^ 2))) * FF n p
    exact mul_le_mul_of_nonneg_right (h2 g p hp) (FF_nonneg n p)

/-- Continuous off the origin, with at most a Coulomb singularity there, and Gaussian decay. -/
def Tame (f : Space → ℝ) : Prop :=
  ContinuousOn f {0}ᶜ ∧ ∃ C, 0 ≤ C ∧ ∀ x, x ≠ 0 → |f x| ≤ C * (exp (-‖x‖ ^ 2 / 4) / ‖x‖)

lemma Tame.meas {f} (h : Tame f) : Measurable f := measurable_of_continuousOn_compl_singleton 0 h.1
lemma Tame.congr {f g} (h : Tame f) (e : ∀ x, x ≠ 0 → g x = f x) : Tame g := by
  obtain ⟨h1, C, C0, h2⟩ := h
  --> h1 : ContinuousOn f {0}ᶜ;  C : ℝ;  C0 : 0 ≤ C
  --> h2 : ∀ (x : Space), x ≠ 0 → |f x| ≤ C * (rexp (-‖x‖ ^ 2 / 4) / ‖x‖)
  exact ⟨h1.congr fun x hx => e x hx, C, C0, fun x hx => e x hx ▸ h2 x hx⟩
lemma Tame.int {f} (h : Tame f) : Integrable f := by
  obtain ⟨C, C0, h2⟩ := h.2
  --> C : ℝ;  C0 : 0 ≤ C;  h2 : ∀ (x : Space), x ≠ 0 → |f x| ≤ C * (rexp (-‖x‖ ^ 2 / 4) / ‖x‖)
  have : Integrable fun x : Space => exp (-‖x‖ ^ 2 / 4) / ‖x‖ := by
    rw [integrable_fun_norm_addHaar volume (f := fun r => exp (-r ^ 2 / 4) / r)]
    --> ⊢ IntegrableOn (fun y => y ^ (Module.finrank ℝ Space - 1) • (rexp (-y ^ 2 / 4) / y)) (Ioi 0) volume
    refine (integrable_exp_neg_mul_sq (b := 1 / 4) (by norm_num)).integrableOn.congr_fun (fun r hr => ?_) measurableSet_Ioi
    --> r : ℝ;  hr : r ∈ Ioi 0
    --> ⊢ (fun x => rexp (-(1 / 4) * x ^ 2)) r = r ^ (Module.finrank ℝ Space - 1) • (rexp (-r ^ 2 / 4) / r)
    have : 0 < r := hr
    simp; /-> ⊢ rexp (-(4⁻¹ * r ^ 2)) = r * (rexp (-r ^ 2 / 4) / r) -/ field_simp
  refine (this.const_mul C).mono' h.meas.aestronglyMeasurable ?_
  --> ⊢ ∀ᵐ (a : Space), ‖f a‖ ≤ C * (rexp (-‖a‖ ^ 2 / 4) / ‖a‖)
  filter_upwards [ae_ne_zero] with x hx using h2 x hx

lemma zp_sq {g : ℤ × ℤ} (h : g ≠ 0) : 1 ≤ ‖pt (zp g)‖ ^ 2 := by
  rw [pt_sq, zp]; dsimp only; norm_cast
  --> ⊢ 1 ≤ g.1 ^ 2 + g.2 ^ 2
  have : g.1 ≠ 0 ∨ g.2 ≠ 0 := by contrapose! h; /-> h : g.1 = 0 ∧ g.2 = 0  ⊢ g = 0 -/ exact Prod.ext h.1 h.2
  have : 0 < g.1 ^ 2 + g.2 ^ 2 := by rcases this with h | h <;> positivity
  omega
lemma zp_ne {g : ℤ × ℤ} (h : g ≠ 0) : pt (zp g) ≠ 0 := fun e => by have := zp_sq h; /-> this : 1 ≤ ‖pt (zp g)‖ ^ 2  ⊢ False -/ norm_num [e] at this
def half : ℝ × ℝ := (1 / 2, 1 / 2)
lemma half_sq (g : ℤ × ℤ) : 1 / 2 ≤ ‖pt (zp g - half)‖ ^ 2 := by
  have : ∀ m : ℤ, (m : ℝ) ≤ (m : ℝ) ^ 2 := fun m => by exact_mod_cast Int.le_self_sq m
  rw [pt_sq]; simp only [zp, half, Prod.fst_sub, Prod.snd_sub]; /-> ⊢ 1 / 2 ≤ (↑g.1 - 1 / 2) ^ 2 + (↑g.2 - 1 / 2) ^ 2 -/ nlinarith [this g.1, this g.2]
lemma half_ne (g : ℤ × ℤ) : pt (zp g - half) ≠ 0 := fun e => by have := half_sq g; /-> this : 1 / 2 ≤ ‖pt (zp g - half)‖ ^ 2  ⊢ False -/ norm_num [e] at this

lemma Tame.bound {f} (h : Tame f) : ∃ C, 0 ≤ C ∧ ∀ x, 1 / 2 ≤ ‖x‖ ^ 2 → |f x| ≤ C * exp (-‖x‖ ^ 2 / 4) := by
  obtain ⟨C, C0, h2⟩ := h.2
  --> C : ℝ;  C0 : 0 ≤ C;  h2 : ∀ (x : Space), x ≠ 0 → |f x| ≤ C * (rexp (-‖x‖ ^ 2 / 4) / ‖x‖)
  refine ⟨2 * C, by positivity, fun x hx => ?_⟩
  --> x : Space;  hx : 1 / 2 ≤ ‖x‖ ^ 2  ⊢ |f x| ≤ 2 * C * rexp (-‖x‖ ^ 2 / 4)
  have : 1 / 2 ≤ ‖x‖ := by nlinarith [norm_nonneg x]
  calc _ ≤ _ := h2 x (norm_pos_iff.1 (by linarith))
    _ ≤ C * (exp (-‖x‖ ^ 2 / 4) / (1 / 2)) := by gcongr
    _ = _ := by ring
lemma Tame.sumA {f} (h : Tame f) : Summable fun g => if g = 0 then 0 else f (pt (zp g)) := by
  obtain ⟨C, C0, h2⟩ := h.bound
  --> C : ℝ;  C0 : 0 ≤ C;  h2 : ∀ (x : Space), 1 / 2 ≤ ‖x‖ ^ 2 → |f x| ≤ C * rexp (-‖x‖ ^ 2 / 4)
  refine ((gauss_summable (a := 1 / 4) (by norm_num)).mul_left C).of_norm_bounded fun g => ?_
  --> g : ℤ × ℤ  ⊢ ‖if g = 0 then 0 else f (pt (zp g))‖ ≤ C * rexp (-(1 / 4) * (↑g.1 ^ 2 + ↑g.2 ^ 2))
  split_ifs with hg
  --> hg : g = 0  ⊢ ‖0‖ ≤ C * rexp (-(1 / 4) * (↑g.1 ^ 2 + ↑g.2 ^ 2))
  · rw [norm_zero]; /-> ⊢ 0 ≤ C * rexp (-(1 / 4) * (↑g.1 ^ 2 + ↑g.2 ^ 2)) -/ positivity
  --> hg : ¬g = 0  ⊢ ‖f (pt (zp g))‖ ≤ C * rexp (-(1 / 4) * (↑g.1 ^ 2 + ↑g.2 ^ 2))
  refine (h2 _ (by linarith [zp_sq hg])).trans ?_
  --> ⊢ C * rexp (-‖pt (zp g)‖ ^ 2 / 4) ≤ C * rexp (-(1 / 4) * (↑g.1 ^ 2 + ↑g.2 ^ 2))
  gcongr; rw [pt_sq, zp]; dsimp only; /-> ⊢ -(↑g.1 ^ 2 + ↑g.2 ^ 2) / 4 ≤ -(1 / 4) * (↑g.1 ^ 2 + ↑g.2 ^ 2) -/ linarith
lemma Tame.sumB {f} (h : Tame f) : Summable fun g => f (pt (zp g - half)) := by
  obtain ⟨C, C0, h2⟩ := h.bound
  --> C : ℝ;  C0 : 0 ≤ C;  h2 : ∀ (x : Space), 1 / 2 ≤ ‖x‖ ^ 2 → |f x| ≤ C * rexp (-‖x‖ ^ 2 / 4)
  refine (((gauss_summable (a := 1 / 8) (by norm_num)).mul_left (exp 1)).mul_left C).of_norm_bounded fun g => ?_
  --> g : ℤ × ℤ  ⊢ ‖f (pt (zp g - half))‖ ≤ C * (rexp 1 * rexp (-(1 / 8) * (↑g.1 ^ 2 + ↑g.2 ^ 2)))
  refine (h2 _ (half_sq g)).trans ?_
  --> ⊢ C * rexp (-‖pt (zp g - half)‖ ^ 2 / 4) ≤ C * (rexp 1 * rexp (-(1 / 8) * (↑g.1 ^ 2 + ↑g.2 ^ 2)))
  rw [← exp_add]; gcongr; rw [pt_sq]; simp only [zp, half, Prod.fst_sub, Prod.snd_sub]
  --> ⊢ -((↑g.1 - 1 / 2) ^ 2 + (↑g.2 - 1 / 2) ^ 2) / 4 ≤ 1 + -(1 / 8) * (↑g.1 ^ 2 + ↑g.2 ^ 2)
  nlinarith [sq_nonneg ((g.1 : ℝ) - 1), sq_nonneg ((g.2 : ℝ) - 1)]

/-- Bragg peaks: a tame function against a form factor that vanishes at the origin. -/
lemma bragg {f : Space → ℝ} (hf : Tame f) {c : Space → ℂ} (hc : Continuous c) {A L : ℝ} (L0 : 0 ≤ L)
    (hA : ∀ k, ‖c k‖ ≤ A) (hL : ∀ k, ‖c k‖ ≤ L * ‖k‖) :
    Tendsto (fun n => (∫ k, f k * ‖Dn n (k 0) * Dn n (k 1) * c k‖ ^ 2) / n ^ 2) atTop
      (𝓝 (∑' g, f (pt (zp g)) * ‖c (pt (zp g))‖ ^ 2)) := by
  obtain ⟨C, C0, hC⟩ := hf.2
  --> C : ℝ;  C0 : 0 ≤ C;  hC : ∀ (x : Space), x ≠ 0 → |f x| ≤ C * (rexp (-‖x‖ ^ 2 / 4) / ‖x‖)
  have A0 : 0 ≤ A := (norm_nonneg _).trans (hA 0)
  have c0 : c 0 = 0 := by simpa using hL 0
  have hm := hf.meas
  --> hm : Measurable f
  have key : ∀ k, |f k * ‖c k‖ ^ 2| ≤ C * L * ‖c k‖ * exp (-‖k‖ ^ 2 / 4) := by
    intro k
    --> k : Space
    by_cases hk : k = 0
    --> hk : k = 0
    · simp [hk, c0]
    --> hk : ¬k = 0
    have := norm_pos_iff.2 hk
    --> this : 0 < ‖k‖
    calc _ = |f k| * ‖c k‖ * ‖c k‖ := by simp [abs_mul]; /-> ⊢ |f k| * ‖c k‖ ^ 2 = |f k| * ‖c k‖ * ‖c k‖ -/ ring
      _ ≤ C * (exp (-‖k‖ ^ 2 / 4) / ‖k‖) * (L * ‖k‖) * ‖c k‖ := by gcongr; /-> ⊢ |f k| ≤ C * (rexp (-‖k‖ ^ 2 / 4) / ‖k‖) -/ exacts [hC k hk, hL k]
      _ = _ := by field_simp
  refine (fejer (H := fun p => f (pt p) * ‖c (pt p)‖ ^ 2) (by fun_prop) ?_ (C := C * L * A) (by positivity)
    (fun p => ?_) fun g => ?_).congr fun n => ?_
  --> ⊢ Integrable (fun p => f (pt p) * ‖c (pt p)‖ ^ 2) volume
  · refine (pt_pres.integrable_comp_emb ptE.measurableEmbedding (g := fun k => f k * ‖c k‖ ^ 2)).2 ?_
    --> ⊢ Integrable (fun k => f k * ‖c k‖ ^ 2) volume
    refine hf.int.mul_bdd (c := A ^ 2) (by fun_prop) (.of_forall fun k => ?_)
    --> k : Space  ⊢ ‖‖c k‖ ^ 2‖ ≤ A ^ 2
    rw [norm_pow, norm_norm]; gcongr; /-> ⊢ ‖c k‖ ≤ A -/ exact hA k
  --> p : ℝ × ℝ  ⊢ |f (pt p) * ‖c (pt p)‖ ^ 2| ≤ C * L * A * rexp (-(p.1 ^ 2 + p.2 ^ 2) / 4)
  · refine (key _).trans ?_
    --> ⊢ C * L * ‖c (pt p)‖ * rexp (-‖pt p‖ ^ 2 / 4) ≤ C * L * A * rexp (-(p.1 ^ 2 + p.2 ^ 2) / 4)
    rw [pt_sq]; gcongr; /-> ⊢ ‖c (pt p)‖ ≤ A -/ exact hA _
  --> g : ℤ × ℤ  ⊢ ContinuousAt (fun p => f (pt p) * ‖c (pt p)‖ ^ 2) (zp g)
  · refine ContinuousAt.comp (g := fun k => f k * ‖c k‖ ^ 2) ?_ continuous_pt.continuousAt
    --> ⊢ ContinuousAt (fun k => f k * ‖c k‖ ^ 2) (pt (zp g))
    by_cases hk : pt (zp g) = 0
    --> hk : pt (zp g) = 0
    · rw [hk, ContinuousAt, c0, norm_zero, zero_pow two_ne_zero, mul_zero]
      --> ⊢ Tendsto (fun k => f k * ‖c k‖ ^ 2) (𝓝 0) (𝓝 0)
      exact squeeze_zero_norm key (Continuous.tendsto' (by fun_prop) _ _ (by simp [c0]))
    --> hk : ¬pt (zp g) = 0
    · exact (hf.1.continuousAt (isOpen_compl_singleton.mem_nhds hk)).mul (by fun_prop)
  --> n : ℕ  ⊢ ∫ (p : ℝ × ℝ), f (pt p) * ‖c (pt p)‖ ^ 2 * FF n p = …
  · rw [← integral_div, ← pt_pres.integral_comp']
    --> ⊢ … = ∫ (x : ℝ × ℝ), f (ptE x) * ‖Dn n ((ptE x).ofLp 0) * Dn n ((ptE x).ofLp 1) * c (ptE x)‖ ^ 2 / ↑n ^ 2 ∂volume
    congr 1; ext p; simp only [ptE_eq, FF, Fj, norm_mul, pt0, pt1]; /-> p : ℝ × ℝ  ⊢ f (pt p) * ‖c (pt p)‖ ^ 2 * (‖Dn n p.1‖ ^ 2 / ↑n * (‖Dn n p.2‖ ^ 2 / ↑n)) = f (pt p) * (‖Dn n p.1‖ * ‖Dn n p.2‖ * ‖c (pt p)‖) ^ 2 / ↑n ^ 2 -/ ring

def grid (n : ℕ) : Finset (ℤ × ℤ) := Finset.Ico (0 : ℤ) n ×ˢ Finset.Ico (0 : ℤ) n
lemma grid_card (n : ℕ) : (grid n).card = n ^ 2 := by simp [grid, sq]
def site (n : ℕ) : Fin (n ^ 2) ≃ grid n := ((grid n).equivFinOfCardEq (grid_card n)).symm
def layer (t : ℝ × ℝ) (n : ℕ) (i : Fin (n ^ 2)) : Space := pt (zp (site n i) + t)
lemma sum_layer {E : Type} [AddCommMonoid E] (t n) (f : Space → E) :
    ∑ i, f (layer t n i) = ∑ g ∈ grid n, f (pt (zp g + t)) := by
  rw [← Finset.sum_coe_sort (grid n), ← (site n).sum_comp]; /-> ⊢ ∑ i, f (layer t n i) = ∑ i, f (pt (zp ↑((site n) i) + t)) -/ rfl
lemma layer_inj (t n) : Function.Injective (layer t n) := by
  intro i j h
  --> i j : Fin (n ^ 2);  h : layer t n i = layer t n j  ⊢ i = j
  have := add_right_cancel (pt_inj h)
  --> this : zp ↑((site n) i) = zp ↑((site n) j)
  simp only [zp, Prod.mk.injEq, Int.cast_inj] at this
  --> this : (↑((site n) i)).1 = (↑((site n) j)).1 ∧ (↑((site n) i)).2 = (↑((site n) j)).2
  exact (site n).injective (Subtype.ext (Prod.ext this.1 this.2))

lemma grid_count (L k : ℕ) (P : ℤ × ℤ → Prop) [DecidablePred P]
    (h : ∀ g : ℤ × ℤ, L ≤ g.1 → g.1 + 1 ≤ L + k → L ≤ g.2 → g.2 + 1 ≤ L + k → P g) :
    (k : ℝ) ^ 2 ≤ ((grid (k + 2 * L)).filter P).card := by
  norm_cast
  --> ⊢ k ^ 2 ≤ (Finset.filter P (grid (k + 2 * L))).card
  calc _ = (Finset.Ico (L : ℤ) (L + k) ×ˢ Finset.Ico (L : ℤ) (L + k)).card := by simp [sq]
    _ ≤ _ := Finset.card_le_card fun g hg => by
      --> g : ℤ × ℤ;  hg : g ∈ Finset.Ico (↑L) (↑L + ↑k) ×ˢ Finset.Ico (↑L) (↑L + ↑k)
      --> ⊢ g ∈ Finset.filter P (grid (k + 2 * L))
      simp only [grid, Finset.mem_filter, Finset.mem_product, Finset.mem_Ico] at hg ⊢
      --> hg : (↑L ≤ g.1 ∧ g.1 < ↑L + ↑k) ∧ ↑L ≤ g.2 ∧ g.2 < ↑L + ↑k
      --> ⊢ ((0 ≤ g.1 ∧ g.1 < ↑(k + 2 * L)) ∧ 0 ≤ g.2 ∧ g.2 < ↑(k + 2 * L)) ∧ P g
      exact ⟨by omega, by apply h <;> omega⟩

lemma fills_layer {t : ℝ} (t0 : 0 ≤ t) (t1 : t ≤ 1) : Fills fun n => pts (layer (t, t) n) := by
  classical
  constructor
  --> ⊢ ∀ (n : ℕ), ((fun n => pts (layer (t, t) n)) n).real univ = ↑n ^ 2
  · intro n; simp [pts, Measure.real]
  --> ⊢ ∀ (L k : ℕ), ↑k ^ 2 ≤ ((fun n => pts (layer (t, t) n)) (k + 2 * L)).real (box (↑L) (↑L + ↑k))
  intro L k
  --> L k : ℕ
  rw [← integral_indicator_one (box_meas _ _), integral_pts, sum_layer]
  --> ⊢ ↑k ^ 2 ≤ ∑ g ∈ grid (k + 2 * L), (box (↑L) (↑L + ↑k)).indicator 1 (pt (zp g + (t, t)))
  simp only [indicator, Pi.one_apply, Finset.sum_boole]
  --> ⊢ ↑k ^ 2 ≤ ↑{x ∈ grid (k + 2 * L) | pt (zp x + (t, t)) ∈ box (↑L) (↑L + ↑k)}.card
  refine grid_count L k _ fun g a b c d => ?_
  --> g : ℤ × ℤ;  a : ↑L ≤ g.1;  b : g.1 + 1 ≤ ↑L + ↑k;  c : ↑L ≤ g.2;  d : g.2 + 1 ≤ ↑L + ↑k
  --> ⊢ pt (zp g + (t, t)) ∈ box (↑L) (↑L + ↑k)
  rify at a b c d
  --> a : ↑L ≤ ↑g.1;  b : ↑g.1 + 1 ≤ ↑L + ↑k;  c : ↑L ≤ ↑g.2;  d : ↑g.2 + 1 ≤ ↑L + ↑k
  simp only [box, mem_setOf_eq, Fin.forall_fin_two, pt0, pt1, zp, mem_Icc, Prod.fst_add, Prod.snd_add]
  --> ⊢ (↑L ≤ ↑g.1 + t ∧ ↑g.1 + t ≤ ↑L + ↑k) ∧ ↑L ≤ ↑g.2 + t ∧ ↑g.2 + t ≤ ↑L + ↑k
  refine ⟨⟨?_, ?_⟩, ?_, ?_⟩ <;> linarith

lemma cesaro {f : ℤ × ℤ → ℝ} (hf : Summable f) :
    Tendsto (fun n => (∑ p ∈ grid n, ∑ q ∈ grid n, f (p - q)) / n ^ 2) atTop (𝓝 (∑' g, f g)) := by
  have h1 : ∀ n, ∑ p ∈ grid n, ∑ q ∈ grid n, f (p - q) = ∑' g, ((grid n).filter (· - g ∈ grid n)).card * f g := by
    intro n
    --> n : ℕ
    have : ∀ p, HasSum (fun g => (if p - g ∈ grid n then 1 else 0) * f g) (∑ q ∈ grid n, f (p - q)) := by
      intro p
      --> p : ℤ × ℤ
      rw [← (Equiv.subLeft p).hasSum_iff]
      --> ⊢ HasSum ((fun g => (if p - g ∈ grid n then 1 else 0) * f g) ∘ ⇑(Equiv.subLeft p)) (∑ q ∈ grid n, f (p - q))
      convert hasSum_sum_of_ne_finset_zero (s := grid n) (L := .unconditional _) (f := fun q => if q ∈ grid n then f (p - q) else 0)
        (fun q hq => if_neg hq) using 1
      --> ⊢ … ∘ ⇑(Equiv.subLeft p) = fun q => if q ∈ grid n then f (p - q) else 0
      · ext q; /-> q : ℤ × ℤ  ⊢ (… ∘ ⇑(Equiv.subLeft p)) q = if q ∈ grid n then f (p - q) else 0 -/ simp
      --> ⊢ ∑ q ∈ grid n, f (p - q) = ∑ b ∈ grid n, if b ∈ grid n then f (p - b) else 0
      · simp
    rw [← (hasSum_sum fun p _ => this p).tsum_eq]
    --> ⊢ ∑' (b : ℤ × ℤ), ∑ i ∈ grid n, (if i - b ∈ grid n then 1 else 0) * f b = …
    simp only [← Finset.sum_mul, Finset.sum_boole]
  have hle : ∀ n g, (((grid n).filter (· - g ∈ grid n)).card : ℝ) ≤ n ^ 2 := fun n g => by
    --> n : ℕ;  g : ℤ × ℤ  ⊢ ↑{x ∈ grid n | x - g ∈ grid n}.card ≤ ↑n ^ 2
    exact_mod_cast (Finset.card_filter_le _ _).trans (grid_card n).le
  simp only [h1, ← tsum_div_const]
  --> ⊢ Tendsto (fun n => ∑' (x : ℤ × ℤ), ↑{x_1 ∈ grid n | x_1 - x ∈ grid n}.card * f x / ↑n ^ 2) atTop (𝓝 (∑' (g : ℤ × ℤ), f g))
  refine tendsto_tsum_of_dominated_convergence hf.norm (fun g => ?_) (.of_forall fun n g => ?_)
  --> g : ℤ × ℤ
  --> ⊢ Tendsto (fun x => ↑{x_1 ∈ grid x | x_1 - g ∈ grid x}.card * f g / ↑x ^ 2) atTop (𝓝 (f g))
  · have := (ratio_tendsto _ (2 * (g.1.natAbs + g.2.natAbs)) (fun n => hle n g) fun k => grid_count _ k _
      fun p a b c d => by
        --> k : ℕ;  p : ℤ × ℤ;  a : ↑(g.1.natAbs + g.2.natAbs) ≤ p.1
        --> b : p.1 + 1 ≤ ↑(g.1.natAbs + g.2.natAbs) + ↑k;  c : ↑(g.1.natAbs + g.2.natAbs) ≤ p.2
        --> d : p.2 + 1 ≤ ↑(g.1.natAbs + g.2.natAbs) + ↑k  ⊢ p - g ∈ grid (k + 2 * (g.1.natAbs + g.2.natAbs))
        simp only [grid, Finset.mem_product, Finset.mem_Ico, Prod.fst_sub, Prod.snd_sub]; omega).mul_const (f g)
    --> this : Tendsto (fun x => ↑{x_1 ∈ grid x | x_1 - g ∈ grid x}.card / ↑x ^ 2 * f g) atTop (𝓝 (1 * f g))
    simpa only [one_mul, mul_div_right_comm] using this
  --> n : ℕ;  g : ℤ × ℤ  ⊢ ‖↑{x ∈ grid n | x - g ∈ grid n}.card * f g / ↑n ^ 2‖ ≤ ‖f g‖
  · rw [mul_div_right_comm, norm_mul, Real.norm_of_nonneg (by positivity)]
    --> ⊢ ↑{x ∈ grid n | x - g ∈ grid n}.card / ↑n ^ 2 * ‖f g‖ ≤ ‖f g‖
    exact mul_le_of_le_one_left (norm_nonneg _) (div_le_one_of_le₀ (hle _ _) (by positivity))

lemma mhat_layer (t n) (k : Space) : mhat (pts (layer t n)) k = Dn n (k 0) * Dn n (k 1) * wave k (pt t) := by
  obtain ⟨k, rfl⟩ := ptE.surjective k
  --> k : ℝ × ℝ
  --> ⊢ mhat (pts (layer t n)) (ptE k) = Dn n ((ptE k).ofLp 0) * Dn n ((ptE k).ofLp 1) * wave (ptE k) (pt t)
  have : ∀ u : ℝ, Dn n u = ∑ j ∈ Finset.Ico (0 : ℤ) n, ee (u * j) := by
    intro u; rw [Int.Ico_eq_finset_map]; /-> u : ℝ  ⊢ Dn n u = ∑ j ∈ Finset.map (Nat.castEmbedding.trans (addLeftEmbedding 0)) (Finset.range (↑n - 0).toNat), ee (u * ↑j) -/ simp [Dn]
  rw [mhat, integral_pts, sum_layer, this, this, Finset.sum_mul_sum, grid, Finset.sum_product]
  --> ⊢ ∑ x ∈ Finset.Ico 0 ↑n, ∑ y ∈ Finset.Ico 0 ↑n, wave (ptE k) (pt (zp (x, y) + t)) = (∑ i ∈ Finset.Ico 0 ↑n, ∑ j ∈ Finset.Ico 0 ↑n, ee ((ptE k).ofLp 0 * ↑i) * ee ((ptE k).ofLp 1 * ↑j)) * wave (ptE k) (pt t)
  simp only [Finset.sum_mul, ptE_eq, wave_pt, pt0, pt1, zp, Prod.fst_add, Prod.snd_add, mul_add, ee_add]
  --> ⊢ ∑ x ∈ Finset.Ico 0 ↑n, ∑ y ∈ Finset.Ico 0 ↑n, ee (k.1 * ↑x) * ee (k.1 * t.1) * (ee (k.2 * ↑y) * ee (k.2 * t.2)) = ∑ x ∈ Finset.Ico 0 ↑n, ∑ i ∈ Finset.Ico 0 ↑n, ee (k.1 * ↑x) * ee (k.2 * ↑i) * (ee (k.1 * t.1) * ee (k.2 * t.2))
  congr 1; ext i; congr 1; ext j; /-> i j : ℤ  ⊢ ee (k.1 * ↑i) * ee (k.1 * t.1) * (ee (k.2 * ↑j) * ee (k.2 * t.2)) = ee (k.1 * ↑i) * ee (k.2 * ↑j) * (ee (k.1 * t.1) * ee (k.2 * t.2)) -/ ring

lemma mhat_sqm' (n : ℕ) (k : ℝ × ℝ) :
    mhat (sqm n) (pt k) = (∫ t in (0 : ℝ)..n, ee (k.1 * t)) * ∫ t in (0 : ℝ)..n, ee (k.2 * t) := by
  rw [mhat, sqm, ← pt_pres.setIntegral_preimage_emb ptE.measurableEmbedding, square_eq, box_pre]
  --> ⊢ ∫ (x : ℝ × ℝ) in Icc 0 ↑n ×ˢ Icc 0 ↑n, wave (pt k) (ptE x) ∂volume = …
  simp only [ptE_eq, wave_pt, intervalIntegral.integral_of_le (Nat.cast_nonneg n), ← integral_Icc_eq_integral_Ioc]
  --> ⊢ ∫ (x : ℝ × ℝ) in Icc 0 ↑n ×ˢ Icc 0 ↑n, ee (k.1 * x.1) * ee (k.2 * x.2) ∂volume = (∫ (t : ℝ) in Icc 0 ↑n, ee (k.1 * t) ∂volume) * ∫ (t : ℝ) in Icc 0 ↑n, ee (k.2 * t) ∂volume
  exact setIntegral_prod_mul (fun t => ee (k.1 * t)) (fun t => ee (k.2 * t)) _ _

lemma mhat_sqm (n) (k : Space) : mhat (sqm n) k = Dn n (k 0) * Dn n (k 1) * mhat (sqm 1) k := by
  obtain ⟨k, rfl⟩ := ptE.surjective k
  --> k : ℝ × ℝ
  --> ⊢ mhat (sqm n) (ptE k) = Dn n ((ptE k).ofLp 0) * Dn n ((ptE k).ofLp 1) * mhat (sqm 1) (ptE k)
  have : ∀ u : ℝ, ∫ t in (0 : ℝ)..n, ee (u * t) = Dn n u * ∫ t in (0 : ℝ)..1, ee (u * t) := by
    intro u
    --> u : ℝ
    have := intervalIntegral.sum_integral_adjacent_intervals (a := fun i : ℕ => (i : ℝ)) (n := n) (μ := volume)
      (f := fun t => ee (u * t)) fun i _ => Continuous.intervalIntegrable (by fun_prop) _ _
    --> this : ∑ k ∈ Finset.range n, ∫ (x : ℝ) in ↑k..↑(k + 1), ee (u * x) = ∫ (x : ℝ) in ↑0..↑n, ee (u * x)
    rw [Nat.cast_zero] at this
    --> this : ∑ k ∈ Finset.range n, ∫ (x : ℝ) in ↑k..↑(k + 1), ee (u * x) = ∫ (x : ℝ) in 0..↑n, ee (u * x)
    rw [← this, Dn, Finset.sum_mul]; congr 1; ext j
    --> j : ℕ  ⊢ ∫ (x : ℝ) in ↑j..↑(j + 1), ee (u * x) = ee (u * ↑j) * ∫ (t : ℝ) in 0..1, ee (u * t)
    rw [← intervalIntegral.integral_const_mul]
    --> ⊢ ∫ (x : ℝ) in ↑j..↑(j + 1), ee (u * x) = ∫ (x : ℝ) in 0..1, ee (u * ↑j) * ee (u * x)
    simp only [← ee_add, ← mul_add]
    --> ⊢ ∫ (x : ℝ) in ↑j..↑(j + 1), ee (u * x) = ∫ (x : ℝ) in 0..1, ee (u * (↑j + x))
    rw [intervalIntegral.integral_comp_add_left (fun t => ee (u * t))]; /-> ⊢ ∫ (x : ℝ) in ↑j..↑(j + 1), ee (u * x) = ∫ (x : ℝ) in ↑j + 0..↑j + 1, ee (u * x) -/ simp
  simp only [ptE_eq, mhat_sqm', this, pt0, pt1, Nat.cast_one]; /-> ⊢ (Dn n k.1 * ∫ (t : ℝ) in 0..1, ee (k.1 * t)) * (Dn n k.2 * ∫ (t : ℝ) in 0..1, ee (k.2 * t)) = Dn n k.1 * Dn n k.2 * ((∫ (t : ℝ) in 0..1, ee (k.1 * t)) * ∫ (t : ℝ) in 0..1, ee (k.2 * t)) -/ ring

lemma wave_lip (k : Space) {x : Space} (hx : x ∈ square 1) : ‖wave k x - 1‖ ≤ 16 * ‖k‖ := by
  have h : ‖x‖ ≤ 2 := by
    have a := hx 0
    --> a : x.ofLp 0 ∈ Icc 0 ↑1
    have b := hx 1
    --> b : x.ofLp 1 ∈ Icc 0 ↑1
    have : ‖x‖ ^ 2 = x 0 ^ 2 + x 1 ^ 2 := by simp [EuclideanSpace.norm_sq_eq]
    simp at a b; /-> a : 0 ≤ x.ofLp 0 ∧ x.ofLp 0 ≤ 1;  b : 0 ≤ x.ofLp 1 ∧ x.ofLp 1 ≤ 1 -/ nlinarith [a.1, a.2, b.1, b.2]
  rw [wave, ee, mul_comm _ Complex.I]
  --> ⊢ ‖Complex.exp (Complex.I * ↑(2 * π * inner ℝ k x)) - 1‖ ≤ 16 * ‖k‖
  refine Real.norm_exp_I_mul_ofReal_sub_one_le.trans ?_
  --> ⊢ ‖2 * π * inner ℝ k x‖ ≤ 16 * ‖k‖
  rw [norm_mul, Real.norm_of_nonneg (by positivity)]
  --> ⊢ 2 * π * ‖inner ℝ k x‖ ≤ 16 * ‖k‖
  calc _ ≤ 2 * 4 * (‖k‖ * 2) := by
        gcongr; /-> ⊢ π ≤ 4 -/ exacts [pi_le_four, (norm_inner_le_norm _ _).trans (by gcongr)]
    _ = _ := by ring

lemma wave_half (g : ℤ × ℤ) : wave (pt (zp g)) (pt half) = if Even (g.1 + g.2) then 1 else -1 := by
  have : ∀ m : ℤ, ee (m * (1 / 2)) = (-1) ^ m := fun m => by
    --> m : ℤ  ⊢ ee (↑m * (1 / 2)) = (-1) ^ m
    rw [← Complex.exp_pi_mul_I, ← Complex.exp_int_mul, ee]; congr 1; push_cast; /-> ⊢ 2 * ↑π * (↑m * (1 / 2)) * Complex.I = ↑m * (↑π * Complex.I) -/ ring
  simp only [wave_pt, zp, half, this]
  --> ⊢ (-1) ^ g.1 * (-1) ^ g.2 = if Even (g.1 + g.2) then 1 else -1
  rw [← zpow_add₀ (by simp), neg_one_zpow_eq_ite]

/-- The slack of the linear programming bound at the staggered square lattices. -/
def slack (p m : Space → ℝ) : ℝ :=
  (∑' g, if g = 0 then 0 else W0 p m (pt (zp g))) + (∑' g, W1 p m (pt (zp g - half))) +
  (∑' g : ℤ × ℤ, if g ≠ 0 ∧ Even (g.1 + g.2) then p (pt (zp g)) else 0) +
  ∑' g : ℤ × ℤ, if Even (g.1 + g.2) then 0 else m (pt (zp g))

theorem crystal {p m : Space → ℝ} (hp : Tame p) (hm : Tame m) (h0 : Tame (W0 p m)) (h1 : Tame (W1 p m)) :
    Tendsto (fun n => coulomb n (layer 0 n) (layer half n) / n ^ 2) atTop (𝓝 (2 * value p m + slack p m)) := by
  have hw : Integrable (WW p m) := h0.int.add h1.int
  have hh : pt half ∈ square 1 := by simp only [square, mem_setOf_eq, Fin.forall_fin_two]; /-> ⊢ (pt half).ofLp 0 ∈ Icc 0 ↑1 ∧ (pt half).ofLp 1 ∈ Icc 0 ↑1 -/ norm_num [half]
  have v1 : (sqm 1).real univ = 1 := by simpa using fills_sqm.1 1
  have c1 := mhat_continuous (sqm 1)
  --> c1 : Continuous (mhat (sqm 1))
  have l1 : ∀ k, ‖mhat (sqm 1) k - 1‖ ≤ 16 * ‖k‖ := by
    intro k
    --> k : Space
    have := norm_integral_le_of_norm_le_const (μ := sqm 1) (ae_restrict_of_forall_mem (box_meas _ _) fun x hx => wave_lip k hx)
    --> this : ‖∫ (x : Space), wave k x - 1 ∂sqm 1‖ ≤ 16 * ‖k‖ * (sqm 1).real univ
    rw [integral_sub (Integrable.of_bound (Continuous.aestronglyMeasurable (by unfold wave; fun_prop)) 1
        (.of_forall fun p => by simp [wave])) (integrable_const _)] at this
    --> this : ‖∫ (a : Space), wave k a ∂sqm 1 - ∫ (a : Space), 1 ∂sqm 1‖ ≤ 16 * ‖k‖ * (sqm 1).real univ
    simpa [v1, mhat] using this
  have bp := bragg hp (c := fun k => (wave k (pt half) - 1) - 2 * (mhat (sqm 1) k - 1))
    (by unfold wave; fun_prop) (A := 6) (L := 48) (by norm_num)
    (fun k => (norm_sub_le _ _).trans (by
      --> k : Space  ⊢ ‖wave k (pt half) - 1‖ + ‖2 * (mhat (sqm 1) k - 1)‖ ≤ 6
      have a := norm_sub_le (wave k (pt half)) 1
      --> a : ‖wave k (pt half) - 1‖ ≤ ‖wave k (pt half)‖ + ‖1‖
      have b := norm_sub_le (mhat (sqm 1) k) 1
      --> b : ‖mhat (sqm 1) k - 1‖ ≤ ‖mhat (sqm 1) k‖ + ‖1‖
      have c := mhat_le (sqm 1) k
      --> c : ‖mhat (sqm 1) k‖ ≤ (sqm 1).real univ
      simp [wave, v1] at a b c ⊢; /-> a : ‖ee (inner ℝ k (pt half)) - 1‖ ≤ 1 + 1;  b : ‖mhat (sqm 1) k - 1‖ ≤ ‖mhat (sqm 1) k‖ + 1;  c : ‖mhat (sqm 1) k‖ ≤ 1  ⊢ ‖ee (inner ℝ k (pt half)) - 1‖ + 2 * ‖mhat (sqm 1) k - 1‖ ≤ 6 -/ linarith))
    (fun k => (norm_sub_le _ _).trans (by simp; /-> k : Space  ⊢ ‖wave k (pt half) - 1‖ + 2 * ‖mhat (sqm 1) k - 1‖ ≤ 48 * ‖k‖ -/ linarith [l1 k, wave_lip k hh]))
  --> bp : Tendsto (fun n => (∫ (k : Space), p k * ‖Dn n (k.ofLp 0) * Dn n (k.ofLp 1) * (wave k (pt half) - 1 - 2 * (mhat (sqm 1) k - 1))‖ ^ 2) / ↑n ^ 2) atTop (𝓝 (∑' (g : ℤ × ℤ), p (pt (zp g)) * ‖wave (pt (zp g)) (pt half) - 1 - 2 * (mhat (sqm 1) (pt (zp g)) - 1)‖ ^ 2))
  have bm := bragg hm (c := fun k => 1 - wave k (pt half)) (by unfold wave; fun_prop) (A := 2) (L := 16) (by norm_num)
    (fun k => (norm_sub_le _ _).trans (by norm_num [wave])) (fun k => by rw [norm_sub_rev]; /-> k : Space  ⊢ ‖wave k (pt half) - 1‖ ≤ 16 * ‖k‖ -/ exact wave_lip k hh)
  --> bm : Tendsto (fun n => (∫ (k : Space), m k * ‖Dn n (k.ofLp 0) * Dn n (k.ofLp 1) * (1 - wave k (pt half))‖ ^ 2) / ↑n ^ 2) atTop (𝓝 (∑' (g : ℤ × ℤ), m (pt (zp g)) * ‖1 - wave (pt (zp g)) (pt half)‖ ^ 2))
  have sp : ∀ g : ℤ × ℤ, p (pt (zp g)) * ‖(wave (pt (zp g)) (pt half) - 1) - 2 * (mhat (sqm 1) (pt (zp g)) - 1)‖ ^ 2 =
      (if g ≠ 0 ∧ Even (g.1 + g.2) then p (pt (zp g)) else 0) * 4 := by
    intro g
    --> g : ℤ × ℤ
    have : mhat (sqm 1) (pt (zp g)) = if g = 0 then 1 else 0 := by
      have := fun m => int_ee m 0
      --> this : ∀ (m : ℤ), ∫ (t : ℝ) in 0..0 + 1, ee (↑m * t) = if m = 0 then 1 else 0
      rw [zero_add] at this
      --> this : ∀ (m : ℤ), ∫ (t : ℝ) in 0..1, ee (↑m * t) = if m = 0 then 1 else 0
      simp only [mhat_sqm', zp, Nat.cast_one, this, Prod.ext_iff]
      --> ⊢ ((if g.1 = 0 then 1 else 0) * if g.2 = 0 then 1 else 0) = if g.1 = 0.1 ∧ g.2 = 0.2 then 1 else 0
      by_cases a : g.1 = 0 <;> simp [a]
    rw [this, wave_half]
    --> ⊢ p (pt (zp g)) * ‖(if Even (g.1 + g.2) then 1 else -1) - 1 - 2 * ((if g = 0 then 1 else 0) - 1)‖ ^ 2 = …
    by_cases a : g = 0
    --> a : g = 0
    · simp [a]
    --> a : ¬g = 0
    by_cases b : Even (g.1 + g.2) <;> norm_num [a, b]
  have sm : ∀ g : ℤ × ℤ, m (pt (zp g)) * ‖1 - wave (pt (zp g)) (pt half)‖ ^ 2 =
      (if Even (g.1 + g.2) then 0 else m (pt (zp g))) * 4 := by
    intro g; rw [wave_half]; /-> g : ℤ × ℤ  ⊢ m (pt (zp g)) * ‖1 - if Even (g.1 + g.2) then 1 else -1‖ ^ 2 = … -/ split_ifs <;> norm_num
  simp only [sp, sm, tsum_mul_right] at bp bm
  --> bp : Tendsto … atTop (𝓝 ((∑' (x : ℤ × ℤ), if x ≠ 0 ∧ Even (x.1 + x.2) then p (pt (zp x)) else 0) * 4))
  --> bm : Tendsto … atTop (𝓝 ((∑' (x : ℤ × ℤ), if Even (x.1 + x.2) then 0 else m (pt (zp x))) * 4))
  have T := ((((((cesaro h0.sumA).add (cesaro h1.sumB)).sub
    (pairing_tendsto hw (μ := fun n => pts (layer 0 n)) (fills_layer le_rfl zero_le_one))).sub
    (pairing_tendsto hw (μ := fun n => pts (layer half n)) (fills_layer (by norm_num) (by norm_num)))).add
    (pairing_tendsto hw fills_sqm)).sub_const (((∫ k, p k) + ∫ k, m k) / 2)).add ((bp.add bm).div_const 4)
  refine (T.congr' ?_).trans (le_of_eq (by unfold value slack; congr 1; ring))
  filter_upwards [eventually_gt_atTop 0] with n hn
  --> n : ℕ;  hn : 0 < n  ⊢ (long)
  have e1 : ∀ t, ∑ i, ∑ j ∈ Finset.Iio i, W0 p m (layer t n i - layer t n j) =
      (∑ a ∈ grid n, ∑ b ∈ grid n, if a - b = 0 then 0 else W0 p m (pt (zp (a - b)))) / 2 := by
    intro t
    --> t : ℝ × ℝ
    rw [sum_Iio _ fun i j => by unfold W0; rw [FT_symm, norm_sub_rev], ← Finset.sum_sub_distrib,
      sum_layer t n fun x => ∑ j, W0 p m (x - layer t n j) - W0 p m (x - x)]
    --> ⊢ (∑ g ∈ grid n, (∑ j, W0 p m (pt (zp g + t) - layer t n j) - W0 p m (pt (zp g + t) - pt (zp g + t)))) / 2 = …
    congr 1; refine Finset.sum_congr rfl fun a ha => ?_
    --> a : ℤ × ℤ;  ha : a ∈ grid n
    --> ⊢ ∑ j, W0 p m (pt (zp a + t) - layer t n j) - W0 p m (pt (zp a + t) - pt (zp a + t)) = …
    rw [sum_layer t n fun y => W0 p m (_ - y), ← Finset.sum_erase_eq_sub ha, ← Finset.filter_ne, Finset.sum_filter]
    --> ⊢ (∑ a_1 ∈ grid n, if a ≠ a_1 then W0 p m (pt (zp a + t) - pt (zp a_1 + t)) else 0) = …
    refine Finset.sum_congr rfl fun b hb => ?_
    --> b : ℤ × ℤ;  hb : b ∈ grid n  ⊢ (if a ≠ b then W0 p m (pt (zp a + t) - pt (zp b + t)) else 0) = …
    simp [pt_sub, sub_eq_zero, zp]
  have e2 : ∑ i, ∑ j, W1 p m (layer 0 n i - layer half n j) =
      ∑ a ∈ grid n, ∑ b ∈ grid n, W1 p m (pt (zp (a - b) - half)) := by
    rw [sum_layer 0 n fun x => ∑ j, W1 p m (x - layer half n j)]
    --> ⊢ ∑ g ∈ grid n, ∑ j, W1 p m (pt (zp g + 0) - layer half n j) = …
    refine Finset.sum_congr rfl fun a ha => ?_
    --> a : ℤ × ℤ;  ha : a ∈ grid n
    --> ⊢ ∑ j, W1 p m (pt (zp a + 0) - layer half n j) = ∑ b ∈ grid n, W1 p m (pt (zp (a - b) - half))
    rw [sum_layer half n fun y => W1 p m (_ - y)]
    --> ⊢ ∑ g ∈ grid n, W1 p m (pt (zp a + 0) - pt (zp g + half)) = ∑ b ∈ grid n, W1 p m (pt (zp (a - b) - half))
    simp [pt_sub, zp, ← sub_sub]
  have e3 : ∀ k, mhat (pts (layer 0 n)) k + mhat (pts (layer half n)) k - 2 * mhat (sqm n) k =
      Dn n (k 0) * Dn n (k 1) * ((wave k (pt half) - 1) - 2 * (mhat (sqm 1) k - 1)) := by
    intro k; rw [mhat_layer, mhat_layer, mhat_sqm n]; simp [wave]; /-> k : Space  ⊢ Dn n (k.ofLp 0) * Dn n (k.ofLp 1) + Dn n (k.ofLp 0) * Dn n (k.ofLp 1) * ee (inner ℝ k (pt half)) - 2 * (Dn n (k.ofLp 0) * Dn n (k.ofLp 1) * mhat (sqm 1) k) = Dn n (k.ofLp 0) * Dn n (k.ofLp 1) * (ee (inner ℝ k (pt half)) - 1 - 2 * (mhat (sqm 1) k - 1)) -/ ring
  have e4 : ∀ k, mhat (pts (layer 0 n)) k - mhat (pts (layer half n)) k =
      Dn n (k 0) * Dn n (k 1) * (1 - wave k (pt half)) := by
    intro k; rw [mhat_layer, mhat_layer]; simp [wave]; /-> k : Space  ⊢ Dn n (k.ofLp 0) * Dn n (k.ofLp 1) - Dn n (k.ofLp 0) * Dn n (k.ofLp 1) * ee (inner ℝ k (pt half)) = Dn n (k.ofLp 0) * Dn n (k.ofLp 1) * (1 - ee (inner ℝ k (pt half))) -/ ring
  have e5 : ∀ {f : Space → ℝ} {c : Space → ℂ} {A : ℝ}, Tame f → Continuous c → (∀ k, ‖c k‖ ≤ A) →
      Integrable fun k => f k * ‖c k‖ ^ 2 := by
    intro f c A hf hc hA
    --> f : Space → ℝ;  c : Space → ℂ;  A : ℝ;  hf : Tame f;  hc : Continuous c
    --> hA : ∀ (k : Space), ‖c k‖ ≤ A
    refine hf.int.mul_bdd (c := A ^ 2) (by fun_prop) (.of_forall fun k => ?_)
    --> k : Space  ⊢ ‖‖c k‖ ^ 2‖ ≤ A ^ 2
    rw [norm_pow, norm_norm]; gcongr; exact hA k
  have c2 := mhat_continuous (sqm n)
  --> c2 : Continuous (mhat (sqm n))  ⊢ (long)
  have c3 := mhat_continuous (pts (layer 0 n))
  --> c3 : Continuous (mhat (pts (layer 0 n)))  ⊢ (long)
  have c4 := mhat_continuous (pts (layer half n))
  --> c4 : Continuous (mhat (pts (layer half n)))  ⊢ (long)
  rw [split hp.int hm.int hw, integral_add
    (e5 hp (by fun_prop) fun k => norm_sub_le_of_le (norm_add_le_of_le (mhat_le _ k) (mhat_le _ k))
      (norm_mul_le_of_le le_rfl (mhat_le _ k)))
    (e5 hm (by fun_prop) fun k => norm_sub_le_of_le (mhat_le _ k) (mhat_le _ k))]
  simp only [Finset.sum_add_distrib, e1, e2, e3, e4]
  push_cast; field_simp; ring

lemma upper_bound {E b : ℝ}
    (h : Tendsto (fun n => coulomb n (layer 0 n) (layer half n) / n ^ 2) atTop (𝓝 (2 * E))) (hb : E < b) :
    ¬Claim b := by
  intro H
  --> H : Claim b  ⊢ False
  obtain ⟨n, h1, h2, h3⟩ := (H.and ((h.eventually_lt_const (u := 2 * b) (by linarith)).and (eventually_gt_atTop 0))).exists
  --> n : ℕ
  --> h1 : ∀ (x y : Fin (n ^ 2) → Space), Function.Injective x → Function.Injective y → 2 * ↑n ^ 2 * b ≤ coulomb n x y
  --> h2 : coulomb n (layer 0 n) (layer half n) / ↑n ^ 2 < 2 * b;  h3 : 0 < n
  rw [div_lt_iff₀ (by positivity)] at h2
  --> h2 : coulomb n (layer 0 n) (layer half n) < 2 * b * ↑n ^ 2
  linarith [h1 _ _ (layer_inj 0 n) (layer_inj half n)]

end Bilayer
end

/-! ## Mixtures of complex Gaussians, in four channels

Channels 0 and 1 are the slacks within a plane and across the planes, as functions of `s = r²`.
Channels 2 and 3 are the even and odd Fourier slacks, as functions of `s = k² / 2`. -/
noncomputable section
namespace Bilayer
open Real Filter Topology Set MeasureTheory

/-- `G c j s` is the `j`th derivative of channel `c` at `s`. -/
abbrev Quad := ℕ → ℕ → ℝ → ℝ

def dual (G : Quad) (c : ℕ) (k : Space) : ℝ := (G 2 0 (‖k‖ ^ 2 / 2) + (-1) ^ c * G 3 0 (‖k‖ ^ 2 / 2)) / 2

/-- A change of the four slacks that leaves the potentials alone. -/
structure Adm (G : Quad) (C : ℝ) : Prop where
  meas : ∀ c j, Measurable (G c j)
  der : ∀ c j, j < 2 → ∀ s, 0 < s → HasDerivAt (G c j) (G c (j + 1) s) s
  bnd : ∀ c j, j ≤ 2 → ∀ s, 0 ≤ s → |G c j s| ≤ C * exp (-1.4 * s)
  four : ∀ c, c < 2 → ∀ x : Space, FT (dual G c) x = -G c 0 (‖x‖ ^ 2)

lemma Adm.nonneg {G C} (h : Adm G C) : 0 ≤ C := by simpa using (abs_nonneg _).trans (h.bnd 0 0 (by simp) 0 le_rfl)
lemma Adm.mono {G C C'} (h : Adm G C) (l : C ≤ C') : Adm G C' :=
  ⟨h.meas, h.der, fun c j hj s hs => (h.bnd c j hj s hs).trans (by gcongr), h.four⟩
lemma Adm.smul {G C} (h : Adm G C) (u : ℝ) : Adm (fun c j s => u * G c j s) (|u| * C) := by
  refine ⟨fun c j => (h.meas c j).const_mul u, fun c j hj s hs => (h.der c j hj s hs).const_mul u,
    fun c j hj s hs => ?_, fun c hc x => ?_⟩
  --> c j : ℕ;  hj : j ≤ 2;  s : ℝ;  hs : 0 ≤ s  ⊢ |u * G c j s| ≤ |u| * C * rexp (-1.4 * s)
  · rw [abs_mul, mul_assoc]; gcongr; /-> ⊢ |G c j s| ≤ C * rexp (-1.4 * s) -/ exact h.bnd c j hj s hs
  --> c : ℕ;  hc : c < 2;  x : Space  ⊢ FT (dual (fun c j s => u * G c j s) c) x = -(u * G c 0 (‖x‖ ^ 2))
  · rw [← mul_neg, ← h.four c hc, FT, FT, ← integral_const_mul]; congr 1; ext k; unfold dual; /-> k : Space  ⊢ ((fun c j s => u * G c j s) 2 0 (‖k‖ ^ 2 / 2) + (-1) ^ c * (fun c j s => u * G c j s) 3 0 (‖k‖ ^ 2 / 2)) / 2 * (wave k x).re = u * ((G 2 0 (‖k‖ ^ 2 / 2) + (-1) ^ c * G 3 0 (‖k‖ ^ 2 / 2)) / 2 * (wave k x).re) -/ ring

lemma gauss_integrable {a : ℝ} (ha : 0 < a) : Integrable fun k : Space => exp (-a * ‖k‖ ^ 2) :=
  Integrable.of_integral_ne_zero (by rw [GaussianFourier.integral_rexp_neg_mul_sq_norm ha]; /-> ⊢ (π / a) ^ (↑(Module.finrank ℝ Space) / 2) ≠ 0 -/ positivity)

lemma Adm.int {Ω : Type} [MeasurableSpace Ω] {μ : Measure Ω} {G : Ω → Quad} {C : Ω → ℝ}
    (hm : ∀ c j, Measurable fun p : Ω × ℝ => G p.1 c j p.2) (h : ∀ᵐ w ∂μ, Adm (G w) (C w)) (hC : Integrable C μ)
    (c j) (hj : j ≤ 2) (s) (hs : 0 ≤ s) : Integrable (fun w => G w c j s) μ :=
  (hC.mul_const _).mono' ((hm c j).comp (measurable_id.prodMk measurable_const)).aestronglyMeasurable
    (h.mono fun w hw => hw.bnd c j hj s hs)

lemma Adm.integral {Ω : Type} [MeasurableSpace Ω] {μ : Measure Ω} [SFinite μ] {G : Ω → Quad} {C : Ω → ℝ}
    (hm : ∀ c j, Measurable fun p : Ω × ℝ => G p.1 c j p.2) (h : ∀ᵐ w ∂μ, Adm (G w) (C w)) (hC : Integrable C μ) :
    Adm (fun c j s => ∫ w, G w c j s ∂μ) (∫ w, C w ∂μ) := by
  have I := Adm.int hm h hC
  --> I : ∀ (c j : ℕ), j ≤ 2 → ∀ (s : ℝ), 0 ≤ s → Integrable (fun w => G w c j s) μ
  have M : ∀ c j s, AEStronglyMeasurable (fun w => G w c j s) μ := fun c j s =>
    ((hm c j).comp (measurable_id.prodMk measurable_const)).aestronglyMeasurable
  refine ⟨fun c j => (hm c j).stronglyMeasurable.integral_prod_left'.measurable, fun c j hj s hs => ?_,
    fun c j hj s hs => ?_, fun c hc x => ?_⟩
  --> c j : ℕ;  hj : j < 2;  s : ℝ;  hs : 0 < s
  --> ⊢ HasDerivAt (fun s => ∫ (w : Ω), G w c j s ∂μ) (∫ (w : Ω), G w c (j + 1) s ∂μ) s
  · refine (hasDerivAt_integral_of_dominated_loc_of_deriv_le (F := fun s w => G w c j s)
      (F' := fun s w => G w c (j + 1) s) (Ioi_mem_nhds hs) (.of_forall (M c j)) (I c j hj.le s hs.le) (M _ _ _)
      (h.mono fun w hw t ht => ?_) hC (h.mono fun w hw t ht => hw.der c j hj t ht)).2
    --> w : Ω;  hw : Adm (G w) (C w);  t : ℝ;  ht : t ∈ Ioi 0  ⊢ ‖G w c (j + 1) t‖ ≤ C w
    exact (hw.bnd c _ hj t (le_of_lt ht)).trans (mul_le_of_le_one_right hw.nonneg
      (exp_le_one_iff.2 (by linarith [mem_Ioi.1 ht])))
  --> c j : ℕ;  hj : j ≤ 2;  s : ℝ;  hs : 0 ≤ s
  --> ⊢ |∫ (w : Ω), G w c j s ∂μ| ≤ (∫ (w : Ω), C w ∂μ) * rexp (-1.4 * s)
  · rw [← integral_mul_const]
    --> ⊢ |∫ (w : Ω), G w c j s ∂μ| ≤ ∫ (a : Ω), C a * rexp (-1.4 * s) ∂μ
    exact norm_integral_le_of_norm_le (f := fun w => G w c j s) (hC.mul_const _) (h.mono fun w hw => hw.bnd c j hj s hs)
  --> c : ℕ;  hc : c < 2;  x : Space
  --> ⊢ FT (dual (fun c j s => ∫ (w : Ω), G w c j s ∂μ) c) x = -∫ (w : Ω), G w c 0 (‖x‖ ^ 2) ∂μ
  have e : ∀ k, dual (fun c j s => ∫ w, G w c j s ∂μ) c k = ∫ w, dual (G w) c k ∂μ := by
    intro k; unfold dual
    --> k : Space
    --> ⊢ (… 2 0 (‖k‖ ^ 2 / 2) + (-1) ^ c * (fun c j s => ∫ (w : Ω), G w c j s ∂μ) 3 0 (‖k‖ ^ 2 / 2)) / 2 = ∫ (w : Ω), (G w 2 0 (‖k‖ ^ 2 / 2) + (-1) ^ c * G w 3 0 (‖k‖ ^ 2 / 2)) / 2 ∂μ
    rw [integral_div, integral_add (I _ _ (by simp) _ (by positivity)) ((I _ _ (by simp) _ (by positivity)).const_mul _),
      integral_const_mul]
  simp only [FT, e, ← integral_mul_const]
  --> ⊢ ∫ (k : Space), ∫ (a : Ω), dual (G a) c k * (wave k x).re ∂μ = -∫ (w : Ω), G w c 0 (‖x‖ ^ 2) ∂μ
  rw [integral_integral_swap, ← integral_neg]
  --> ⊢ ∫ (y : Ω), ∫ (x_1 : Space), dual (G y) c x_1 * (wave x_1 x).re ∂μ = ∫ (a : Ω), -G a c 0 (‖x‖ ^ 2) ∂μ
  · exact integral_congr_ae (h.mono fun w hw => hw.four c hc x)
  --> ⊢ Integrable (Function.uncurry fun k a => dual (G a) c k * (wave k x).re) (volume.prod μ)
  refine ((gauss_integrable (a := 0.7) (by norm_num)).mul_prod hC).mono' ?_ ?_
  --> ⊢ AEStronglyMeasurable (Function.uncurry fun k a => dual (G a) c k * (wave k x).re) (volume.prod μ)
  · have m : ∀ c, Measurable fun p : Space × Ω => G p.2 c 0 (‖p.1‖ ^ 2 / 2) := fun c =>
      (hm c 0).comp (f := fun p : Space × Ω => (p.2, ‖p.1‖ ^ 2 / 2)) (by fun_prop)
    exact ((((m 2).add ((m 3).const_mul _)).div_const 2).mul
      (Continuous.measurable (f := fun k => (wave k x).re) (by unfold wave; fun_prop) |>.comp measurable_fst)).aestronglyMeasurable
  --> ⊢ ∀ᵐ (a : Space × Ω) ∂volume.prod μ, ‖Function.uncurry (fun k a => dual (G a) c k * (wave k x).re) a‖ ≤ rexp (-0.7 * ‖a.1‖ ^ 2) * C a.2
  filter_upwards [Measure.quasiMeasurePreserving_snd.ae h] with p hp
  --> p : Space × Ω;  hp : Adm (G p.2) (C p.2)
  --> ⊢ ‖Function.uncurry (fun k a => dual (G a) c k * (wave k x).re) p‖ ≤ rexp (-0.7 * ‖p.1‖ ^ 2) * C p.2
  refine (mul_wave_le _ _ _).trans ?_
  --> ⊢ ‖dual (G p.2) c p.1‖ ≤ rexp (-0.7 * ‖p.1‖ ^ 2) * C p.2
  have a := abs_le.1 (hp.bnd 2 0 (by simp) (‖p.1‖ ^ 2 / 2) (by positivity))
  --> a : -(C p.2 * rexp (-1.4 * (‖p.1‖ ^ 2 / 2))) ≤ G p.2 2 0 (‖p.1‖ ^ 2 / 2) ∧ G p.2 2 0 (‖p.1‖ ^ 2 / 2) ≤ C p.2 * rexp (-1.4 * (‖p.1‖ ^ 2 / 2))
  have b := abs_le.1 (hp.bnd 3 0 (by simp) (‖p.1‖ ^ 2 / 2) (by positivity))
  --> b : -(C p.2 * rexp (-1.4 * (‖p.1‖ ^ 2 / 2))) ≤ G p.2 3 0 (‖p.1‖ ^ 2 / 2) ∧ G p.2 3 0 (‖p.1‖ ^ 2 / 2) ≤ C p.2 * rexp (-1.4 * (‖p.1‖ ^ 2 / 2))
  rw [show -1.4 * (‖p.1‖ ^ 2 / 2) = -0.7 * ‖p.1‖ ^ 2 by ring] at a b
  --> a : -(C p.2 * rexp (-0.7 * ‖p.1‖ ^ 2)) ≤ G p.2 2 0 (‖p.1‖ ^ 2 / 2) ∧ G p.2 2 0 (‖p.1‖ ^ 2 / 2) ≤ C p.2 * rexp (-0.7 * ‖p.1‖ ^ 2)
  --> b : -(C p.2 * rexp (-0.7 * ‖p.1‖ ^ 2)) ≤ G p.2 3 0 (‖p.1‖ ^ 2 / 2) ∧ G p.2 3 0 (‖p.1‖ ^ 2 / 2) ≤ C p.2 * rexp (-0.7 * ‖p.1‖ ^ 2)
  rw [Real.norm_eq_abs, abs_le, dual]
  --> ⊢ -(rexp (-0.7 * ‖p.1‖ ^ 2) * C p.2) ≤ (G p.2 2 0 (‖p.1‖ ^ 2 / 2) + (-1) ^ c * G p.2 3 0 (‖p.1‖ ^ 2 / 2)) / 2 ∧ (G p.2 2 0 (‖p.1‖ ^ 2 / 2) + (-1) ^ c * G p.2 3 0 (‖p.1‖ ^ 2 / 2)) / 2 ≤ rexp (-0.7 * ‖p.1‖ ^ 2) * C p.2
  interval_cases c <;> constructor <;> linarith [a.1, a.2, b.1, b.2]

lemma Adm.tsum {G : ℕ → Quad} {C : ℕ → ℝ} (h : ∀ i, Adm (G i) (C i)) (hC : Summable C) :
    Adm (fun c j s => ∫ i, G i c j s ∂Measure.count) (∑' i, C i) ∧
      ∀ c j, j ≤ 2 → ∀ s, 0 ≤ s → ∫ i, G i c j s ∂Measure.count = ∑' i, G i c j s := by
  have hI : Integrable C Measure.count := integrable_count_iff.2 hC.norm
  have hm : ∀ c j, Measurable fun p : ℕ × ℝ => G p.1 c j p.2 := fun c j =>
    measurable_from_prod_countable_right fun i => (h i).meas c j
  refine ⟨(Adm.integral hm (.of_forall h) hI).mono ?_, fun c j hj s hs => ?_⟩
  --> ⊢ ∫ (w : ℕ), C w ∂Measure.count ≤ ∑' (i : ℕ), C i
  · simp [integral_countable hI]
  --> c j : ℕ;  hj : j ≤ 2;  s : ℝ;  hs : 0 ≤ s
  · simp [integral_countable (Adm.int hm (.of_forall h) hI c j hj s hs)]

lemma Adm.sum {G : ℕ → Quad} {C : ℕ → ℝ} {n : ℕ} (h : ∀ i, i < n → Adm (G i) (C i)) :
    Adm (fun c j s => ∑ i ∈ Finset.range n, G i c j s) (∑ i ∈ Finset.range n, C i) := by
  simpa [Finset.sum_range] using Adm.integral (Ω := Fin n) (μ := Measure.count) (G := fun i => G i) (C := fun i => C i)
    (fun c j => measurable_from_prod_countable_right fun i => (h i i.2).meas c j) (.of_forall fun i => h i i.2) .of_finite

lemma Adm.add {G H C D} (h : Adm G C) (h' : Adm H D) : Adm (fun c j s => G c j s + H c j s) (C + D) := by
  simpa [Finset.sum_range_succ] using Adm.sum (G := fun i => if i = 0 then G else H) (C := fun i => if i = 0 then C else D)
    (n := 2) fun i _ => by split_ifs <;> assumption
lemma Adm.zero : Adm (fun _ _ _ => 0) 0 := Adm.sum (G := 0) (C := 0) (n := 0) (by simp)

def ex (a z : ℂ) (j : ℕ) (s : ℝ) : ℝ := (a * (-z) ^ j * Complex.exp (-z * s)).re
lemma ex_der (a z j s) : HasDerivAt (ex a z j) (ex a z (j + 1) s) s := by
  have := ((((hasDerivAt_id (s : ℂ)).const_mul (-z)).cexp).const_mul (a * (-z) ^ j)).real_of_complex
  --> this : HasDerivAt (fun x => (a * (-z) ^ j * Complex.exp (-z * id ↑x)).re) (a * (-z) ^ j * (Complex.exp (-z * id ↑s) * (-z * 1))).re s
  refine this.congr_deriv ?_
  --> ⊢ (a * (-z) ^ j * (Complex.exp (-z * id ↑s) * (-z * 1))).re = ex a z (j + 1) s
  unfold ex; congr 1; simp only [id]; /-> ⊢ a * (-z) ^ j * (Complex.exp (-z * ↑s) * (-z * 1)) = a * (-z) ^ (j + 1) * Complex.exp (-z * ↑s) -/ ring
lemma ex_le (a z j s) : |ex a z j s| ≤ ‖a * (-z) ^ j‖ * exp (-z.re * s) := by
  refine (Complex.abs_re_le_norm _).trans ?_
  --> ⊢ ‖a * (-z) ^ j * Complex.exp (-z * ↑s)‖ ≤ ‖a * (-z) ^ j‖ * rexp (-z.re * s)
  rw [norm_mul, Complex.norm_exp]; /-> ⊢ ‖a * (-z) ^ j‖ * rexp (-z * ↑s).re ≤ ‖a * (-z) ^ j‖ * rexp (-z.re * s) -/ simp

def inv2 (z : ℂ) : ℂ := (2 * π ^ 2 : ℝ) / z

lemma ex_FT (a : ℂ) {z : ℂ} (hz : 0 < z.re) (x : Space) :
    FT (fun k => ex a z 0 (‖k‖ ^ 2 / 2)) x = ex (2 * (a * π / z)) (inv2 z) 0 (‖x‖ ^ 2) := by
  have z0 : z ≠ 0 := fun h => by simp [h] at hz
  have hb : 0 < (z / 2).re := by simpa using hz
  have h1 := GaussianFourier.integral_cexp_neg_mul_sq_norm_add hb (2 * π * Complex.I) x
  --> h1 : ∫ (v : Space), Complex.exp (-(z / 2) * ↑‖v‖ ^ 2 + 2 * ↑π * Complex.I * ↑(inner ℝ x v)) = (↑π / (z / 2)) ^ (↑(Module.finrank ℝ Space) / 2) * Complex.exp ((2 * ↑π * Complex.I) ^ 2 * ↑‖x‖ ^ 2 / (4 * (z / 2)))
  have h2 := GaussianFourier.integral_cexp_neg_mul_sq_norm_add hb (-(2 * π * Complex.I)) x
  --> h2 : ∫ (v : Space), Complex.exp (-(z / 2) * ↑‖v‖ ^ 2 + -(2 * ↑π * Complex.I) * ↑(inner ℝ x v)) = (↑π / (z / 2)) ^ (↑(Module.finrank ℝ Space) / 2) * Complex.exp ((-(2 * ↑π * Complex.I)) ^ 2 * ↑‖x‖ ^ 2 / (4 * (z / 2)))
  have i1 := GaussianFourier.integrable_cexp_neg_mul_sq_norm_add hb (2 * π * Complex.I) x
  --> i1 : Integrable (fun v => Complex.exp (-(z / 2) * ↑‖v‖ ^ 2 + 2 * ↑π * Complex.I * ↑(inner ℝ x v))) volume
  have i2 := GaussianFourier.integrable_cexp_neg_mul_sq_norm_add hb (-(2 * π * Complex.I)) x
  --> i2 : Integrable (fun v => Complex.exp (-(z / 2) * ↑‖v‖ ^ 2 + -(2 * ↑π * Complex.I) * ↑(inner ℝ x v))) volume
  have h := integral_re ((i1.add i2).const_mul (a / 2))
  simp only [RCLike.re_to_complex, Pi.add_apply] at h
  --> h : ∫ (x_1 : Space), (a / 2 * (Complex.exp (-(z / 2) * ↑‖x_1‖ ^ 2 + 2 * ↑π * Complex.I * ↑(inner ℝ x x_1)) + Complex.exp (-(z / 2) * ↑‖x_1‖ ^ 2 + -(2 * ↑π * Complex.I) * ↑(inner ℝ x x_1)))).re = (∫ (x_1 : Space), a / 2 * (Complex.exp (-(z / 2) * ↑‖x_1‖ ^ 2 + 2 * ↑π * Complex.I * ↑(inner ℝ x x_1)) + Complex.exp (-(z / 2) * ↑‖x_1‖ ^ 2 + -(2 * ↑π * Complex.I) * ↑(inner ℝ x x_1)))).re
  rw [integral_const_mul, integral_add i1 i2, h1, h2] at h
  --> h : … = (a / 2 * ((↑π / (z / 2)) ^ (↑(Module.finrank ℝ Space) / 2) * Complex.exp ((2 * ↑π * Complex.I) ^ 2 * ↑‖x‖ ^ 2 / (4 * (z / 2))) + (↑π / (z / 2)) ^ (↑(Module.finrank ℝ Space) / 2) * Complex.exp ((-(2 * ↑π * Complex.I)) ^ 2 * ↑‖x‖ ^ 2 / (4 * (z / 2))))).re
  refine Eq.trans ?_ (h.trans ?_)
  --> ⊢ … = ∫ (x_1 : Space), (a / 2 * (Complex.exp (-(z / 2) * ↑‖x_1‖ ^ 2 + 2 * ↑π * Complex.I * ↑(inner ℝ x x_1)) + Complex.exp (-(z / 2) * ↑‖x_1‖ ^ 2 + -(2 * ↑π * Complex.I) * ↑(inner ℝ x x_1)))).re
  · unfold FT ex; congr 1; ext k
    --> k : Space
    --> ⊢ (fun k => (a * (-z) ^ 0 * Complex.exp (-z * ↑(‖k‖ ^ 2 / 2))).re) k * (wave k x).re = (a / 2 * (Complex.exp (-(z / 2) * ↑‖k‖ ^ 2 + 2 * ↑π * Complex.I * ↑(inner ℝ x k)) + Complex.exp (-(z / 2) * ↑‖k‖ ^ 2 + -(2 * ↑π * Complex.I) * ↑(inner ℝ x k)))).re
    rw [← Complex.re_mul_ofReal, wave, ee, Complex.exp_ofReal_mul_I_re, Complex.ofReal_cos, Complex.cos, real_inner_comm]
    --> ⊢ (a * (-z) ^ 0 * Complex.exp (-z * ↑(‖k‖ ^ 2 / 2)) * ((Complex.exp (↑(2 * π * inner ℝ x k) * Complex.I) + Complex.exp (-↑(2 * π * inner ℝ x k) * Complex.I)) / 2)).re = …
    congr 1; simp only [Complex.exp_add]; push_cast; /-> ⊢ a * (-z) ^ 0 * Complex.exp (-z * (↑‖k‖ ^ 2 / 2)) * ((Complex.exp (2 * ↑π * ↑(inner ℝ x k) * Complex.I) + Complex.exp (-(2 * ↑π * ↑(inner ℝ x k)) * Complex.I)) / 2) = a / 2 * (Complex.exp (-(z / 2) * ↑‖k‖ ^ 2) * Complex.exp (2 * ↑π * Complex.I * ↑(inner ℝ x k)) + Complex.exp (-(z / 2) * ↑‖k‖ ^ 2) * Complex.exp (-(2 * ↑π * Complex.I) * ↑(inner ℝ x k))) -/ ring_nf
  --> ⊢ (a / 2 * ((↑π / (z / 2)) ^ (↑(Module.finrank ℝ Space) / 2) * Complex.exp ((2 * ↑π * Complex.I) ^ 2 * ↑‖x‖ ^ 2 / (4 * (z / 2))) + (↑π / (z / 2)) ^ (↑(Module.finrank ℝ Space) / 2) * Complex.exp ((-(2 * ↑π * Complex.I)) ^ 2 * ↑‖x‖ ^ 2 / (4 * (z / 2))))).re = …
  · unfold ex inv2; congr 1
    --> ⊢ a / 2 * … = 2 * (a * ↑π / z) * (-(↑(2 * π ^ 2) / z)) ^ 0 * Complex.exp (-(↑(2 * π ^ 2) / z) * ↑(‖x‖ ^ 2))
    have : (2 * π * Complex.I) ^ 2 * (‖x‖ : ℂ) ^ 2 / (4 * (z / 2)) = -((2 * π ^ 2 : ℝ) / z) * (‖x‖ ^ 2 : ℝ) := by
      rw [mul_pow, Complex.I_sq]; push_cast; field_simp; /-> ⊢ -(2 ^ 2 * ↑‖x‖ ^ 2) = -(↑‖x‖ ^ 2 * 4) -/ ring
    rw [neg_sq, this]; generalize Complex.exp _ = e
    --> e : ℂ  ⊢ a / 2 * (… * e + … * e) = … * e
    simp; field_simp; /-> ⊢ a * e * (1 + 1) = a * 2 * e -/ ring

lemma ex_smul (u : ℝ) (a z j s) : ex (u * a) z j s = u * ex a z j s := by
  unfold ex; rw [← Complex.re_ofReal_mul]; congr 1; /-> ⊢ ↑u * a * (-z) ^ j * Complex.exp (-z * ↑s) = ↑u * (a * (-z) ^ j * Complex.exp (-z * ↑s)) -/ ring

def cpl (b c : ℕ) : ℝ := if b / 2 = c / 2 then 0 else if b % 2 = 1 ∧ c % 2 = 1 then 1 else -1
def Zc (b c : ℕ) (z : ℂ) : ℂ := if b = c then z else inv2 z
def Ac (b c : ℕ) (a z : ℂ) : ℂ := if b = c then a else cpl b c * (a * π / z)
/-- A Gaussian in channel `b`, with its transform in the two opposite channels. -/
def Atom (b : ℕ) (a z : ℂ) : Quad := fun c j s => ex (Ac b c a z) (Zc b c z) j s

lemma Atom_le (b c : ℕ) (a : ℂ) {z : ℂ} (h1 : 1.4 ≤ z.re) (h2 : 1.4 ≤ (inv2 z).re) (j : ℕ) {s h : ℝ} (hs : 0 ≤ s)
    (hh : h ≤ (Zc b c z).re) : |Atom b a z c j s| ≤ 3 * ‖a‖ * 15 ^ j * exp (-h * s) := by
  have n1 := h1.trans (Complex.re_le_norm _)
  --> n1 : 1.4 ≤ ‖z‖
  have n2 := h2.trans (Complex.re_le_norm _)
  --> n2 : 1.4 ≤ ‖inv2 z‖
  have : ‖inv2 z‖ * ‖z‖ ≤ 20 := by
    rw [inv2, norm_div, div_mul_cancel₀ _ (by linarith), Complex.norm_of_nonneg (by positivity)]
    --> ⊢ 2 * π ^ 2 ≤ 20
    nlinarith [pi_pos, pi_lt_d2]
  refine (ex_le _ _ _ _).trans ?_
  --> ⊢ ‖Ac b c a z * (-Zc b c z) ^ j‖ * rexp (-(Zc b c z).re * s) ≤ 3 * ‖a‖ * 15 ^ j * rexp (-h * s)
  rw [norm_mul, norm_pow, norm_neg]; gcongr
  --> ⊢ ‖Ac b c a z‖ ≤ 3 * ‖a‖
  · unfold Ac; split_ifs
    --> h✝ : b = c  ⊢ ‖a‖ ≤ 3 * ‖a‖
    · linarith [norm_nonneg a]
    --> h✝ : ¬b = c  ⊢ ‖↑(cpl b c) * (a * ↑π / z)‖ ≤ 3 * ‖a‖
    rw [norm_mul]
    --> ⊢ ‖↑(cpl b c)‖ * ‖a * ↑π / z‖ ≤ 3 * ‖a‖
    refine (mul_le_of_le_one_left (norm_nonneg _) (by unfold cpl; split_ifs <;> simp)).trans ?_
    --> ⊢ ‖a * ↑π / z‖ ≤ 3 * ‖a‖
    rw [norm_div, norm_mul, Complex.norm_of_nonneg pi_pos.le, div_le_iff₀ (by linarith)]
    --> ⊢ ‖a‖ * π ≤ 3 * ‖a‖ * ‖z‖
    nlinarith [norm_nonneg a, pi_le_four]
  --> ⊢ ‖Zc b c z‖ ≤ 15
  · unfold Zc; /-> ⊢ ‖if b = c then z else inv2 z‖ ≤ 15 -/ split_ifs <;> nlinarith

lemma FT_smul (u : ℝ) (f : Space → ℝ) (x) : FT (fun k => u * f k) x = u * FT f x := by
  simp only [FT, mul_assoc, integral_const_mul]

lemma Atom_adm {b : ℕ} (hb : b < 4) (a : ℂ) {z : ℂ} (h1 : 1.4 ≤ z.re) (h2 : 1.4 ≤ (inv2 z).re) :
    Adm (Atom b a z) (675 * ‖a‖) := by
  refine ⟨fun c j => by unfold Atom ex; fun_prop, fun c j _ s _ => ex_der _ _ _ _, fun c j hj s hs => ?_, fun c hc x => ?_⟩
  --> c j : ℕ;  hj : j ≤ 2;  s : ℝ;  hs : 0 ≤ s  ⊢ |Atom b a z c j s| ≤ 675 * ‖a‖ * rexp (-1.4 * s)
  · refine (Atom_le b c a h1 h2 j hs (h := 1.4) (by unfold Zc; split_ifs <;> assumption)).trans ?_
    --> ⊢ 3 * ‖a‖ * 15 ^ j * rexp (-1.4 * s) ≤ 675 * ‖a‖ * rexp (-1.4 * s)
    gcongr ?_ * _; have := norm_nonneg a; /-> this : 0 ≤ ‖a‖  ⊢ 3 * ‖a‖ * 15 ^ j ≤ 675 * ‖a‖ -/ interval_cases j <;> linarith
  --> c : ℕ;  hc : c < 2;  x : Space  ⊢ FT (dual (Atom b a z) c) x = -Atom b a z c 0 (‖x‖ ^ 2)
  have z0 : z ≠ 0 := fun h => by norm_num [h] at h1
  have p0 : (π : ℂ) ≠ 0 := by simp [pi_ne_zero]
  by_cases l : b < 2
  --> l : b < 2
  · have : dual (Atom b a z) c = fun k => (if b = c then -1 else 0) * ex (a * π / z) (inv2 z) 0 (‖k‖ ^ 2 / 2) := by
      ext k; simp only [dual, Atom, Ac, Zc, if_neg (show b ≠ 2 by omega), if_neg (show b ≠ 3 by omega), ex_smul]
      --> k : Space
      --> ⊢ (cpl b 2 * … + (-1) ^ c * (cpl b 3 * ex (a * ↑π / z) (inv2 z) 0 (‖k‖ ^ 2 / 2))) / 2 = (if b = c then -1 else 0) * ex (a * ↑π / z) (inv2 z) 0 (‖k‖ ^ 2 / 2)
      interval_cases b <;> interval_cases c <;> norm_num [cpl]
    rw [this, FT_smul, ex_FT _ (by linarith), show inv2 (inv2 z) = z by unfold inv2; push_cast; /-> ⊢ 2 * ↑π ^ 2 / (2 * ↑π ^ 2 / z) = z -/ field_simp,
      show 2 * (a * π / z * π / inv2 z) = a by unfold inv2; push_cast; /-> ⊢ 2 * (a * ↑π / z * ↑π / (2 * ↑π ^ 2 / z)) = a -/ field_simp]
    --> ⊢ (if b = c then -1 else 0) * ex a z 0 (‖x‖ ^ 2) = -Atom b a z c 0 (‖x‖ ^ 2)
    interval_cases b <;> interval_cases c <;> simp [Atom, Ac, Zc, cpl, ex]
  --> l : ¬b < 2
  · have : dual (Atom b a z) c = fun k => (-cpl b c / 2) * ex a z 0 (‖k‖ ^ 2 / 2) := by
      have e0 : ∀ z s, ex 0 z 0 s = 0 := by simp [ex]
      ext k; /-> k : Space  ⊢ dual (Atom b a z) c k = -cpl b c / 2 * ex a z 0 (‖k‖ ^ 2 / 2) -/ interval_cases b <;> interval_cases c <;> simp [dual, Atom, Ac, Zc, cpl, e0] <;> ring
    rw [this, FT_smul, ex_FT _ (by linarith), show (2 : ℂ) = (2 : ℝ) by simp]
    --> ⊢ -cpl b c / 2 * ex (↑2 * (a * ↑π / z)) (inv2 z) 0 (‖x‖ ^ 2) = -Atom b a z c 0 (‖x‖ ^ 2)
    simp only [Atom, Ac, Zc, if_neg (show b ≠ c by omega), ex_smul]; /-> ⊢ -cpl b c / 2 * (2 * ex (a * ↑π / z) (inv2 z) 0 (‖x‖ ^ 2)) = -(cpl b c * ex (a * ↑π / z) (inv2 z) 0 (‖x‖ ^ 2)) -/ ring

/-! ## Ewald's splitting -/

def kap : ℝ := √2 * π
def lam : ℝ := √√2
lemma kap_ge : 3 ≤ kap := by unfold kap; /-> ⊢ 3 ≤ √2 * π -/ nlinarith [one_lt_sqrt_two, pi_gt_three]
lemma kap_pos : 0 < kap := by linarith [kap_ge]
lemma lam_sq : lam ^ 2 = √2 := sq_sqrt (sqrt_nonneg _)
lemma lam_ge : 1 ≤ lam := one_le_sqrt.2 one_lt_sqrt_two.le
lemma lam_pos : 0 < lam := by linarith [lam_ge]

def wc (c : ℕ) (v : ℝ) : ℝ := if c < 2 then 2 * lam * exp (-(kap * v ^ 2) * (c * separation ^ 2))
  else 2 / lam * (1 + (-1) ^ c * exp (-(kap * separation ^ 2 / v ^ 2)))
@[fun_prop] lemma wc_meas (c) : Measurable (wc c) := by unfold wc; /-> ⊢ Measurable fun v => if c < 2 then 2 * lam * rexp (-(kap * v ^ 2) * (↑c * separation ^ 2)) else 2 / lam * (1 + (-1) ^ c * rexp (-(kap * separation ^ 2 / v ^ 2))) -/ split_ifs <;> fun_prop
lemma wc_bd (c v) : 0 ≤ wc c v ∧ wc c v ≤ 4 * lam := by
  have := kap_pos; have := lam_ge
  --> this✝ : 0 < kap;  this : 1 ≤ lam
  unfold wc; split_ifs
  --> h✝ : c < 2
  --> ⊢ 0 ≤ 2 * lam * rexp (-(kap * v ^ 2) * (↑c * separation ^ 2)) ∧ 2 * lam * rexp (-(kap * v ^ 2) * (↑c * separation ^ 2)) ≤ 4 * lam
  · have : exp (-(kap * v ^ 2) * (c * separation ^ 2)) ≤ 1 := exp_le_one_iff.2 (by rw [neg_mul, neg_nonpos]; /-> ⊢ 0 ≤ kap * v ^ 2 * (↑c * separation ^ 2) -/ positivity)
    exact ⟨by positivity, by nlinarith⟩
  --> h✝ : ¬c < 2
  --> ⊢ 0 ≤ 2 / lam * (1 + (-1) ^ c * rexp (-(kap * separation ^ 2 / v ^ 2))) ∧ 2 / lam * (1 + (-1) ^ c * rexp (-(kap * separation ^ 2 / v ^ 2))) ≤ 4 * lam
  have a : exp (-(kap * separation ^ 2 / v ^ 2)) ≤ 1 := exp_le_one_iff.2 (by rw [neg_nonpos]; /-> ⊢ 0 ≤ kap * separation ^ 2 / v ^ 2 -/ positivity)
  have b := exp_pos (-(kap * separation ^ 2 / v ^ 2))
  --> b : 0 < rexp (-(kap * separation ^ 2 / v ^ 2))
  have l : 2 / lam ≤ 2 := div_le_self (by norm_num) this
  have l' : 0 < 2 / lam := by positivity
  rcases neg_one_pow_eq_or ℝ c with h | h <;> rw [h] <;> constructor <;> nlinarith

def Em (c j : ℕ) (s : ℝ) : ℝ := ∫ v in Ioi 1, wc c v * (v ^ (2 * j) * exp (-(kap * s) * v ^ 2))
def Ew : Quad := fun c j s => (-kap) ^ j * Em c j s

lemma pow_gauss_int (n : ℕ) {a : ℝ} (ha : 0 < a) : Integrable fun v : ℝ => v ^ n * exp (-a * v ^ 2) := by
  simpa using integrable_rpow_mul_exp_neg_mul_sq ha (s := n) (by linarith [Nat.cast_nonneg (α := ℝ) n])
lemma Em_int (c j) {s : ℝ} (hs : 0 < s) : Integrable fun v => wc c v * (v ^ (2 * j) * exp (-(kap * s) * v ^ 2)) :=
  (pow_gauss_int _ (mul_pos kap_pos hs)).bdd_mul (wc_meas c).aestronglyMeasurable
    (.of_forall fun v => (Real.norm_of_nonneg (wc_bd c v).1).trans_le (wc_bd c v).2)
lemma Em_nonneg (c j s) : 0 ≤ Em c j s :=
  integral_nonneg fun v => mul_nonneg (wc_bd c v).1 (by rw [pow_mul]; /-> ⊢ 0 ≤ (v ^ 2) ^ j * rexp (-(kap * s) * v ^ 2) -/ positivity)

lemma Ew_der (c j) {s : ℝ} (hs : 0 < s) : HasDerivAt (Ew c j) (Ew c (j + 1) s) s := by
  have k0 := kap_pos
  --> k0 : 0 < kap
  have := (hasDerivAt_integral_of_dominated_loc_of_deriv_le (μ := volume.restrict (Ioi (1 : ℝ)))
    (F := fun s v => wc c v * (v ^ (2 * j) * exp (-(kap * s) * v ^ 2)))
    (F' := fun s v => -kap * (wc c v * (v ^ (2 * (j + 1)) * exp (-(kap * s) * v ^ 2))))
    (Ioi_mem_nhds (half_lt_self hs)) (.of_forall fun t => Measurable.aestronglyMeasurable (by fun_prop))
    (Em_int c j hs).restrict (Measurable.aestronglyMeasurable (by fun_prop))
    (.of_forall fun v t ht => by
      --> v t : ℝ;  ht : t ∈ Ioi (s / 2)
      --> ⊢ ‖-kap * (wc c v * (v ^ (2 * (j + 1)) * rexp (-(kap * t) * v ^ 2)))‖ ≤ kap * (wc c v * (v ^ (2 * (j + 1)) * rexp (-(kap * (s / 2)) * v ^ 2)))
      have := (wc_bd c v).1
      --> this : 0 ≤ wc c v
      rw [norm_mul, norm_neg, pow_mul, Real.norm_of_nonneg k0.le, Real.norm_of_nonneg (by positivity)]
      --> ⊢ kap * (wc c v * ((v ^ 2) ^ (j + 1) * rexp (-(kap * t) * v ^ 2))) ≤ kap * (wc c v * ((v ^ 2) ^ (j + 1) * rexp (-(kap * (s / 2)) * v ^ 2)))
      gcongr; /-> ⊢ s / 2 ≤ t -/ exact le_of_lt ht)
    ((Em_int c (j + 1) (half_pos hs)).const_mul kap).restrict
    (.of_forall fun v t _ => (((((hasDerivAt_id' t).const_mul kap).fun_neg.mul_const _).exp.const_mul _).const_mul _).congr_deriv
      (by ring))).2.const_mul ((-kap) ^ j)
  --> this : HasDerivAt (fun y => (-kap) ^ j * ∫ (a : ℝ) in Ioi 1, wc c a * (a ^ (2 * j) * rexp (-(kap * y) * a ^ 2))) ((-kap) ^ j * ∫ (a : ℝ) in Ioi 1, -kap * (wc c a * (a ^ (2 * (j + 1)) * rexp (-(kap * s) * a ^ 2)))) s
  refine this.congr_deriv ?_
  --> ⊢ (-kap) ^ j * ∫ (a : ℝ) in Ioi 1, -kap * (wc c a * (a ^ (2 * (j + 1)) * rexp (-(kap * s) * a ^ 2))) = Ew c (j + 1) s
  rw [integral_const_mul]; unfold Ew Em; /-> ⊢ (-kap) ^ j * (-kap * ∫ (a : ℝ) in Ioi 1, wc c a * …) = (-kap) ^ (j + 1) * ∫ (v : ℝ) in Ioi 1, wc c v * (v ^ (2 * (j + 1)) * rexp (-(kap * s) * v ^ 2)) -/ ring

lemma Ew_decay (c j) {a s : ℝ} (ha : 0 < a) (hs : a ≤ s) : |Ew c j s| ≤ |Ew c j a| * exp (-1.9 * (s - a)) := by
  simp only [Ew, abs_mul, abs_of_nonneg (Em_nonneg _ _ _), mul_assoc]
  --> ⊢ |(-kap) ^ j| * Em c j s ≤ |(-kap) ^ j| * (Em c j a * rexp (-1.9 * (s - a)))
  gcongr; unfold Em
  --> ⊢ ∫ (v : ℝ) in Ioi 1, wc c v * (v ^ (2 * j) * rexp (-(kap * s) * v ^ 2)) ≤ (∫ (v : ℝ) in Ioi 1, wc c v * (v ^ (2 * j) * rexp (-(kap * a) * v ^ 2))) * rexp (-1.9 * (s - a))
  rw [← integral_mul_const]
  --> ⊢ … ≤ ∫ (a_1 : ℝ) in Ioi 1, wc c a_1 * (a_1 ^ (2 * j) * rexp (-(kap * a) * a_1 ^ 2)) * rexp (-1.9 * (s - a))
  refine setIntegral_mono_on (Em_int c j (ha.trans_le hs)).restrict ((Em_int c j ha).mul_const _).restrict
    measurableSet_Ioi fun v (hv : 1 < v) => ?_
  --> v : ℝ;  hv : 1 < v  ⊢ … ≤ wc c v * (v ^ (2 * j) * rexp (-(kap * a) * v ^ 2)) * rexp (-1.9 * (s - a))
  have := (wc_bd c v).1
  --> this : 0 ≤ wc c v
  simp only [mul_assoc, ← exp_add]; gcongr _ * (_ * exp ?_)
  --> ⊢ -(kap * s) * v ^ 2 ≤ -(kap * a) * v ^ 2 + -1.9 * (s - a)
  have : 3 ≤ kap * v ^ 2 := by nlinarith [kap_ge, one_le_pow₀ (n := 2) hv.le]
  nlinarith

def Prof (F : ℝ → ℝ) : Prop := (∀ s, 0 < s → ContinuousAt F s) ∧ ∃ C, 0 ≤ C ∧ ∀ s, 0 < s → |F s| ≤ C * (exp (-s / 2) / √s)

lemma Prof.add {F G} (h : Prof F) (h' : Prof G) : Prof fun s => F s + G s := by
  obtain ⟨a, C, C0, b⟩ := h
  --> a : ∀ (s : ℝ), 0 < s → ContinuousAt F s;  C : ℝ;  C0 : 0 ≤ C
  --> b : ∀ (s : ℝ), 0 < s → |F s| ≤ C * (rexp (-s / 2) / √s)
  obtain ⟨a', C', C0', b'⟩ := h'
  --> a' : ∀ (s : ℝ), 0 < s → ContinuousAt G s;  C' : ℝ;  C0' : 0 ≤ C'
  --> b' : ∀ (s : ℝ), 0 < s → |G s| ≤ C' * (rexp (-s / 2) / √s)
  exact ⟨fun s hs => (a s hs).add (a' s hs), C + C', by positivity, fun s hs =>
    (abs_add_le _ _).trans (by linarith [b s hs, b' s hs])⟩

lemma Prof.tame' {F} (h : Prof F) {u : ℝ} (u0 : 0 < u) (u2 : u ≤ 2) : Tame fun x => F (‖x‖ ^ 2 / u) := by
  obtain ⟨a, C, C0, b⟩ := h
  --> a : ∀ (s : ℝ), 0 < s → ContinuousAt F s;  C : ℝ;  C0 : 0 ≤ C
  --> b : ∀ (s : ℝ), 0 < s → |F s| ≤ C * (rexp (-s / 2) / √s)
  refine ⟨fun x hx => ?_, 2 * C, by positivity, fun x hx => ?_⟩ <;> have := norm_pos_iff.2 hx
  --> x : Space;  hx : x ∈ {0}ᶜ;  this : 0 < ‖x‖  ⊢ ContinuousWithinAt (fun x => F (‖x‖ ^ 2 / u)) {0}ᶜ x
  · exact (ContinuousAt.comp (f := fun x : Space => ‖x‖ ^ 2 / u) (a _ (by positivity)) (by fun_prop)).continuousWithinAt
  --> x : Space;  hx : x ≠ 0;  this : 0 < ‖x‖
  --> ⊢ |(fun x => F (‖x‖ ^ 2 / u)) x| ≤ 2 * C * (rexp (-‖x‖ ^ 2 / 4) / ‖x‖)
  have l : ‖x‖ ^ 2 / 2 ≤ ‖x‖ ^ 2 / u := by gcongr
  calc _ ≤ _ := b _ (by positivity)
    _ ≤ C * (exp (-‖x‖ ^ 2 / 4) / (‖x‖ / 2)) := by
        gcongr C * (exp ?_ / ?_); linarith; /-> ⊢ ‖x‖ / 2 ≤ √(‖x‖ ^ 2 / u) -/ exact le_sqrt_of_sq_le (by nlinarith)
    _ = _ := by field_simp
lemma Prof.tame {F} (h : Prof F) : Tame fun x => F (‖x‖ ^ 2) := by simpa using h.tame' one_pos one_le_two
lemma Prof.tame2 {F} (h : Prof F) : Tame fun x => F (‖x‖ ^ 2 / 2) := h.tame' two_pos le_rfl

lemma Adm.prof {G C} (h : Adm G C) (c) : Prof (G c 0) := by
  refine ⟨fun s hs => (h.der c 0 (by simp) s hs).continuousAt, C, h.nonneg, fun s hs =>
    (h.bnd c 0 (by simp) s hs.le).trans (mul_le_mul_of_nonneg_left ?_ h.nonneg)⟩
  --> s : ℝ;  hs : 0 < s  ⊢ rexp (-1.4 * s) ≤ rexp (-s / 2) / √s
  rw [le_div_iff₀ (by positivity), show -s / 2 = -1.4 * s + 0.9 * s by ring, exp_add]; gcongr
  --> ⊢ √s ≤ rexp (0.9 * s)
  nlinarith [add_one_le_exp (0.9 * s), sq_sqrt hs.le, sq_nonneg (√s - 1)]

lemma Ew_prof (c) : Prof (Ew c 0) := by
  have l0 := lam_pos
  --> l0 : 0 < lam
  refine ⟨fun s hs => (Ew_der c 0 hs).continuousAt, 4 * lam * √π, by positivity, fun s hs => ?_⟩
  --> s : ℝ;  hs : 0 < s  ⊢ |Ew c 0 s| ≤ 4 * lam * √π * (rexp (-s / 2) / √s)
  simp only [Ew, pow_zero, one_mul, abs_of_nonneg (Em_nonneg _ _ _)]
  --> ⊢ Em c 0 s ≤ 4 * lam * √π * (rexp (-s / 2) / √s)
  have I := ((integrable_exp_neg_mul_sq hs).const_mul (exp (-s / 2))).const_mul (4 * lam)
  --> I : Integrable (fun x => 4 * lam * (rexp (-s / 2) * rexp (-s * x ^ 2))) volume
  refine (setIntegral_mono_on (Em_int c 0 hs).restrict I.restrict measurableSet_Ioi fun v (hv : 1 < v) => ?_).trans
    ((setIntegral_le_integral I (.of_forall fun v => by simp only [Pi.zero_apply]; positivity)).trans ?_)
  --> v : ℝ;  hv : 1 < v
  --> ⊢ wc c v * (v ^ (2 * 0) * rexp (-(kap * s) * v ^ 2)) ≤ 4 * lam * (rexp (-s / 2) * rexp (-s * v ^ 2))
  · rw [mul_zero, pow_zero, one_mul, ← exp_add]; gcongr ?_ * exp ?_
    --> ⊢ wc c v ≤ 4 * lam
    · exact (wc_bd c v).2
    --> ⊢ -(kap * s) * v ^ 2 ≤ -s / 2 + -s * v ^ 2
    have : 1 + v ^ 2 ≤ kap * v ^ 2 := by nlinarith [kap_ge, one_le_pow₀ (n := 2) hv.le]
    nlinarith
  --> ⊢ ∫ (x : ℝ), 4 * lam * (rexp (-s / 2) * rexp (-s * x ^ 2)) ≤ 4 * lam * √π * (rexp (-s / 2) / √s)
  · rw [integral_const_mul, integral_const_mul, integral_gaussian, sqrt_div pi_pos.le]; /-> ⊢ 4 * lam * (rexp (-s / 2) * (√π / √s)) ≤ 4 * lam * √π * (rexp (-s / 2) / √s) -/ exact le_of_eq (by ring)

lemma gauss_integral {a : ℝ} (ha : 0 < a) : ∫ k : Space, exp (-a * ‖k‖ ^ 2) = π / a := by
  rw [GaussianFourier.integral_rexp_neg_mul_sq_norm ha]; simp
lemma inv_sq_int : IntegrableOn (fun v : ℝ => 1 / v ^ 2) (Ioi 1) := by
  simpa using integrableOn_Ioi_rpow_of_lt (a := -2) (by norm_num) one_pos

lemma Ew_FT (c : ℕ) (x : Space) : IntegrableOn (fun v => wc c v * (√2 / v ^ 2 * exp (-(kap * ‖x‖ ^ 2 / v ^ 2)))) (Ioi 1) ∧
    FT (fun k => Ew c 0 (‖k‖ ^ 2 / 2)) x = ∫ v in Ioi 1, wc c v * (√2 / v ^ 2 * exp (-(kap * ‖x‖ ^ 2 / v ^ 2))) := by
  have k0 := kap_pos
  --> k0 : 0 < kap
  have s2 : √2 ^ 2 = 2 := sq_sqrt (by norm_num)
  have I : Integrable (fun p : ℝ × Space => exp (-(kap * p.1 ^ 2 / 2) * ‖p.2‖ ^ 2)) ((volume.restrict (Ioi 1)).prod volume) := by
    rw [integrable_prod_iff (Continuous.aestronglyMeasurable (by fun_prop))]
    --> ⊢ (∀ᵐ (x : ℝ) ∂volume.restrict (Ioi 1), Integrable (fun y => rexp (-(kap * (x, y).1 ^ 2 / 2) * ‖(x, y).2‖ ^ 2)) volume) ∧ Integrable (fun x => ∫ (y : Space), ‖rexp (-(kap * (x, y).1 ^ 2 / 2) * ‖(x, y).2‖ ^ 2)‖) (volume.restrict (Ioi 1))
    refine ⟨ae_restrict_of_forall_mem measurableSet_Ioi fun v (hv : 1 < v) => gauss_integrable (a := kap * v ^ 2 / 2) (by positivity), ?_⟩
    --> ⊢ Integrable (fun x => ∫ (y : Space), ‖rexp (-(kap * (x, y).1 ^ 2 / 2) * ‖(x, y).2‖ ^ 2)‖) (volume.restrict (Ioi 1))
    refine IntegrableOn.congr_fun (inv_sq_int.const_mul (2 * π / kap)) (fun v (hv : 1 < v) => ?_) measurableSet_Ioi
    --> v : ℝ;  hv : 1 < v
    --> ⊢ 2 * π / kap * (1 / v ^ 2) = ∫ (y : Space), ‖rexp (-(kap * (v, y).1 ^ 2 / 2) * ‖(v, y).2‖ ^ 2)‖
    simp only [Real.norm_eq_abs, abs_exp]; rw [gauss_integral (by positivity)]; /-> ⊢ 2 * π / kap * (1 / v ^ 2) = π / (kap * v ^ 2 / 2) -/ field_simp
  have cw : Continuous fun k => (wave k x).re := by unfold wave; fun_prop
  have J : Integrable (fun p : ℝ × Space => wc c p.1 * exp (-(kap * p.1 ^ 2 / 2) * ‖p.2‖ ^ 2) * (wave p.2 x).re)
      ((volume.restrict (Ioi 1)).prod volume) :=
    (I.bdd_mul (Measurable.aestronglyMeasurable (by fun_prop))
      (.of_forall fun v => (Real.norm_of_nonneg (wc_bd c v.1).1).trans_le (wc_bd c v.1).2)).mul_bdd
      (cw.comp continuous_snd).aestronglyMeasurable (.of_forall fun p => wave_re_le _ _)
  have E : EqOn (fun v => ∫ k : Space, wc c v * exp (-(kap * v ^ 2 / 2) * ‖k‖ ^ 2) * (wave k x).re)
      (fun v => wc c v * (√2 / v ^ 2 * exp (-(kap * ‖x‖ ^ 2 / v ^ 2)))) (Ioi 1) := by
    intro v (hv : 1 < v)
    --> v : ℝ;  hv : 1 < v
    --> ⊢ (fun v => ∫ (k : Space), wc c v * rexp (-(kap * v ^ 2 / 2) * ‖k‖ ^ 2) * (wave k x).re) v = (fun v => wc c v * (√2 / v ^ 2 * rexp (-(kap * ‖x‖ ^ 2 / v ^ 2)))) v
    have r : ∀ a z s : ℝ, ex a z 0 s = a * exp (-z * s) := fun a z s => by unfold ex; norm_cast; /-> a z s : ℝ  ⊢ a * (-z) ^ 0 * rexp (-z * s) = a * rexp (-z * s) -/ simp
    have := ex_FT (wc c v) (z := (kap * v ^ 2 : ℝ)) (by rw [Complex.ofReal_re]; positivity) x
    --> this : FT (fun k => ex (↑(wc c v)) (↑(kap * v ^ 2)) 0 (‖k‖ ^ 2 / 2)) x = ex (2 * (↑(wc c v) * ↑π / ↑(kap * v ^ 2))) (inv2 ↑(kap * v ^ 2)) 0 (‖x‖ ^ 2)
    rw [inv2, show (2 : ℂ) = (2 : ℝ) by simp] at this
    --> this : … = ex (↑2 * (↑(wc c v) * ↑π / ↑(kap * v ^ 2))) (↑(2 * π ^ 2) / ↑(kap * v ^ 2)) 0 (‖x‖ ^ 2)
    simp only [← Complex.ofReal_mul, ← Complex.ofReal_div, r, FT] at this
    --> this : ∫ (k : Space), wc c v * rexp (-(kap * v ^ 2) * (‖k‖ ^ 2 / 2)) * (wave k x).re = 2 * (wc c v * π / (kap * v ^ 2)) * rexp (-(2 * π ^ 2 / (kap * v ^ 2)) * ‖x‖ ^ 2)
    refine Eq.trans (by dsimp only; congr 1; ext k; congr 3; ring) (this.trans ?_)
    --> ⊢ 2 * (wc c v * π / (kap * v ^ 2)) * rexp (-(2 * π ^ 2 / (kap * v ^ 2)) * ‖x‖ ^ 2) = …
    rw [show -(2 * π ^ 2 / (kap * v ^ 2)) * ‖x‖ ^ 2 = -(kap * ‖x‖ ^ 2 / v ^ 2) by unfold kap; field_simp; /-> ⊢ -(2 * ‖x‖ ^ 2) = -(√2 ^ 2 * ‖x‖ ^ 2) -/ rw [s2]]
    --> ⊢ 2 * (wc c v * π / (kap * v ^ 2)) * rexp (-(kap * ‖x‖ ^ 2 / v ^ 2)) = …
    dsimp only; generalize exp _ = e; unfold kap; field_simp; rw [s2]; /-> e : ℝ  ⊢ 2 * wc c v * e = wc c v * 2 * e -/ ring
  refine ⟨IntegrableOn.congr_fun J.integral_prod_left E measurableSet_Ioi, ?_⟩
  --> ⊢ FT (fun k => Ew c 0 (‖k‖ ^ 2 / 2)) x = ∫ (v : ℝ) in Ioi 1, wc c v * (√2 / v ^ 2 * rexp (-(kap * ‖x‖ ^ 2 / v ^ 2)))
  rw [← setIntegral_congr_fun measurableSet_Ioi E, integral_integral_swap J]
  --> ⊢ … = ∫ (y : Space), ∫ (x_1 : ℝ) in Ioi 1, wc c x_1 * rexp (-(kap * x_1 ^ 2 / 2) * ‖y‖ ^ 2) * (wave y x).re ∂volume
  simp only [FT, Ew, Em, mul_zero, pow_zero, one_mul, ← integral_mul_const]
  --> ⊢ ∫ (k : Space), ∫ (a : ℝ) in Ioi 1, wc c a * rexp (-(kap * (‖k‖ ^ 2 / 2)) * a ^ 2) * (wave k x).re = …
  congr 1; ext k; congr 1; ext v; congr 3; /-> k : Space;  v : ℝ  ⊢ -(kap * (‖k‖ ^ 2 / 2)) * v ^ 2 = -(kap * v ^ 2 / 2) * ‖k‖ ^ 2 -/ ring

lemma inv_subst (f : ℝ → ℝ) : ∫ v in Ioo 0 1, f v = ∫ v in Ioi (1 : ℝ), (v ^ 2)⁻¹ * f v⁻¹ := by
  have := integral_image_eq_integral_abs_deriv_smul (s := Ioi (1 : ℝ)) measurableSet_Ioi
    (fun v (hv : 1 < v) => (hasDerivAt_inv (by positivity)).hasDerivWithinAt) inv_injective.injOn f
  --> this : ∫ (x : ℝ) in Inv.inv '' Ioi 1, f x = ∫ (x : ℝ) in Ioi 1, |(-(x ^ 2)⁻¹)| • f x⁻¹
  simpa [inv_Ioi₀] using this

/-- Four slacks that add up to the Coulomb potentials. -/
def Good (F : Quad) : Prop := (∀ c, Prof (F c 0)) ∧
  ∀ c : ℕ, c < 2 → ∀ x : Space, x ≠ 0 → F c 0 (‖x‖ ^ 2) + FT (dual F c) x = 1 / √(‖x‖ ^ 2 + c * separation ^ 2)

lemma FT_dual {F : Quad} (h : ∀ c, Prof (F c 0)) (c x) : FT (dual F c) x =
    (FT (fun k => F 2 0 (‖k‖ ^ 2 / 2)) x + (-1) ^ c * FT (fun k => F 3 0 (‖k‖ ^ 2 / 2)) x) / 2 := by
  unfold FT
  --> ⊢ ∫ (k : Space), dual F c k * (wave k x).re = ((∫ (k : Space), (fun k => F 2 0 (‖k‖ ^ 2 / 2)) k * (wave k x).re) + (-1) ^ c * ∫ (k : Space), (fun k => F 3 0 (‖k‖ ^ 2 / 2)) k * (wave k x).re) / 2
  rw [← integral_const_mul, ← integral_add (integrable_mul_wave (h 2).tame2.int x)
    ((integrable_mul_wave (h 3).tame2.int x).const_mul _), ← integral_div]
  --> ⊢ … = ∫ (a : Space), (F 2 0 (‖a‖ ^ 2 / 2) * (wave a x).re + (-1) ^ c * (F 3 0 (‖a‖ ^ 2 / 2) * (wave a x).re)) / 2
  congr 1; ext k; unfold dual; /-> k : Space  ⊢ (F 2 0 (‖k‖ ^ 2 / 2) + (-1) ^ c * F 3 0 (‖k‖ ^ 2 / 2)) / 2 * (wave k x).re = (F 2 0 (‖k‖ ^ 2 / 2) * (wave k x).re + (-1) ^ c * (F 3 0 (‖k‖ ^ 2 / 2) * (wave k x).re)) / 2 -/ ring

lemma Ew_good : Good Ew := by
  refine ⟨Ew_prof, fun c hc x hx => ?_⟩
  --> c : ℕ;  hc : c < 2;  x : Space;  hx : x ≠ 0
  --> ⊢ Ew c 0 (‖x‖ ^ 2) + FT (dual Ew c) x = 1 / √(‖x‖ ^ 2 + ↑c * separation ^ 2)
  have k0 := kap_pos
  --> k0 : 0 < kap
  have l0 := lam_pos
  --> l0 : 0 < lam
  have := norm_pos_iff.2 hx
  --> this : 0 < ‖x‖
  set R := ‖x‖ ^ 2 + c * separation ^ 2 with hR
  --> ⊢ Ew c 0 (‖x‖ ^ 2) + FT (dual Ew c) x = 1 / √R
  have R0 : 0 < R := by positivity
  have a : Ew c 0 (‖x‖ ^ 2) = ∫ v in Ioi 1, 2 * lam * exp (-(kap * R) * v ^ 2) := by
    simp only [Ew, Em, mul_zero, pow_zero, one_mul, wc, if_pos hc]
    --> ⊢ ∫ (v : ℝ) in Ioi 1, 2 * lam * rexp (-(kap * v ^ 2) * (↑c * separation ^ 2)) * rexp (-(kap * ‖x‖ ^ 2) * v ^ 2) = …
    congr 1; ext v; rw [mul_assoc, ← exp_add, hR]; congr 2; /-> v : ℝ  ⊢ -(kap * v ^ 2) * (↑c * separation ^ 2) + -(kap * ‖x‖ ^ 2) * v ^ 2 = -(kap * (‖x‖ ^ 2 + ↑c * separation ^ 2)) * v ^ 2 -/ ring
  have b : FT (dual Ew c) x = ∫ v in Ioc 0 1, 2 * lam * exp (-(kap * R) * v ^ 2) := by
    rw [FT_dual Ew_prof, (Ew_FT 2 x).2, (Ew_FT 3 x).2, ← integral_const_mul, ← integral_add (Ew_FT 2 x).1 ((Ew_FT 3 x).1.const_mul _),
      ← integral_div, integral_Ioc_eq_integral_Ioo, inv_subst]
    --> ⊢ ∫ (a : ℝ) in Ioi 1, (wc 2 a * (√2 / a ^ 2 * rexp (-(kap * ‖x‖ ^ 2 / a ^ 2))) + (-1) ^ c * (wc 3 a * (√2 / a ^ 2 * rexp (-(kap * ‖x‖ ^ 2 / a ^ 2))))) / 2 = ∫ (v : ℝ) in Ioi 1, (v ^ 2)⁻¹ * (2 * lam * rexp (-(kap * R) * v⁻¹ ^ 2))
    congr 1; ext v
    --> v : ℝ
    --> ⊢ (wc 2 v * (√2 / v ^ 2 * rexp (-(kap * ‖x‖ ^ 2 / v ^ 2))) + (-1) ^ c * (wc 3 v * (√2 / v ^ 2 * rexp (-(kap * ‖x‖ ^ 2 / v ^ 2))))) / 2 = …
    rw [show -(kap * R) * v⁻¹ ^ 2 = -(kap * ‖x‖ ^ 2 / v ^ 2) + c * -(kap * separation ^ 2 / v ^ 2) by rw [hR]; /-> ⊢ -(kap * (‖x‖ ^ 2 + ↑c * separation ^ 2)) * v⁻¹ ^ 2 = … -/ ring,
      exp_add, exp_nat_mul, ← lam_sq, wc, wc, if_neg (by simp), if_neg (by simp)]
    --> ⊢ (2 / lam * (1 + (-1) ^ 2 * rexp (-(kap * separation ^ 2 / v ^ 2))) * (lam ^ 2 / v ^ 2 * rexp (-(kap * ‖x‖ ^ 2 / v ^ 2))) + (-1) ^ c * (2 / lam * (1 + (-1) ^ 3 * rexp (-(kap * separation ^ 2 / v ^ 2))) * (lam ^ 2 / v ^ 2 * rexp (-(kap * ‖x‖ ^ 2 / v ^ 2))))) / 2 = (v ^ 2)⁻¹ * (2 * lam * (rexp (-(kap * ‖x‖ ^ 2 / v ^ 2)) * rexp (-(kap * separation ^ 2 / v ^ 2)) ^ c))
    generalize exp _ = e; generalize exp _ = e'
    --> e e' : ℝ
    --> ⊢ (2 / lam * (1 + (-1) ^ 2 * e) * (lam ^ 2 / v ^ 2 * e') + (-1) ^ c * (2 / lam * (1 + (-1) ^ 3 * e) * (lam ^ 2 / v ^ 2 * e'))) / 2 = (v ^ 2)⁻¹ * (2 * lam * (e' * e ^ c))
    interval_cases c <;> field_simp <;> ring
  have I := (integrable_exp_neg_mul_sq (mul_pos k0 R0)).const_mul (2 * lam)
  --> I : Integrable (fun x => 2 * lam * rexp (-(kap * R) * x ^ 2)) volume
  rw [a, b, add_comm, ← setIntegral_union Ioc_disjoint_Ioi_same measurableSet_Ioi I.restrict I.restrict,
    Ioc_union_Ioi_eq_Ioi zero_le_one, integral_const_mul, integral_gaussian_Ioi,
    show π / (kap * R) = (1 / (lam * √R)) ^ 2 by rw [div_pow, mul_pow, lam_sq, sq_sqrt R0.le, kap]; /-> ⊢ π / (√2 * π * R) = 1 ^ 2 / (√2 * R) -/ field_simp,
    sqrt_sq (by positivity)]
  --> ⊢ 2 * lam * (1 / (lam * √R) / 2) = 1 / √R
  field_simp

lemma Adm.good {G C} (h : Adm G C) : Good fun c j s => Ew c j s + G c j s := by
  refine ⟨fun c => (Ew_prof c).add (h.prof c), fun c hc x hx => ?_⟩
  --> c : ℕ;  hc : c < 2;  x : Space;  hx : x ≠ 0
  --> ⊢ (fun c j s => Ew c j s + G c j s) c 0 (‖x‖ ^ 2) + FT (dual (fun c j s => Ew c j s + G c j s) c) x = 1 / √(‖x‖ ^ 2 + ↑c * separation ^ 2)
  have I : ∀ F : Quad, (∀ c, Prof (F c 0)) → Integrable (dual F c) := fun F h =>
    ((h 2).tame2.int.add ((h 3).tame2.int.const_mul _)).div_const 2
  have : FT (dual (fun c j s => Ew c j s + G c j s) c) x = FT (dual Ew c) x + FT (dual G c) x := by
    unfold FT; rw [← integral_add (integrable_mul_wave (I _ Ew_prof) x) (integrable_mul_wave (I _ h.prof) x)]
    --> ⊢ ∫ (k : Space), dual (fun c j s => Ew c j s + G c j s) c k * (wave k x).re = ∫ (a : Space), dual Ew c a * (wave a x).re + dual G c a * (wave a x).re
    congr 1; ext k; unfold dual; /-> k : Space  ⊢ ((fun c j s => Ew c j s + G c j s) 2 0 (‖k‖ ^ 2 / 2) + (-1) ^ c * (fun c j s => Ew c j s + G c j s) 3 0 (‖k‖ ^ 2 / 2)) / 2 * (wave k x).re = (Ew 2 0 (‖k‖ ^ 2 / 2) + (-1) ^ c * Ew 3 0 (‖k‖ ^ 2 / 2)) / 2 * (wave k x).re + (G 2 0 (‖k‖ ^ 2 / 2) + (-1) ^ c * G 3 0 (‖k‖ ^ 2 / 2)) / 2 * (wave k x).re -/ ring
  rw [this, h.four c hc, ← Ew_good.2 c hc x hx]; /-> ⊢ … + (FT (dual Ew c) x + -G c 0 (‖x‖ ^ 2)) = Ew c 0 (‖x‖ ^ 2) + FT (dual Ew c) x -/ ring

def side (F : Quad) (c : ℕ) (k : Space) : ℝ := F c 0 (‖k‖ ^ 2 / 2)
lemma Good.w0 {F} (h : Good F) (x) (hx : x ≠ 0) : W0 (side F 2) (side F 3) x = F 0 0 (‖x‖ ^ 2) := by
  have := h.2 0 (by simp) x hx
  --> this : F 0 0 (‖x‖ ^ 2) + FT (dual F 0) x = 1 / √(‖x‖ ^ 2 + ↑0 * separation ^ 2)
  unfold dual at this; simp at this; /-> this : F 0 0 (‖x‖ ^ 2) + FT (fun k => (F 2 0 (‖k‖ ^ 2 / 2) + F 3 0 (‖k‖ ^ 2 / 2)) / 2) x = ‖x‖⁻¹ -/ simp [W0, side, ← this]
lemma Good.w1 {F} (h : Good F) (x) (hx : x ≠ 0) : W1 (side F 2) (side F 3) x = F 1 0 (‖x‖ ^ 2) := by
  have := h.2 1 (by simp) x hx
  --> this : F 1 0 (‖x‖ ^ 2) + FT (dual F 1) x = 1 / √(‖x‖ ^ 2 + ↑1 * separation ^ 2)
  unfold dual at this; simp [← sub_eq_add_neg] at this; /-> this : F 1 0 (‖x‖ ^ 2) + FT (fun k => (F 2 0 (‖k‖ ^ 2 / 2) - F 3 0 (‖k‖ ^ 2 / 2)) / 2) x = (√(‖x‖ ^ 2 + separation ^ 2))⁻¹ -/ simp [W1, across, side, ← this]

/-- The sum over the nonzero points of the square lattice, or over the centres of its cells. -/
def Lat (c : ℕ) (f : ℝ → ℝ) : ℝ :=
  ∑' g : ℤ × ℤ, if c % 2 = 0 then (if g = 0 then 0 else f (‖pt (zp g)‖ ^ 2)) else f (‖pt (zp g - half)‖ ^ 2)

lemma tsum_even (f : ℤ × ℤ → ℝ) : (∑' g : ℤ × ℤ, if Even (g.1 + g.2) then f g else 0) = ∑' g : ℤ × ℤ, f (g.1 + g.2, g.1 - g.2) := by
  rw [← Function.Injective.tsum_eq (g := fun g : ℤ × ℤ => (g.1 + g.2, g.1 - g.2)) (fun a b h => by grind)]
  --> ⊢ (∑' (c : ℤ × ℤ), if Even ((c.1 + c.2, c.1 - c.2).1 + (c.1 + c.2, c.1 - c.2).2) then f (c.1 + c.2, c.1 - c.2) else 0) = …
  · congr 1; ext g; /-> g : ℤ × ℤ  ⊢ (if Even ((g.1 + g.2, g.1 - g.2).1 + (g.1 + g.2, g.1 - g.2).2) then f (g.1 + g.2, g.1 - g.2) else 0) = f (g.1 + g.2, g.1 - g.2) -/ exact if_pos ⟨g.1, by simp⟩
  --> ⊢ (Function.support fun g => if Even (g.1 + g.2) then f g else 0) ⊆ range fun g => (g.1 + g.2, g.1 - g.2)
  · intro g hg
    --> g : ℤ × ℤ;  hg : g ∈ Function.support fun g => if Even (g.1 + g.2) then f g else 0
    --> ⊢ g ∈ range fun g => (g.1 + g.2, g.1 - g.2)
    obtain ⟨r, hr⟩ : Even (g.1 + g.2) := by by_contra h; /-> h : ¬Even (g.1 + g.2)  ⊢ False -/ simp [h] at hg
    exact ⟨(r, g.1 - r), by grind⟩
lemma tsum_odd (f : ℤ × ℤ → ℝ) : (∑' g : ℤ × ℤ, if Even (g.1 + g.2) then 0 else f g) = ∑' g : ℤ × ℤ, f (g.1 + g.2 - 1, g.1 - g.2) := by
  rw [← Function.Injective.tsum_eq (g := fun g : ℤ × ℤ => (g.1 + g.2 - 1, g.1 - g.2)) (fun a b h => by grind)]
  --> ⊢ (∑' (c : ℤ × ℤ), if Even ((c.1 + c.2 - 1, c.1 - c.2).1 + (c.1 + c.2 - 1, c.1 - c.2).2) then 0 else f (c.1 + c.2 - 1, c.1 - c.2)) = …
  · congr 1; ext g; /-> g : ℤ × ℤ  ⊢ (if Even ((g.1 + g.2 - 1, g.1 - g.2).1 + (g.1 + g.2 - 1, g.1 - g.2).2) then 0 else f (g.1 + g.2 - 1, g.1 - g.2)) = f (g.1 + g.2 - 1, g.1 - g.2) -/ exact if_neg (by grind)
  --> ⊢ (Function.support fun g => if Even (g.1 + g.2) then 0 else f g) ⊆ range fun g => (g.1 + g.2 - 1, g.1 - g.2)
  · intro g hg
    --> g : ℤ × ℤ;  hg : g ∈ Function.support fun g => if Even (g.1 + g.2) then 0 else f g
    --> ⊢ g ∈ range fun g => (g.1 + g.2 - 1, g.1 - g.2)
    obtain ⟨r, hr⟩ : Odd (g.1 + g.2) := by rw [← Int.not_even_iff_odd]; intro h; /-> h : Even (g.1 + g.2)  ⊢ False -/ simp [h] at hg
    exact ⟨(r + 1, g.1 - r), by grind⟩

lemma Good.slack_eq {F} (h : Good F) : slack (side F 2) (side F 3) = ∑ c ∈ Finset.range 4, Lat c (F c 0) := by
  simp only [slack, Finset.sum_range_succ, Finset.sum_range_zero, zero_add, Lat]
  congr 1; congr 1; congr 1
  --> ⊢ (∑' (g : ℤ × ℤ), if g = 0 then 0 else W0 (side F 2) (side F 3) (pt (zp g))) = ∑' (g : ℤ × ℤ), if True then if g = 0 then 0 else F 0 0 (‖pt (zp g)‖ ^ 2) else F 0 0 (‖pt (zp g - half)‖ ^ 2)
  · congr 1; ext g; by_cases g0 : g = 0
    --> g : ℤ × ℤ;  g0 : g = 0  ⊢ (if g = 0 then 0 else …) = …
    · simp [g0]
    --> g : ℤ × ℤ;  g0 : ¬g = 0  ⊢ (if g = 0 then 0 else …) = …
    · simp [g0, h.w0 _ (zp_ne g0)]
  --> ⊢ ∑' (g : ℤ × ℤ), W1 (side F 2) (side F 3) (pt (zp g - half)) = ∑' (g : ℤ × ℤ), if 1 % 2 = 0 then if g = 0 then 0 else F 1 0 (‖pt (zp g)‖ ^ 2) else F 1 0 (‖pt (zp g - half)‖ ^ 2)
  · simp [h.w1 _ (half_ne _)]
  --> ⊢ (∑' (g : ℤ × ℤ), if g ≠ 0 ∧ Even (g.1 + g.2) then side F 2 (pt (zp g)) else 0) = ∑' (g : ℤ × ℤ), if True then if g = 0 then 0 else F 2 0 (‖pt (zp g)‖ ^ 2) else F 2 0 (‖pt (zp g - half)‖ ^ 2)
  · refine Eq.trans (by congr 1; ext g; grind) ((tsum_even fun g => if g = 0 then 0 else side F 2 (pt (zp g))).trans ?_)
    --> ⊢ (∑' (g : ℤ × ℤ), if (g.1 + g.2, g.1 - g.2) = 0 then 0 else side F 2 (pt (zp (g.1 + g.2, g.1 - g.2)))) = …
    congr 1; ext g; rw [if_true]
    --> g : ℤ × ℤ  ⊢ (if (g.1 + g.2, g.1 - g.2) = 0 then 0 else …) = …
    refine if_congr (by simp [Prod.ext_iff]; omega) rfl ?_
    --> ⊢ side F 2 (pt (zp (g.1 + g.2, g.1 - g.2))) = F 2 0 (‖pt (zp g)‖ ^ 2)
    simp only [side, pt_sq, zp]; congr 1; push_cast; /-> ⊢ ((↑g.1 + ↑g.2) ^ 2 + (↑g.1 - ↑g.2) ^ 2) / 2 = ↑g.1 ^ 2 + ↑g.2 ^ 2 -/ ring
  --> ⊢ (∑' (g : ℤ × ℤ), if Even (g.1 + g.2) then 0 else side F 3 (pt (zp g))) = ∑' (g : ℤ × ℤ), if 3 % 2 = 0 then if g = 0 then 0 else F 3 0 (‖pt (zp g)‖ ^ 2) else F 3 0 (‖pt (zp g - half)‖ ^ 2)
  · rw [tsum_odd]; congr 1; ext g; rw [if_neg (by simp)]
    --> g : ℤ × ℤ  ⊢ side F 3 (pt (zp (g.1 + g.2 - 1, g.1 - g.2))) = F 3 0 (‖pt (zp g - half)‖ ^ 2)
    simp only [side, pt_sq, zp, half, Prod.fst_sub, Prod.snd_sub]; congr 1; push_cast; /-> ⊢ ((↑g.1 + ↑g.2 - 1) ^ 2 + (↑g.1 - ↑g.2) ^ 2) / 2 = (↑g.1 - 1 / 2) ^ 2 + (↑g.2 - 1 / 2) ^ 2 -/ ring

def val (F : Quad) : ℝ := -(∑ c ∈ Finset.range 4, FT (side F c) 0) / 4

lemma Good.value_eq {F} (h : Good F) : value (side F 2) (side F 3) = val F := by
  have a : ∫ z, WW (side F 2) (side F 3) z = ∫ z : Space, F 0 0 (‖z‖ ^ 2) + F 1 0 (‖z‖ ^ 2) :=
    integral_congr_ae (ae_ne_zero.mono fun x hx => by simp [WW, h.w0 x hx, h.w1 x hx])
  have b : ∀ c, ∫ z : Space, F c 0 (‖z‖ ^ 2) = 2⁻¹ * ∫ k, side F c k := fun c => by
    --> c : ℕ  ⊢ ∫ (z : Space), F c 0 (‖z‖ ^ 2) = 2⁻¹ * ∫ (k : Space), side F c k
    simpa [side, norm_smul, mul_pow] using Measure.integral_comp_smul volume (side F c) √2
  rw [value, a, integral_add (h.1 0).tame.int (h.1 1).tame.int, b, b]
  --> ⊢ -(((2⁻¹ * ∫ (k : Space), side F 0 k) + 2⁻¹ * ∫ (k : Space), side F 1 k) + ((∫ (k : Space), side F 2 k) + ∫ (k : Space), side F 3 k) / 2) / 2 = val F
  simp [val, FT, wave, Finset.sum_range_succ]; /-> ⊢ (-(… / 2) + (-(2⁻¹ * ∫ (k : Space), side F 1 k) + -(2⁻¹ * ∫ (k : Space), side F 0 k))) / 2 = ((-∫ (k : Space), side F 3 k) + ((-∫ (k : Space), side F 2 k) + ((-∫ (k : Space), side F 1 k) + -∫ (k : Space), side F 0 k))) / 4 -/ ring

/-- Ewald's sum for the energy per electron of the staggered square lattices. -/
def Elat : ℝ := val Ew + (∑ c ∈ Finset.range 4, Lat c (Ew c 0)) / 2

lemma Good.limit {F} (h : Good F) : Tendsto (fun n => coulomb n (layer 0 n) (layer half n) / n ^ 2) atTop
    (𝓝 (2 * (val F + (∑ c ∈ Finset.range 4, Lat c (F c 0)) / 2))) := by
  convert crystal (p := side F 2) (m := side F 3) (h.1 2).tame2 (h.1 3).tame2 ((h.1 0).tame.congr h.w0) ((h.1 1).tame.congr h.w1) using 2
  --> ⊢ 2 * … = 2 * value (side F 2) (side F 3) + slack (side F 2) (side F 3)
  rw [h.value_eq, h.slack_eq]; /-> ⊢ 2 * (val F + (∑ c ∈ Finset.range 4, Lat c (F c 0)) / 2) = 2 * val F + ∑ c ∈ Finset.range 4, Lat c (F c 0) -/ ring

theorem not_claim {b : ℝ} (h : Elat < b) : ¬Claim b := upper_bound Ew_good.limit h

theorem Good.claim {F} (h : Good F) (pos : ∀ c, c < 4 → ∀ s, 0 < s → 0 ≤ F c 0 s) {b : ℝ} (hb : b < val F) : Claim b := by
  refine lower_bound (p := side F 2) (m := side F 3) (h.1 2).tame2.int (h.1 3).tame2.int
    (((h.1 0).tame.congr h.w0).int.add ((h.1 1).tame.congr h.w1).int) (fun x hx => ?_) (h.value_eq ▸ hb)
  --> x : Space;  hx : x ≠ 0
  --> ⊢ 0 ≤ W0 (side F 2) (side F 3) x ∧ 0 ≤ W1 (side F 2) (side F 3) x ∧ 0 ≤ side F 2 x ∧ 0 ≤ side F 3 x
  have := norm_pos_iff.2 hx
  --> this : 0 < ‖x‖
  rw [h.w0 x hx, h.w1 x hx]
  --> ⊢ 0 ≤ F 0 0 (‖x‖ ^ 2) ∧ 0 ≤ F 1 0 (‖x‖ ^ 2) ∧ 0 ≤ side F 2 x ∧ 0 ≤ side F 3 x
  refine ⟨?_, ?_, ?_, ?_⟩ <;> exact pos _ (by simp) _ (by positivity)

theorem Good.sharp {F} (h : Good F) (z : ∀ c, c < 4 → Lat c (F c 0) = 0) : val F = Elat := by
  have := tendsto_nhds_unique h.limit Ew_good.limit
  --> this : 2 * (val F + (∑ c ∈ Finset.range 4, Lat c (F c 0)) / 2) = 2 * (val Ew + (∑ c ∈ Finset.range 4, Lat c (Ew c 0)) / 2)
  rw [Finset.sum_eq_zero fun c hc => z c (Finset.mem_range.1 hc)] at this
  --> this : 2 * (val F + 0 / 2) = 2 * (val Ew + (∑ c ∈ Finset.range 4, Lat c (Ew c 0)) / 2)
  unfold Elat; /-> ⊢ val F = val Ew + (∑ c ∈ Finset.range 4, Lat c (Ew c 0)) / 2 -/ linarith

end Bilayer
end

/-! ## Fourier interpolation at periodic nodes, and tests of positivity -/
noncomputable section
namespace Bilayer
open Real Filter Topology Set MeasureTheory
open scoped BoundedContinuousFunction

lemma neumann {K : ℕ → ℕ → ℝ} {a b : ℕ → ℝ} {ε : ℝ} (hb : Summable b) (b2 : ∑' i, b i ≤ 1 / 2)
    (hK : ∀ i k, |K i k| ≤ b k) (ha : ∀ i, |a i| ≤ ε) :
    ∃ u : ℕ → ℝ, (∀ i, |u i| ≤ 2 * ε) ∧ ∀ i, HasSum (fun k => K i k * u k) (a i - u i) := by
  have B : ∀ (u : ℕ →ᵇ ℝ) i k, ‖K i k * u k‖ ≤ b k * ‖u‖ := fun u i k =>
    norm_mul_le_of_le (hK i k) (u.norm_coe_le_norm k)
  have S : ∀ (u : ℕ →ᵇ ℝ) i, Summable fun k => K i k * u k := fun u i => (hb.mul_right _).of_norm_bounded (B u i)
  have N : ∀ (u : ℕ →ᵇ ℝ) i, ‖∑' k, K i k * u k‖ ≤ 1 / 2 * ‖u‖ := fun u i =>
    (tsum_of_norm_bounded (hb.hasSum.mul_right _) (B u i)).trans (by gcongr)
  let T : (ℕ →ᵇ ℝ) → ℕ →ᵇ ℝ := fun u => .ofNormedAddCommGroupDiscrete (fun i => a i - ∑' k, K i k * u k) _
    fun i => norm_sub_le_of_le (ha i) (N u i)
  have hT : ContractingWith (1 / 2) T := by
    refine ⟨by norm_num, .of_dist_le_mul fun u v => (BoundedContinuousFunction.dist_le (by positivity)).2 fun i => ?_⟩
    --> u v : ℕ →ᵇ ℝ;  i : ℕ  ⊢ dist ((T u) i) ((T v) i) ≤ ↑(1 / 2) * dist u v
    have := N (v - u) i
    --> this : ‖∑' (k : ℕ), K i k * (v - u) k‖ ≤ 1 / 2 * ‖v - u‖
    simp only [BoundedContinuousFunction.sub_apply, mul_sub, (S v i).tsum_sub (S u i)] at this
    --> this : ‖∑' (b : ℕ), K i b * v b - ∑' (b : ℕ), K i b * u b‖ ≤ 1 / 2 * ‖v - u‖
    rw [dist_comm u, dist_eq_norm, dist_eq_norm]
    --> ⊢ ‖(T u) i - (T v) i‖ ≤ ↑(1 / 2) * ‖v - u‖
    change ‖(a i - ∑' k, K i k * u k) - (a i - ∑' k, K i k * v k)‖ ≤ _
    --> ⊢ ‖a i - ∑' (k : ℕ), K i k * u k - (a i - ∑' (k : ℕ), K i k * v k)‖ ≤ ↑(1 / 2) * ‖v - u‖
    simpa using this
  obtain ⟨u, hu⟩ : ∃ u, T u = u := ⟨_, hT.fixedPoint_isFixedPt⟩
  have e : ∀ i, a i - ∑' k, K i k * u k = u i := fun i => congrArg (· i) hu
  have e0 := (abs_nonneg _).trans (ha 0)
  --> e0 : 0 ≤ ε
  have : ‖u‖ ≤ ε + 1 / 2 * ‖u‖ := (BoundedContinuousFunction.norm_le (by positivity)).2 fun i =>
    e i ▸ norm_sub_le_of_le (ha i) (N u i)
  exact ⟨u, fun i => (u.norm_coe_le_norm i).trans (by linarith), fun i => by
    --> i : ℕ
    convert (S u i).hasSum using 1; /-> ⊢ a i - u i = ∑' (b : ℕ), K i b * u b -/ linarith [e i]⟩

def pos (c n : ℕ) : ℝ := n + 1 - (c % 2 : ℕ) / 2
lemma pos_ge (c n : ℕ) : n + 1 / 2 ≤ pos c n := by
  have : ((c % 2 : ℕ) : ℝ) ≤ 1 := by norm_cast; /-> ⊢ c % 2 ≤ 1 -/ omega
  unfold pos; /-> ⊢ ↑n + 1 / 2 ≤ ↑n + 1 - ↑(c % 2) / 2 -/ linarith
lemma pos_pos (c n) : 0 < pos c n := lt_of_lt_of_le (by positivity) (pos_ge c n)

def om : ℂ := (π / 8 : ℝ) * Complex.I
def zz (t : ℝ) : ℂ := (1.4 : ℝ) - om * t
lemma zz_re (t) : (zz t).re = 1.4 := by simp only [zz, om, Complex.sub_re, Complex.ofReal_re]; /-> ⊢ 1.4 - (↑(π / 8) * Complex.I * ↑t).re = 1.4 -/ simp
lemma zz_im (t) : (zz t).im = -(π / 8 * t) := by simp only [zz, om, Complex.sub_im, Complex.ofReal_im]; /-> ⊢ 0 - (↑(π / 8) * Complex.I * ↑t).im = -(π / 8 * t) -/ simp
lemma zz_bd {t : ℝ} (ht : |t| ≤ 9) : ‖zz t‖ ≤ 3.9 ∧ 1.9 ≤ (inv2 (zz t)).re := by
  have h : (π / 8 * t) ^ 2 ≤ (3.15 / 8 * 9) ^ 2 := by
    rw [mul_pow, ← sq_abs t, ← mul_pow]; gcongr; /-> ⊢ π ≤ 3.15 -/ exact pi_lt_d2.le
  have n : Complex.normSq (zz t) = 1.96 + (π / 8 * t) ^ 2 := by rw [Complex.normSq_apply, zz_re, zz_im]; /-> ⊢ 1.4 * 1.4 + -(π / 8 * t) * -(π / 8 * t) = 1.96 + (π / 8 * t) ^ 2 -/ ring
  constructor
  --> ⊢ ‖zz t‖ ≤ 3.9
  · nlinarith [Complex.sq_norm (zz t)]
  --> ⊢ 1.9 ≤ (inv2 (zz t)).re
  rw [inv2, Complex.div_re, Complex.ofReal_re, Complex.ofReal_im, zero_mul, zero_div, add_zero, n, zz_re,
    le_div_iff₀ (by positivity)]
  --> ⊢ 1.9 * (1.96 + (π / 8 * t) ^ 2) ≤ 2 * π ^ 2 * 1.4
  nlinarith [pi_gt_d2]
lemma exp_zz (t s : ℝ) : Complex.exp (-zz t * s) = exp (-1.4 * s) * ee (t * s / 16) := by
  rw [ee, Complex.ofReal_exp, ← Complex.exp_add, zz, om]; congr 1; push_cast; /-> ⊢ -(1.4 - ↑π / 8 * Complex.I * ↑t) * ↑s = -1.4 * ↑s + 2 * ↑π * (↑t * ↑s / 16) * Complex.I -/ ring

/-- The cardinal function of a distant node. -/
lemma cardinal {c j : ℕ} (hc : c < 4) (hj : j < 2) (n : ℕ) (fl : ℕ → Prop) (p : ℕ → ℕ → ℂ) {T : ℝ}
    (hp : ∀ i, i < 2 → ∀ k, k < 2 → ∀ m, fl m → ∑ l ∈ Finset.range 18, p i l * l ^ k * ee (l * (m - n) / 16) =
      if i = k ∧ m % 16 = n % 16 then 1 else 0) (hT : ∀ i, i < 2 → ∑ l ∈ Finset.range 18, ‖p i l‖ ≤ T) :
    ∃ G, Adm G (7425 * T * exp (-0.25 * pos c n)) ∧
      (∀ k, k < 2 → ∀ m, fl m → exp (1.65 * pos c m) * G c k (pos c m) = if k = j ∧ m = n then 1 else 0) ∧
      ∀ d, c ≠ d → ∀ k, k < 2 → ∀ s, 0 ≤ s → |G d k s| ≤ 495 * T * exp (-0.25 * pos c n) * exp (-1.65 * s) := by
  have o1 : 0.39 ≤ ‖om‖ := by simp [om, abs_of_pos pi_pos]; /-> ⊢ 0.39 ≤ π / 8 -/ linarith [pi_gt_d2]
  have o0 : om ≠ 0 := norm_pos_iff.1 (by linarith)
  obtain ⟨α, hα⟩ : ∃ α : ℂ, α = if j = 0 then 1 else 0 := ⟨_, rfl⟩
  obtain ⟨β, hβ⟩ : ∃ β : ℝ → ℂ, β = fun t => (α * zz t + (1 - α)) / om := ⟨_, rfl⟩
  obtain ⟨A, hA⟩ : ∃ A : ℝ → ℕ → ℂ, A = fun t l => (α * p 0 l + β t * p 1 l) *
    Complex.exp ((zz (l + t) - (1.65 : ℝ)) * pos c n) := ⟨_, rfl⟩
  have hz : ∀ t ∈ Ioc (-9 : ℝ) (-9 + 1), ∀ l : ℕ, l < 18 → |l + t| ≤ 9 := fun t ht l hl => by
    --> t : ℝ;  ht : t ∈ Ioc (-9) (-9 + 1);  l : ℕ;  hl : l < 18  ⊢ |↑l + t| ≤ 9
    have : (l : ℝ) ≤ 17 := by norm_cast; /-> ⊢ l ≤ 17 -/ omega
    rw [abs_le]; /-> ⊢ -9 ≤ ↑l + t ∧ ↑l + t ≤ 9 -/ constructor <;> linarith [ht.1, ht.2, Nat.cast_nonneg (α := ℝ) l]
  have mass : ∀ t ∈ Ioc (-9 : ℝ) (-9 + 1), ∑ l ∈ Finset.range 18, ‖A t l‖ ≤ 11 * T * exp (-0.25 * pos c n) := by
    intro t ht
    --> t : ℝ;  ht : t ∈ Ioc (-9) (-9 + 1)
    have a : ‖α‖ ≤ 1 := by rw [hα]; /-> ⊢ ‖if j = 0 then 1 else 0‖ ≤ 1 -/ split_ifs <;> simp
    have b : ‖β t‖ ≤ 10 := by
      have := (zz_bd (t := t) (by simpa using hz t ht 0 (by simp))).1
      --> this : ‖zz t‖ ≤ 3.9
      rw [hβ, hα, norm_div, div_le_iff₀ (by linarith)]; /-> ⊢ ‖(if j = 0 then 1 else 0) * zz t + (1 - if j = 0 then 1 else 0)‖ ≤ 10 * ‖om‖ -/ split_ifs <;> simp <;> linarith
    simp only [hA, norm_mul, Complex.norm_exp, Complex.re_mul_ofReal, Complex.sub_re, zz_re, Complex.ofReal_re, ← Finset.sum_mul]
    --> ⊢ (∑ i ∈ Finset.range 18, ‖α * p 0 i + β t * p 1 i‖) * rexp ((1.4 - 1.65) * pos c n) ≤ 11 * T * rexp (-0.25 * pos c n)
    rw [show (1.4 - 1.65 : ℝ) = -0.25 by norm_num]; gcongr
    --> ⊢ ∑ i ∈ Finset.range 18, ‖α * p 0 i + β t * p 1 i‖ ≤ 11 * T
    refine (Finset.sum_le_sum fun l _ => norm_add_le_of_le (norm_mul_le_of_le a le_rfl) (norm_mul_le_of_le b le_rfl)).trans ?_
    --> ⊢ ∑ i ∈ Finset.range 18, (1 * ‖p 0 i‖ + 10 * ‖p 1 i‖) ≤ 11 * T
    rw [Finset.sum_add_distrib, ← Finset.mul_sum, ← Finset.mul_sum]; /-> ⊢ 1 * ∑ i ∈ Finset.range 18, ‖p 0 i‖ + 10 * ∑ i ∈ Finset.range 18, ‖p 1 i‖ ≤ 11 * T -/ linarith [hT 0 (by simp), hT 1 (by simp)]
  refine ⟨fun d k s => ∫ t in Ioc (-9 : ℝ) (-9 + 1), ∑ l ∈ Finset.range 18, Atom c (A t l) (zz (l + t)) d k s, ?_, ?_, ?_⟩
  --> ⊢ Adm (fun d k s => ∫ (t : ℝ) in Ioc (-9) (-9 + 1), ∑ l ∈ Finset.range 18, Atom c (A t l) (zz (↑l + t)) d k s) (7425 * T * rexp (-0.25 * pos c n))
  · refine (Adm.integral (G := fun t d k s => ∑ l ∈ Finset.range 18, Atom c (A t l) (zz (l + t)) d k s)
      (C := fun _ => 7425 * T * exp (-0.25 * pos c n)) (fun d k => ?_)
      (ae_restrict_of_forall_mem measurableSet_Ioc fun t ht => ?_) (integrable_const _)).mono (by simp)
    --> d k : ℕ  ⊢ Measurable fun p => ∑ l ∈ Finset.range 18, Atom c (A p.1 l) (zz (↑l + p.1)) d k p.2
    · simp only [hA, hβ, Atom, Ac, Zc, ex, inv2, zz]; split_ifs <;> fun_prop
    --> t : ℝ;  ht : t ∈ Ioc (-9) (-9 + 1)  ⊢ Adm (fun d k s => …) (7425 * T * rexp (-0.25 * pos c n))
    refine (Adm.sum fun l hl => Atom_adm hc _ (zz_re _).ge (by linarith [(zz_bd (hz t ht l hl)).2])).mono ?_
    --> ⊢ ∑ i ∈ Finset.range 18, 675 * ‖A t i‖ ≤ 7425 * T * rexp (-0.25 * pos c n)
    rw [← Finset.mul_sum]; /-> ⊢ 675 * ∑ i ∈ Finset.range 18, ‖A t i‖ ≤ 7425 * T * rexp (-0.25 * pos c n) -/ linarith [mass t ht]
  --> ⊢ ∀ k < 2, ∀ (m : ℕ), fl m → rexp (1.65 * pos c m) * (fun d k s => ∫ (t : ℝ) in Ioc (-9) (-9 + 1), ∑ l ∈ Finset.range 18, Atom c (A t l) (zz (↑l + t)) d k s) c k (pos c m) = if k = j ∧ m = n then 1 else 0
  · intro k hk m hm
    --> k : ℕ;  hk : k < 2;  m : ℕ;  hm : fl m
    have e : ∀ t, exp (1.65 * pos c m) * ∑ l ∈ Finset.range 18, Atom c (A t l) (zz (l + t)) c k (pos c m) =
        exp (0.25 * (m - n)) * (ee (t * (m - n) / 16) * if k = j ∧ m % 16 = n % 16 then 1 else 0).re := by
      intro t
      --> t : ℝ
      have : ∑ l ∈ Finset.range 18, (α * p 0 l + β t * p 1 l) * (-zz (l + t)) ^ k * ee (l * (m - n) / 16) =
          if k = j ∧ m % 16 = n % 16 then 1 else 0 := by
        let V := fun i k : ℕ => ∑ l ∈ Finset.range 18, p i l * l ^ k * ee (l * (m - n) / 16)
        trans (-zz t) ^ k * (α * V 0 0 + β t * V 1 0) + k * om * (α * V 0 1 + β t * V 1 1)
        --> ⊢ … = (-zz t) ^ k * (α * V 0 0 + β t * V 1 0) + ↑k * om * (α * V 0 1 + β t * V 1 1)
        · simp only [V, Finset.mul_sum, ← Finset.sum_add_distrib]
          --> ⊢ … = ∑ x ∈ Finset.range 18, ((-zz t) ^ k * (α * (p 0 x * ↑x ^ 0 * ee (↑x * (↑m - ↑n) / 16)) + β t * (p 1 x * ↑x ^ 0 * ee (↑x * (↑m - ↑n) / 16))) + ↑k * om * (α * (p 0 x * ↑x ^ 1 * ee (↑x * (↑m - ↑n) / 16)) + β t * (p 1 x * ↑x ^ 1 * ee (↑x * (↑m - ↑n) / 16))))
          congr 1; ext l; unfold zz; /-> l : ℕ  ⊢ (α * p 0 l + β t * p 1 l) * (-(↑1.4 - om * ↑(↑l + t))) ^ k * ee (↑l * (↑m - ↑n) / 16) = (-(↑1.4 - om * ↑t)) ^ k * (α * (p 0 l * ↑l ^ 0 * ee (↑l * (↑m - ↑n) / 16)) + β t * (p 1 l * ↑l ^ 0 * ee (↑l * (↑m - ↑n) / 16))) + ↑k * om * (α * (p 0 l * ↑l ^ 1 * ee (↑l * (↑m - ↑n) / 16)) + β t * (p 1 l * ↑l ^ 1 * ee (↑l * (↑m - ↑n) / 16))) -/ interval_cases k <;> push_cast <;> ring
        --> ⊢ (-zz t) ^ k * (α * V 0 0 + β t * V 1 0) + ↑k * om * (α * V 0 1 + β t * V 1 1) = …
        simp only [V]
        --> ⊢ (-zz t) ^ k * (α * ∑ l ∈ Finset.range 18, p 0 l * ↑l ^ 0 * ee (↑l * (↑m - ↑n) / 16) + β t * ∑ l ∈ Finset.range 18, p 1 l * ↑l ^ 0 * ee (↑l * (↑m - ↑n) / 16)) + ↑k * om * (α * ∑ l ∈ Finset.range 18, p 0 l * ↑l ^ 1 * ee (↑l * (↑m - ↑n) / 16) + β t * ∑ l ∈ Finset.range 18, p 1 l * ↑l ^ 1 * ee (↑l * (↑m - ↑n) / 16)) = …
        rw [hp 0 (by simp) 0 (by simp) m hm, hp 0 (by simp) 1 (by simp) m hm, hp 1 (by simp) 0 (by simp) m hm,
          hp 1 (by simp) 1 (by simp) m hm, hβ, hα]
        by_cases q : m % 16 = n % 16
        --> q : m % 16 = n % 16  ⊢ (long)
        · interval_cases k <;> interval_cases j <;> simp [q, mul_div_cancel₀ _ o0, o0]
        --> q : ¬m % 16 = n % 16  ⊢ (long)
        · simp [q]
      rw [← this]
      --> ⊢ … = rexp (0.25 * (↑m - ↑n)) * (ee (t * (↑m - ↑n) / 16) * ∑ l ∈ Finset.range 18, (α * p 0 l + β t * p 1 l) * (-zz (↑l + t)) ^ k * ee (↑l * (↑m - ↑n) / 16)).re
      simp only [Atom, Ac, Zc, if_true, ex]
      --> ⊢ rexp (1.65 * pos c m) * ∑ l ∈ Finset.range 18, (A t l * (-zz (↑l + t)) ^ k * Complex.exp (-zz (↑l + t) * ↑(pos c m))).re = …
      rw [← Complex.re_sum, ← Complex.re_ofReal_mul, ← Complex.re_ofReal_mul]
      --> ⊢ (↑(rexp (1.65 * pos c m)) * ∑ i ∈ Finset.range 18, A t i * (-zz (↑i + t)) ^ k * Complex.exp (-zz (↑i + t) * ↑(pos c m))).re = (↑(rexp (0.25 * (↑m - ↑n))) * …).re
      congr 1; simp only [Finset.mul_sum]; congr 1; ext l
      --> l : ℕ
      --> ⊢ ↑(rexp (1.65 * pos c m)) * (A t l * (-zz (↑l + t)) ^ k * Complex.exp (-zz (↑l + t) * ↑(pos c m))) = ↑(rexp (0.25 * (↑m - ↑n))) * (ee (t * (↑m - ↑n) / 16) * (… * ee (↑l * (↑m - ↑n) / 16)))
      have : exp (1.65 * pos c m) * Complex.exp ((zz (l + t) - (1.65 : ℝ)) * pos c n) * Complex.exp (-zz (l + t) * pos c m) =
          exp (0.25 * (m - n)) * ee (t * (m - n) / 16) * ee (l * (m - n) / 16) := by
        simp only [ee, Complex.ofReal_exp, ← Complex.exp_add, zz, om, pos]; congr 1; push_cast; /-> ⊢ 1.65 * (↑m + 1 - ↑(c % 2) / 2) + (1.4 - ↑π / 8 * Complex.I * (↑l + ↑t) - 1.65) * (↑n + 1 - ↑(c % 2) / 2) + -(1.4 - ↑π / 8 * Complex.I * (↑l + ↑t)) * (↑m + 1 - ↑(c % 2) / 2) = 0.25 * (↑m - ↑n) + 2 * ↑π * (↑t * (↑m - ↑n) / 16) * Complex.I + 2 * ↑π * (↑l * (↑m - ↑n) / 16) * Complex.I -/ ring
      rw [hA]; /-> ⊢ ↑(rexp (1.65 * pos c m)) * ((fun t l => (α * p 0 l + β t * p 1 l) * Complex.exp ((zz (↑l + t) - ↑1.65) * ↑(pos c n))) t l * (-zz (↑l + t)) ^ k * …) = … -/ linear_combination (α * p 0 l + β t * p 1 l) * (-zz (l + t)) ^ k * this
    simp only [← integral_const_mul, e]
    --> ⊢ ∫ (a : ℝ) in Ioc (-9) (-9 + 1), rexp (0.25 * (↑m - ↑n)) * (ee (a * (↑m - ↑n) / 16) * if k = j ∧ m % 16 = n % 16 then 1 else 0).re = if k = j ∧ m = n then 1 else 0
    by_cases q : k = j ∧ m % 16 = n % 16
    --> q : k = j ∧ m % 16 = n % 16
    · obtain ⟨r, hr⟩ : ∃ r : ℤ, (m : ℤ) - n = 16 * r := ⟨((m : ℤ) - n) / 16, by omega⟩
      have hr' : (m : ℝ) - n = 16 * r := by exact_mod_cast hr
      have h := integral_re (μ := volume.restrict (Ioc (-9 : ℝ) (-9 + 1))) (f := fun t => ee (r * t))
        (Continuous.integrableOn_Ioc (by fun_prop))
      --> h : ∫ (x : ℝ) in Ioc (-9) (-9 + 1), RCLike.re (ee (↑r * x)) = RCLike.re (∫ (x : ℝ) in Ioc (-9) (-9 + 1), ee (↑r * x))
      simp only [RCLike.re_to_complex] at h
      --> h : ∫ (x : ℝ) in Ioc (-9) (-9 + 1), (ee (↑r * x)).re = (∫ (x : ℝ) in Ioc (-9) (-9 + 1), ee (↑r * x)).re
      simp only [if_pos q, mul_one, hr', show ∀ t : ℝ, t * (16 * r) / 16 = r * t from fun t => by ring]
      --> ⊢ ∫ (a : ℝ) in Ioc (-9) (-9 + 1), rexp (0.25 * (16 * ↑r)) * (ee (↑r * a)).re = if k = j ∧ m = n then 1 else 0
      rw [integral_const_mul, h, ← intervalIntegral.integral_of_le (by norm_num), int_ee]
      --> ⊢ rexp (0.25 * (16 * ↑r)) * (if r = 0 then 1 else 0).re = if k = j ∧ m = n then 1 else 0
      by_cases r0 : r = 0
      --> r0 : r = 0
      · simp [r0, q.1, show m = n by omega]
      --> r0 : ¬r = 0
      · simp [r0, show m ≠ n by omega]
    --> q : ¬(k = j ∧ m % 16 = n % 16)
    · rw [if_neg (show ¬(k = j ∧ m = n) by grind)]; simp only [if_neg q]; /-> ⊢ ∫ (a : ℝ) in Ioc (-9) (-9 + 1), rexp (0.25 * (↑m - ↑n)) * (ee (a * (↑m - ↑n) / 16) * 0).re = 0 -/ simp
  --> ⊢ ∀ (d : ℕ), c ≠ d → ∀ k < 2, ∀ (s : ℝ), 0 ≤ s → |(fun d k s => ∫ (t : ℝ) in Ioc (-9) (-9 + 1), ∑ l ∈ Finset.range 18, Atom c (A t l) (zz (↑l + t)) d k s) d k s| ≤ …
  · intro d hd k hk s hs
    --> d : ℕ;  hd : c ≠ d;  k : ℕ;  hk : k < 2;  s : ℝ;  hs : 0 ≤ s
    refine (norm_setIntegral_le_of_norm_le_const (E := ℝ) (C := 495 * T * exp (-0.25 * pos c n) * exp (-1.65 * s))
      (by simp) fun t ht => ?_).trans (by simp)
    --> t : ℝ;  ht : t ∈ Ioc (-9) (-9 + 1)
    --> ⊢ ‖∑ l ∈ Finset.range 18, Atom c (A t l) (zz (↑l + t)) d k s‖ ≤ 495 * T * rexp (-0.25 * pos c n) * rexp (-1.65 * s)
    refine (norm_sum_le_of_le _ (n := fun l => ‖A t l‖ * (45 * exp (-1.65 * s))) fun l hl => ?_).trans ?_
    --> l : ℕ;  hl : l ∈ Finset.range 18
    --> ⊢ ‖Atom c (A t l) (zz (↑l + t)) d k s‖ ≤ ‖A t l‖ * (45 * rexp (-1.65 * s))
    · have := (zz_bd (hz t ht l (Finset.mem_range.1 hl))).2
      --> this : 1.9 ≤ (inv2 (zz (↑l + t))).re
      refine (Atom_le c d _ (zz_re _).ge (by linarith) k hs (h := 1.65) (by rw [Zc, if_neg hd]; linarith)).trans ?_
      --> ⊢ 3 * ‖A t l‖ * 15 ^ k * rexp (-1.65 * s) ≤ ‖A t l‖ * (45 * rexp (-1.65 * s))
      rw [← mul_assoc]; gcongr ?_ * _; /-> ⊢ 3 * ‖A t l‖ * 15 ^ k ≤ ‖A t l‖ * 45 -/ interval_cases k <;> linarith [norm_nonneg (A t l)]
    --> ⊢ ∑ b ∈ Finset.range 18, ‖A t b‖ * (45 * rexp (-1.65 * s)) ≤ 495 * T * rexp (-0.25 * pos c n) * rexp (-1.65 * s)
    rw [← Finset.sum_mul]; /-> ⊢ (∑ i ∈ Finset.range 18, ‖A t i‖) * (45 * rexp (-1.65 * s)) ≤ … -/ nlinarith [mass t ht, exp_pos (-1.65 * s)]

/-- Condition `i` is about derivative `i % 2` of channel `i / 2 % 4` at node `i / 8`. -/
def Jet (i : ℕ) (G : Quad) : ℝ := exp (1.65 * pos (i / 2 % 4) (i / 8)) * G (i / 2 % 4) (i % 2) (pos (i / 2 % 4) (i / 8))

lemma interpolate (P : ℕ → Prop) {N : ℕ} (hN : N ≤ 1900) {C : ℝ}
    (h : ∀ k, P k → ∃ G, Adm G (C * exp (-1 / 32) ^ (k - N)) ∧
      ∀ i, P i → |Jet i G - if i = k then 1 else 0| ≤ exp (-1 / 32) ^ (k - N) / 4000)
    (C0 : 0 ≤ C) {a : ℕ → ℝ} {ε : ℝ} (e0 : 0 ≤ ε) (ha : ∀ i, P i → |a i| ≤ ε) :
    ∃ G, Adm G (4000 * C * ε) ∧ ∀ i, P i → Jet i G = a i := by
  classical
  have h' : ∀ k, ∃ G, Adm G (C * exp (-1 / 32) ^ (k - N)) ∧
      ∀ i, P i → |Jet i G - if i = k then 1 else 0| ≤ exp (-1 / 32) ^ (k - N) / 4000 := by
    intro k
    --> k : ℕ
    by_cases hk : P k
    --> hk : P k
    · exact h k hk
    --> hk : ¬P k
    refine ⟨_, Adm.zero.mono (by positivity), fun i hi => ?_⟩
    --> i : ℕ;  hi : P i
    --> ⊢ |(Jet i fun x x_1 x_2 => 0) - if i = k then 1 else 0| ≤ rexp (-1 / 32) ^ (k - N) / 4000
    rw [if_neg (by grind)]; simp only [Jet, mul_zero, sub_zero, abs_zero]; /-> ⊢ 0 ≤ rexp (-1 / 32) ^ (k - N) / 4000 -/ positivity
  choose G hG hJ using h'
  --> G : ℕ → Quad;  hG : ∀ (k : ℕ), Adm (G k) (C * rexp (-1 / 32) ^ (k - N))
  --> hJ : ∀ (k i : ℕ), P i → |Jet i (G k) - if i = k then 1 else 0| ≤ rexp (-1 / 32) ^ (k - N) / 4000
  have q : exp (-1 / 32) ≤ 32 / 33 := by
    rw [neg_div, exp_neg, inv_le_comm₀ (by positivity) (by positivity)]; /-> ⊢ (32 / 33)⁻¹ ≤ rexp (1 / 32) -/ linarith [add_one_le_exp (1 / 32)]
  have S : HasSum (fun k => exp (-1 / 32) ^ (k - N)) ((1 - exp (-1 / 32))⁻¹ + N) := by
    rw [← hasSum_nat_add_iff' N, Finset.sum_congr rfl (g := fun _ => 1) fun i hi => by
      --> i : ℕ;  hi : i ∈ Finset.range N  ⊢ rexp (-1 / 32) ^ (i - N) = 1
      rw [Nat.sub_eq_zero_of_le (Finset.mem_range.1 hi).le, pow_zero]]
    --> ⊢ HasSum (fun n => rexp (-1 / 32) ^ (n + N - N)) ((1 - rexp (-1 / 32))⁻¹ + ↑N - ∑ x ∈ Finset.range N, 1)
    simpa using hasSum_geometric_of_lt_one (exp_pos (-1 / 32)).le (by linarith)
  have S2 : ∑' k, exp (-1 / 32) ^ (k - N) ≤ 2000 := by
    have : (1 - exp (-1 / 32))⁻¹ ≤ 33 := by rw [inv_le_comm₀ (by linarith) (by positivity)]; /-> ⊢ 33⁻¹ ≤ 1 - rexp (-1 / 32) -/ linarith
    rw [S.tsum_eq]; rify at hN; /-> hN : ↑N ≤ 1900  ⊢ (1 - rexp (-1 / 32))⁻¹ + ↑N ≤ 2000 -/ linarith
  obtain ⟨u, hu, he⟩ := neumann (K := fun i k => if P i then Jet i (G k) - if i = k then 1 else 0 else 0)
    (a := fun i => if P i then a i else 0) (ε := ε) (S.summable.div_const 4000) (by rw [tsum_div_const]; /-> ⊢ (∑' (x : ℕ), rexp (-1 / 32) ^ (x - N)) / 4000 ≤ 1 / 2 -/ linarith)
    (fun i k => by
      --> i k : ℕ
      --> ⊢ |if P i then Jet i (G k) - if i = k then 1 else 0 else 0| ≤ rexp (-1 / 32) ^ (k - N) / 4000
      by_cases hi : P i
      --> hi : P i
      · rw [if_pos hi]; /-> ⊢ |Jet i (G k) - if i = k then 1 else 0| ≤ rexp (-1 / 32) ^ (k - N) / 4000 -/ exact hJ k i hi
      --> hi : ¬P i
      · rw [if_neg hi, abs_zero]; positivity)
    (fun i => by split_ifs with hi; /-> i : ℕ;  hi : P i  ⊢ |a i| ≤ ε -/ exacts [ha i hi, by simpa])
  --> u : ℕ → ℝ;  hu : ∀ (i : ℕ), |u i| ≤ 2 * ε
  --> he : ∀ (i : ℕ), HasSum (fun k => (if P i then Jet i (G k) - if i = k then 1 else 0 else 0) * u k) ((if P i then a i else 0) - u i)
  obtain ⟨A, B⟩ := Adm.tsum (G := fun k c j s => u k * G k c j s) (C := fun k => 2 * ε * C * exp (-1 / 32) ^ (k - N))
    (fun k => ((hG k).smul (u k)).mono (by rw [← mul_assoc]; gcongr; exact hu k)) (S.summable.mul_left _)
  --> A : Adm (fun c j s => ∫ (i : ℕ), u i * G i c j s ∂Measure.count) (∑' (i : ℕ), 2 * ε * C * rexp (-1 / 32) ^ (i - N))
  --> B : ∀ (c j : ℕ), j ≤ 2 → ∀ (s : ℝ), 0 ≤ s → ∫ (i : ℕ), u i * G i c j s ∂Measure.count = ∑' (i : ℕ), u i * G i c j s
  refine ⟨_, A.mono (by rw [tsum_mul_left]; nlinarith [mul_nonneg e0 C0]), fun i hi => ?_⟩
  --> i : ℕ;  hi : P i  ⊢ (Jet i fun c j s => ∫ (i : ℕ), u i * G i c j s ∂Measure.count) = a i
  rw [Jet, B _ _ (by omega) _ (pos_pos _ _).le, ← tsum_mul_left]
  --> ⊢ ∑' (x : ℕ), rexp (1.65 * pos (i / 2 % 4) (i / 8)) * (u x * G x (i / 2 % 4) (i % 2) (pos (i / 2 % 4) (i / 8))) = a i
  have := (he i).add (hasSum_ite_eq i (u i))
  --> this : HasSum (fun b => (if P i then Jet i (G b) - if i = b then 1 else 0 else 0) * u b + if b = i then u i else 0) ((if P i then a i else 0) - u i + u i)
  simp only [if_pos hi, sub_add_cancel] at this
  --> this : HasSum (fun b => (Jet i (G b) - if i = b then 1 else 0) * u b + if b = i then u i else 0) (a i)
  rw [← this.tsum_eq]; congr 1; ext k; unfold Jet
  --> k : ℕ
  --> ⊢ … * (u k * G k (i / 2 % 4) (i % 2) (pos (i / 2 % 4) (i / 8))) = (rexp (1.65 * pos (i / 2 % 4) (i / 8)) * G k (i / 2 % 4) (i % 2) (pos (i / 2 % 4) (i / 8)) - if i = k then 1 else 0) * u k + if k = i then u i else 0
  by_cases e : i = k
  --> e : i = k
  · simp only [e, if_true]; /-> ⊢ rexp (1.65 * pos (k / 2 % 4) (k / 8)) * (u k * G k (k / 2 % 4) (k % 2) (pos (k / 2 % 4) (k / 8))) = (rexp (1.65 * pos (k / 2 % 4) (k / 8)) * G k (k / 2 % 4) (k % 2) (pos (k / 2 % 4) (k / 8)) - 1) * u k + u k -/ ring
  --> e : ¬i = k
  · rw [if_neg e, if_neg (Ne.symm e)]; /-> ⊢ … = (… - 0) * u k + 0 -/ ring

lemma taylor {f : ℕ → ℝ → ℝ} (hf : ∀ j s, 0 < s → HasDerivAt (f j) (f (j + 1) s) s) {a b B : ℝ} (ha : 0 < a) (K : ℕ) :
    ∀ j, (∀ s ∈ Icc a b, |f (j + (K + 1)) s| ≤ B) → ∀ s ∈ Icc a b, |f j s - f j ((a + b) / 2)| ≤
      ∑ k ∈ Finset.range K, |f (j + (k + 1)) ((a + b) / 2)| * ((b - a) / 2) ^ (k + 1) + B * ((b - a) / 2) ^ (K + 1) := by
  have mvt : ∀ j M, (∀ s ∈ Icc a b, |f (j + 1) s| ≤ M) → ∀ s ∈ Icc a b, |f j s - f j ((a + b) / 2)| ≤ M * ((b - a) / 2) := by
    intro j M h s hs
    --> j : ℕ;  M : ℝ;  h : ∀ s ∈ Icc a b, |f (j + 1) s| ≤ M;  s : ℝ;  hs : s ∈ Icc a b
    refine ((convex_Icc a b).norm_image_sub_le_of_norm_hasDerivWithin_le (fun x hx => (hf j x (ha.trans_le hx.1)).hasDerivWithinAt)
      h ⟨by linarith [hs.1, hs.2], by linarith [hs.1, hs.2]⟩ hs).trans ?_
    --> ⊢ M * ‖s - (a + b) / 2‖ ≤ M * ((b - a) / 2)
    exact mul_le_mul_of_nonneg_left (abs_le.2 ⟨by linarith [hs.1], by linarith [hs.2]⟩) ((abs_nonneg _).trans (h s hs))
  induction K with
  --> ⊢ ∀ (j : ℕ), (∀ s ∈ Icc a b, |f (j + (0 + 1)) s| ≤ B) → ∀ s ∈ Icc a b, |f j s - f j ((a + b) / 2)| ≤ ∑ k ∈ Finset.range 0, … + B * ((b - a) / 2) ^ (0 + 1)
  | zero => intro j h; /-> j : ℕ;  h : ∀ s ∈ Icc a b, |f (j + (0 + 1)) s| ≤ B -/ simpa using mvt j B h
  | succ K ih =>
    --> ih : ∀ (j : ℕ), (∀ s ∈ Icc a b, |f (j + (K + 1)) s| ≤ B) → ∀ s ∈ Icc a b, |f j s - f j ((a + b) / 2)| ≤ ∑ k ∈ Finset.range K, |f (j + (k + 1)) ((a + b) / 2)| * ((b - a) / 2) ^ (k + 1) + B * ((b - a) / 2) ^ (K + 1)
    --> ⊢ ∀ (j : ℕ), (∀ s ∈ Icc a b, |f (j + (K + 1 + 1)) s| ≤ B) → ∀ s ∈ Icc a b, |f j s - f j ((a + b) / 2)| ≤ ∑ k ∈ Finset.range (K + 1), … + B * ((b - a) / 2) ^ (K + 1 + 1)
    intro j h s hs
    --> j : ℕ;  h : ∀ s ∈ Icc a b, |f (j + (K + 1 + 1)) s| ≤ B;  s : ℝ;  hs : s ∈ Icc a b
    refine (mvt j _ (fun x hx => sub_le_iff_le_add.1 ((abs_sub_abs_le_abs_sub _ _).trans
      (ih (j + 1) (by rwa [show j + 1 + (K + 1) = j + (K + 1 + 1) by ring]) x hx))) s hs).trans (le_of_eq ?_)
    --> ⊢ (∑ k ∈ Finset.range K, |f (j + 1 + (k + 1)) ((a + b) / 2)| * ((b - a) / 2) ^ (k + 1) + B * ((b - a) / 2) ^ (K + 1) + |f (j + 1) ((a + b) / 2)|) * ((b - a) / 2) = …
    rw [Finset.sum_range_succ', add_mul, add_mul, Finset.sum_mul]
    --> ⊢ ∑ i ∈ Finset.range K, |f (j + 1 + (i + 1)) ((a + b) / 2)| * ((b - a) / 2) ^ (i + 1) * ((b - a) / 2) + B * ((b - a) / 2) ^ (K + 1) * ((b - a) / 2) + |f (j + 1) ((a + b) / 2)| * ((b - a) / 2) = ∑ k ∈ Finset.range K, |f (j + (k + 1 + 1)) ((a + b) / 2)| * ((b - a) / 2) ^ (k + 1 + 1) + |f (j + (0 + 1)) ((a + b) / 2)| * ((b - a) / 2) ^ (0 + 1) + B * ((b - a) / 2) ^ (K + 1 + 1)
    simp only [show ∀ k, j + 1 + (k + 1) = j + (k + 1 + 1) from fun k => by ring, mul_assoc, ← pow_succ]; /-> ⊢ ∑ x ∈ Finset.range K, |f (j + (x + 1 + 1)) ((a + b) / 2)| * ((b - a) / 2) ^ (x + 1 + 1) + B * ((b - a) / 2) ^ (K + 1 + 1) + … = … -/ ring

/-- At `s`, either `f` is safely positive, or it is safely convex all the way to a node. -/
def Rob (f : ℕ → ℝ → ℝ) (Z : ℝ → Prop) (μ s : ℝ) : Prop :=
  μ * exp (-1.4 * s) ≤ f 0 s ∨ ∃ a b z, 0 < a ∧ b ≤ a + 1 ∧ Z z ∧ z ∈ Icc a b ∧ s ∈ Icc a b ∧
    ∀ x ∈ Icc a b, μ * exp (-1.4 * x) ≤ f 2 x

lemma Rob.nonneg {f g : ℕ → ℝ → ℝ} {Z μ s} (h : Rob f Z μ s) (hs : 0 < s)
    (hg : ∀ j, j < 2 → ∀ x, 0 < x → HasDerivAt (g j) (g (j + 1) x) x) (hz : ∀ j, j < 2 → ∀ z, Z z → g j z = 0)
    (near : ∀ j, j ≤ 2 → ∀ x, 0 < x → s - 1 ≤ x → |g j x - f j x| ≤ μ * exp (-1.4 * x)) : 0 ≤ g 0 s := by
  rcases h with h | ⟨a, b, z, a0, ab, Zz, zi, si, h⟩
  --> h : μ * rexp (-1.4 * s) ≤ f 0 s
  · linarith [(abs_le.1 (near 0 (by simp) s hs (by linarith))).1]
  --> a b z : ℝ;  a0 : 0 < a;  ab : b ≤ a + 1;  Zz : Z z;  zi : z ∈ Icc a b;  si : s ∈ Icc a b
  --> h : ∀ x ∈ Icc a b, μ * rexp (-1.4 * x) ≤ f 2 x
  have d := fun j hj x (hx : x ∈ Icc a b) => hg j hj x (a0.trans_le hx.1)
  --> d : ∀ j < 2, ∀ x ∈ Icc a b, HasDerivAt (g j) (g (j + 1) x) x
  have cv : ConvexOn ℝ (Icc a b) (g 0) := convexOn_of_hasDerivWithinAt2_nonneg (f' := g 1) (f'' := g 2) (convex_Icc a b)
    (fun x hx => (d 0 (by simp) x hx).continuousAt.continuousWithinAt)
    (fun x hx => (d 0 (by simp) x (interior_subset hx)).hasDerivWithinAt)
    (fun x hx => (d 1 (by simp) x (interior_subset hx)).hasDerivWithinAt) fun x hx => by
      --> x : ℝ;  hx : x ∈ interior (Icc a b)  ⊢ 0 ≤ g 2 x
      have hx := interior_subset hx
      --> hx : x ∈ Icc a b
      linarith [(abs_le.1 (near 2 le_rfl x (a0.trans_le hx.1) (by linarith [hx.1, si.2]))).1, h x hx]
  have dz := d 0 (by simp) z zi
  --> dz : HasDerivAt (g 0) (g (0 + 1) z) z
  rw [hz _ (by simp) z Zz] at dz
  --> dz : HasDerivAt (g 0) 0 z
  have z0 := hz 0 (by simp) z Zz
  --> z0 : g 0 z = 0
  rcases lt_trichotomy z s with l | l | l
  --> l : z < s
  · have := cv.le_slope_of_hasDerivAt zi si l dz
    --> this : 0 ≤ slope (g 0) z s
    rw [slope_def_field, le_div_iff₀ (by linarith)] at this; /-> this : 0 * (s - z) ≤ g 0 s - g 0 z -/ linarith
  --> l : z = s
  · rw [← l, z0]
  --> l : s < z
  · have := cv.slope_le_of_hasDerivAt si zi l dz
    --> this : slope (g 0) s z ≤ 0
    rw [slope_def_field, div_le_iff₀ (by linarith)] at this; /-> this : g 0 z - g 0 s ≤ 0 * (z - s) -/ linarith

lemma Rob.shift {f : ℕ → ℝ → ℝ} {Z : ℝ → Prop} {μ s} (h : Rob f Z μ s) (hf : ∀ j x, f j (x + 16) = f j x * exp (-1.4 * 16))
    (hZ : ∀ z, Z z → Z (z + 16)) : Rob f Z μ (s + 16) := by
  have : ∀ j x, μ * exp (-1.4 * x) ≤ f j x → μ * exp (-1.4 * (x + 16)) ≤ f j (x + 16) := fun j x h => by
    --> j : ℕ;  x : ℝ;  h : μ * rexp (-1.4 * x) ≤ f j x  ⊢ μ * rexp (-1.4 * (x + 16)) ≤ f j (x + 16)
    rw [hf, mul_add, exp_add, ← mul_assoc]; /-> ⊢ μ * rexp (-1.4 * x) * rexp (-1.4 * 16) ≤ f j x * rexp (-1.4 * 16) -/ gcongr
  rcases h with h | ⟨a, b, z, a0, ab, Zz, zi, si, h⟩
  --> h : μ * rexp (-1.4 * s) ≤ f 0 s
  · exact .inl (this _ _ h)
  --> a b z : ℝ;  a0 : 0 < a;  ab : b ≤ a + 1;  Zz : Z z;  zi : z ∈ Icc a b;  si : s ∈ Icc a b
  --> h : ∀ x ∈ Icc a b, μ * rexp (-1.4 * x) ≤ f 2 x
  refine .inr ⟨a + 16, b + 16, z + 16, by linarith, by linarith, hZ z Zz, by simpa using zi, by simpa using si, fun x hx => ?_⟩
  --> x : ℝ;  hx : x ∈ Icc (a + 16) (b + 16)  ⊢ μ * rexp (-1.4 * x) ≤ f 2 x
  simpa using this 2 (x - 16) (h _ ⟨by linarith [hx.1], by linarith [hx.2]⟩)

lemma cover (b : ℕ → ℝ) {s : ℝ} (h0 : b 0 < s) : ∀ n, s ≤ b n → ∃ k, k < n ∧ s ∈ Icc (b k) (b (k + 1))
  | 0, h => absurd h (not_le.2 h0)
  | n + 1, h => (le_total s (b n)).elim (fun l => (cover b h0 n l).imp fun k hk => ⟨by omega, hk.2⟩)
    fun l => ⟨n, by omega, l, h⟩

/-! ## Ewald's integrals in closed form -/

def mu (k : ℕ) (a b : ℝ) : ℝ := ∫ v in Ioi (1 : ℝ), v ^ (2 * k) / v ^ 2 * exp (-a * v ^ 2 - b / v ^ 2)

lemma mu_int (n : ℕ) {a b : ℝ} (ha : 0 < a) (hb : 0 ≤ b) :
    IntegrableOn (fun v : ℝ => v ^ n / v ^ 2 * exp (-a * v ^ 2 - b / v ^ 2)) (Ioi 1) := by
  refine (pow_gauss_int n ha).restrict.mono' (Measurable.aestronglyMeasurable (by fun_prop))
    (ae_restrict_of_forall_mem measurableSet_Ioi fun v (hv : 1 < v) => ?_)
  --> v : ℝ;  hv : 1 < v  ⊢ ‖v ^ n / v ^ 2 * rexp (-a * v ^ 2 - b / v ^ 2)‖ ≤ v ^ n * rexp (-a * v ^ 2)
  rw [Real.norm_of_nonneg (by positivity)]; gcongr ?_ * exp ?_
  --> ⊢ v ^ n / v ^ 2 ≤ v ^ n
  · exact div_le_self (by positivity) (one_le_pow₀ hv.le)
  --> ⊢ -a * v ^ 2 - b / v ^ 2 ≤ -a * v ^ 2
  · exact sub_le_self _ (by positivity)

lemma mu_rec (k : ℕ) {a b : ℝ} (ha : 0 < a) (hb : 0 ≤ b) :
    mu (k + 2) a b = (exp (-a - b) + (2 * k + 1) * mu (k + 1) a b + 2 * (b * mu k a b)) / (2 * a) := by
  have I := fun n => mu_int n ha hb
  --> I : ∀ (n : ℕ), IntegrableOn (fun v => v ^ n / v ^ 2 * rexp (-a * v ^ 2 - b / v ^ 2)) (Ioi 1) volume
  have J := (((I (2 * (k + 1))).const_mul (2 * k + 1)).fun_add ((I (2 * k)).const_mul (2 * b)))
  --> J : Integrable (fun i => (2 * ↑k + 1) * (i ^ (2 * (k + 1)) / i ^ 2 * rexp (-a * i ^ 2 - b / i ^ 2)) + 2 * b * (i ^ (2 * k) / i ^ 2 * rexp (-a * i ^ 2 - b / i ^ 2))) (volume.restrict (Ioi 1))
  have K := J.fun_add ((I (2 * (k + 2))).const_mul (-2 * a))
  --> K : Integrable (fun i => (2 * ↑k + 1) * (i ^ (2 * (k + 1)) / i ^ 2 * rexp (-a * i ^ 2 - b / i ^ 2)) + 2 * b * (i ^ (2 * k) / i ^ 2 * rexp (-a * i ^ 2 - b / i ^ 2)) + -2 * a * (i ^ (2 * (k + 2)) / i ^ 2 * rexp (-a * i ^ 2 - b / i ^ 2))) (volume.restrict (Ioi 1))
  have D : ∀ v ∈ Ici (1 : ℝ), HasDerivAt (fun v => v ^ (2 * k + 1) * exp (-a * v ^ 2 - b / v ^ 2))
      ((2 * k + 1) * (v ^ (2 * (k + 1)) / v ^ 2 * exp (-a * v ^ 2 - b / v ^ 2)) + 2 * b * (v ^ (2 * k) / v ^ 2 * exp (-a * v ^ 2 - b / v ^ 2))
        + -2 * a * (v ^ (2 * (k + 2)) / v ^ 2 * exp (-a * v ^ 2 - b / v ^ 2))) v := fun v (hv : 1 ≤ v) =>
    ((hasDerivAt_pow _ v).fun_mul (((hasDerivAt_pow 2 v).const_mul (-a)).fun_sub
      ((hasDerivAt_const v b).fun_div (hasDerivAt_pow 2 v) (by positivity))).exp).congr_deriv (by
        --> v : ℝ;  hv : 1 ≤ v
        --> ⊢ ↑(2 * k + 1) * v ^ (2 * k + 1 - 1) * rexp (-a * v ^ 2 - b / v ^ 2) + v ^ (2 * k + 1) * (rexp (-a * v ^ 2 - b / v ^ 2) * (-a * (↑2 * v ^ (2 - 1)) - (0 * v ^ 2 - b * (↑2 * v ^ (2 - 1))) / (v ^ 2) ^ 2)) = (2 * ↑k + 1) * (v ^ (2 * (k + 1)) / v ^ 2 * rexp (-a * v ^ 2 - b / v ^ 2)) + 2 * b * (v ^ (2 * k) / v ^ 2 * rexp (-a * v ^ 2 - b / v ^ 2)) + -2 * a * (v ^ (2 * (k + 2)) / v ^ 2 * rexp (-a * v ^ 2 - b / v ^ 2))
        generalize exp _ = e; simp; field_simp; /-> e : ℝ  ⊢ e * ((2 * ↑k + 1) * v ^ (2 * k) * v ^ 3 + 2 * v ^ (2 * k + 1) * (-(a * v ^ 4) - -b)) = e * v * ((2 * ↑k + 1) * v ^ (2 * (k + 1)) + 2 * v ^ (2 * k) * b + -(2 * a * v ^ (2 * (k + 2)))) -/ ring)
  have := integral_Ioi_of_hasDerivAt_of_tendsto' D K (tendsto_zero_of_hasDerivAt_of_integrableOn_Ioi
    (fun v hv => D v (le_of_lt (α := ℝ) hv)) K ((I (2 * k + 3)).congr_fun (fun v (hv : 1 < v) => by
      --> v : ℝ;  hv : 1 < v
      --> ⊢ (fun v => v ^ (2 * k + 3) / v ^ 2 * rexp (-a * v ^ 2 - b / v ^ 2)) v = v ^ (2 * k + 1) * rexp (-a * v ^ 2 - b / v ^ 2)
      dsimp only; congr 1; field_simp; ring) measurableSet_Ioi))
  --> this : ∫ (x : ℝ) in Ioi 1, (2 * ↑k + 1) * (x ^ (2 * (k + 1)) / x ^ 2 * rexp (-a * x ^ 2 - b / x ^ 2)) + 2 * b * (x ^ (2 * k) / x ^ 2 * rexp (-a * x ^ 2 - b / x ^ 2)) + -2 * a * (x ^ (2 * (k + 2)) / x ^ 2 * rexp (-a * x ^ 2 - b / x ^ 2)) = 0 - 1 ^ (2 * k + 1) * rexp (-a * 1 ^ 2 - b / 1 ^ 2)
  rw [integral_add J ((I _).const_mul _), integral_add ((I _).const_mul _) ((I _).const_mul _)] at this
  --> this : ((∫ (a_1 : ℝ) in Ioi 1, (2 * ↑k + 1) * (a_1 ^ (2 * (k + 1)) / a_1 ^ 2 * rexp (-a * a_1 ^ 2 - b / a_1 ^ 2))) + ∫ (a_1 : ℝ) in Ioi 1, 2 * b * (a_1 ^ (2 * k) / a_1 ^ 2 * rexp (-a * a_1 ^ 2 - b / a_1 ^ 2))) + ∫ (a_1 : ℝ) in Ioi 1, -2 * a * (a_1 ^ (2 * (k + 2)) / a_1 ^ 2 * rexp (-a * a_1 ^ 2 - b / a_1 ^ 2)) = …
  simp only [integral_const_mul, one_pow, mul_one, div_one] at this
  --> this : (((2 * ↑k + 1) * ∫ (a_1 : ℝ) in Ioi 1, a_1 ^ (2 * (k + 1)) / a_1 ^ 2 * rexp (-a * a_1 ^ 2 - b / a_1 ^ 2)) + 2 * b * ∫ (a_1 : ℝ) in Ioi 1, a_1 ^ (2 * k) / a_1 ^ 2 * rexp (-a * a_1 ^ 2 - b / a_1 ^ 2)) + -2 * a * ∫ (a_1 : ℝ) in Ioi 1, a_1 ^ (2 * (k + 2)) / a_1 ^ 2 * rexp (-a * a_1 ^ 2 - b / a_1 ^ 2) = 0 - 1 * rexp (-a - b)
  rw [eq_div_iff (by positivity)]; unfold mu; /-> ⊢ (∫ (v : ℝ) in Ioi 1, v ^ (2 * (k + 2)) / v ^ 2 * rexp (-a * v ^ 2 - b / v ^ 2)) * (2 * a) = (rexp (-a - b) + (2 * ↑k + 1) * ∫ (v : ℝ) in Ioi 1, v ^ (2 * (k + 1)) / v ^ 2 * rexp (-a * v ^ 2 - b / v ^ 2)) + 2 * (b * ∫ (v : ℝ) in Ioi 1, v ^ (2 * k) / v ^ 2 * rexp (-a * v ^ 2 - b / v ^ 2)) -/ linarith

lemma mu_erf {u : ℝ} (hu : 0 < u) (w : ℝ) : u * mu 1 (u ^ 2) (w ^ 2) - w * mu 0 (u ^ 2) (w ^ 2) =
    exp (2 * u * w) * (√π / 2 - ∫ t in (0 : ℝ)..u + w, exp (-t ^ 2)) := by
  have I := fun n => mu_int n (pow_pos hu 2) (sq_nonneg w)
  --> I : ∀ (n : ℕ), IntegrableOn (fun v => v ^ n / v ^ 2 * rexp (-u ^ 2 * v ^ 2 - w ^ 2 / v ^ 2)) (Ioi 1) volume
  have c : Continuous fun t : ℝ => exp (-t ^ 2) := by fun_prop
  have := integral_Ioi_of_hasDerivAt_of_tendsto' (a := 1) (m := exp (2 * u * w) * (√π / 2))
    (f := fun v => exp (2 * u * w) * ∫ t in (0 : ℝ)..u * v + w / v, exp (-t ^ 2)) (fun v (hv : 1 ≤ v) =>
    (((c.integral_hasStrictDerivAt 0 _).hasDerivAt.comp v (((hasDerivAt_id' v).const_mul u).fun_add
      ((hasDerivAt_const v w).fun_div (hasDerivAt_id' v) (by positivity)))).const_mul _).congr_deriv (by
        --> v : ℝ;  hv : 1 ≤ v
        --> ⊢ rexp (2 * u * w) * (rexp (-(u * v + w / v) ^ 2) * (u * 1 + (0 * v - w * 1) / v ^ 2)) = u * (v ^ (2 * 1) / v ^ 2 * rexp (-u ^ 2 * v ^ 2 - w ^ 2 / v ^ 2)) + -w * (v ^ (2 * 0) / v ^ 2 * rexp (-u ^ 2 * v ^ 2 - w ^ 2 / v ^ 2))
        rw [← mul_assoc, ← exp_add, show 2 * u * w + -(u * v + w / v) ^ 2 = -u ^ 2 * v ^ 2 - w ^ 2 / v ^ 2 by field_simp; /-> ⊢ 2 * u * w * v ^ 2 + -(u * v ^ 2 + w) ^ 2 = -(u ^ 2 * v ^ 4) - w ^ 2 -/ ring]
        --> ⊢ … * (u * 1 + (0 * v - w * 1) / v ^ 2) = u * (v ^ (2 * 1) / v ^ 2 * …) + -w * (v ^ (2 * 0) / v ^ 2 * rexp (-u ^ 2 * v ^ 2 - w ^ 2 / v ^ 2))
        generalize exp _ = e; field_simp; /-> e : ℝ  ⊢ e * (u * v ^ 2 + (0 * v - w)) = e * (u * v ^ (2 * 1) + -(w * v ^ (2 * 0))) -/ ring))
    (((I (2 * 1)).const_mul u).fun_add ((I (2 * 0)).const_mul (-w))) (by
      --> ⊢ Tendsto (fun v => rexp (2 * u * w) * ∫ (t : ℝ) in 0..u * v + w / v, rexp (-t ^ 2)) atTop (𝓝 (rexp (2 * u * w) * (√π / 2)))
      have h := intervalIntegral_tendsto_integral_Ioi 0 (integrable_exp_neg_mul_sq one_pos).integrableOn
        ((tendsto_id.const_mul_atTop hu).atTop_add (tendsto_id.const_div_atTop w))
      --> h : Tendsto (fun i => ∫ (x : ℝ) in 0..u * id i + w / id i, rexp (-1 * x ^ 2)) atTop (𝓝 (∫ (x : ℝ) in Ioi 0, rexp (-1 * x ^ 2) ∂volume))
      rw [integral_gaussian_Ioi] at h
      --> h : Tendsto (fun i => ∫ (x : ℝ) in 0..u * id i + w / id i, rexp (-1 * x ^ 2)) atTop (𝓝 (√(π / 1) / 2))
      exact Tendsto.const_mul _ (by simpa using h))
  --> this : ∫ (x : ℝ) in Ioi 1, u * (x ^ (2 * 1) / x ^ 2 * rexp (-u ^ 2 * x ^ 2 - w ^ 2 / x ^ 2)) + -w * (x ^ (2 * 0) / x ^ 2 * rexp (-u ^ 2 * x ^ 2 - w ^ 2 / x ^ 2)) = rexp (2 * u * w) * (√π / 2) - rexp (2 * u * w) * ∫ (t : ℝ) in 0..u * 1 + w / 1, rexp (-t ^ 2)
  rw [integral_add ((I _).const_mul _) ((I _).const_mul _)] at this
  --> this : (∫ (a : ℝ) in Ioi 1, u * (a ^ (2 * 1) / a ^ 2 * rexp (-u ^ 2 * a ^ 2 - w ^ 2 / a ^ 2))) + ∫ (a : ℝ) in Ioi 1, -w * (a ^ (2 * 0) / a ^ 2 * rexp (-u ^ 2 * a ^ 2 - w ^ 2 / a ^ 2)) = …
  simp only [integral_const_mul, mul_one u, div_one] at this
  --> this : (u * ∫ (a : ℝ) in Ioi 1, a ^ (2 * 1) / a ^ 2 * …) + -w * ∫ (a : ℝ) in Ioi 1, a ^ (2 * 0) / a ^ 2 * … = rexp (2 * u * w) * (√π / 2) - rexp (2 * u * w) * ∫ (t : ℝ) in 0..u + w, rexp (-t ^ 2)
  unfold mu; /-> ⊢ (u * ∫ (v : ℝ) in Ioi 1, v ^ (2 * 1) / v ^ 2 * rexp (-u ^ 2 * v ^ 2 - w ^ 2 / v ^ 2)) - w * ∫ (v : ℝ) in Ioi 1, v ^ (2 * 0) / v ^ 2 * rexp (-u ^ 2 * v ^ 2 - w ^ 2 / v ^ 2) = … -/ linarith

lemma Em_eq (c j : ℕ) {s : ℝ} (hs : 0 < s) : Em c j s = if c < 2 then 2 * lam * mu (j + 1) (kap * (s + c * separation ^ 2)) 0
    else 2 / lam * (mu (j + 1) (kap * s) 0 + (-1) ^ c * mu (j + 1) (kap * s) (kap * separation ^ 2)) := by
  have k0 := kap_pos
  --> k0 : 0 < kap
  have e : ∀ v : ℝ, 1 < v → v ^ (2 * (j + 1)) / v ^ 2 = v ^ (2 * j) := fun v hv => by field_simp; /-> v : ℝ;  hv : 1 < v  ⊢ v ^ (2 * (j + 1)) = v ^ 2 * v ^ (2 * j) -/ ring
  unfold Em wc mu; split_ifs
  --> h✝ : c < 2
  --> ⊢ ∫ (v : ℝ) in Ioi 1, 2 * lam * rexp (-(kap * v ^ 2) * (↑c * separation ^ 2)) * (v ^ (2 * j) * rexp (-(kap * s) * v ^ 2)) = 2 * lam * ∫ (v : ℝ) in Ioi 1, v ^ (2 * (j + 1)) / v ^ 2 * rexp (-(kap * (s + ↑c * separation ^ 2)) * v ^ 2 - 0 / v ^ 2)
  · rw [← integral_const_mul]
    --> ⊢ … = ∫ (a : ℝ) in Ioi 1, 2 * lam * (a ^ (2 * (j + 1)) / a ^ 2 * rexp (-(kap * (s + ↑c * separation ^ 2)) * a ^ 2 - 0 / a ^ 2))
    refine setIntegral_congr_fun measurableSet_Ioi fun v hv => ?_
    --> v : ℝ;  hv : v ∈ Ioi 1
    --> ⊢ … = 2 * lam * (v ^ (2 * (j + 1)) / v ^ 2 * rexp (-(kap * (s + ↑c * separation ^ 2)) * v ^ 2 - 0 / v ^ 2))
    simp only [e v hv]; rw [mul_assoc, mul_left_comm (exp _), ← exp_add]; congr 3; /-> ⊢ -(kap * v ^ 2) * (↑c * separation ^ 2) + -(kap * s) * v ^ 2 = … - 0 / v ^ 2 -/ ring
  --> h✝ : ¬c < 2
  --> ⊢ ∫ (v : ℝ) in Ioi 1, 2 / lam * (1 + (-1) ^ c * rexp (-(kap * separation ^ 2 / v ^ 2))) * (v ^ (2 * j) * rexp (-(kap * s) * v ^ 2)) = 2 / lam * ((∫ (v : ℝ) in Ioi 1, v ^ (2 * (j + 1)) / v ^ 2 * rexp (-(kap * s) * v ^ 2 - 0 / v ^ 2)) + (-1) ^ c * ∫ (v : ℝ) in Ioi 1, v ^ (2 * (j + 1)) / v ^ 2 * rexp (-(kap * s) * v ^ 2 - kap * separation ^ 2 / v ^ 2))
  · rw [← integral_const_mul, ← integral_add (mu_int _ (by positivity) le_rfl)
      ((mu_int _ (by positivity) (by positivity)).const_mul _), ← integral_const_mul]
    --> ⊢ … = ∫ (a : ℝ) in Ioi 1, 2 / lam * (a ^ (2 * (j + 1)) / a ^ 2 * rexp (-(kap * s) * a ^ 2 - 0 / a ^ 2) + (-1) ^ c * (a ^ (2 * (j + 1)) / a ^ 2 * rexp (-(kap * s) * a ^ 2 - kap * separation ^ 2 / a ^ 2)))
    refine setIntegral_congr_fun measurableSet_Ioi fun v hv => ?_
    --> v : ℝ;  hv : v ∈ Ioi 1
    --> ⊢ … = 2 / lam * (v ^ (2 * (j + 1)) / v ^ 2 * rexp (-(kap * s) * v ^ 2 - 0 / v ^ 2) + (-1) ^ c * (v ^ (2 * (j + 1)) / v ^ 2 * rexp (-(kap * s) * v ^ 2 - kap * separation ^ 2 / v ^ 2)))
    simp only [e v hv, zero_div, sub_zero]; rw [sub_eq_add_neg, exp_add]; /-> ⊢ … = 2 / lam * (v ^ (2 * j) * rexp (-(kap * s) * v ^ 2) + (-1) ^ c * (v ^ (2 * j) * (rexp (-(kap * s) * v ^ 2) * rexp (-(kap * separation ^ 2 / v ^ 2))))) -/ ring

end Bilayer
end

/-! ## From the numerical facts to nonnegative slacks -/
noncomputable section
namespace Bilayer
open Real Filter Topology Set MeasureTheory Numerics

lemma unit_eq (k) : Numerics.unit k = 1 := by unfold Numerics.unit; /-> ⊢ 3 * (1 / 3 + 2 ^ k - 2 ^ k) = 1 -/ ring
@[simp] lemma rough_eq : rough = 1 := unit_eq _
@[simp] lemma medium_eq : medium = 1 := unit_eq _
@[simp] lemma fine_eq : fine = 1 := unit_eq _
@[simp] lemma gap_eq : gap = separation := by unfold gap separation; /-> ⊢ 0.45 = 0.45 -/ norm_num
@[simp] lemma kappa_eq : kappa = kap := by simp [kappa, kap]
@[simp] lemma root4_eq : root4 = lam := by simp [root4, lam]
@[simp] lemma gap2_eq : gap2 = separation ^ 2 := by simp [gap2]
@[simp] lemma pie_eq : pie = π := by simp [pie]
@[simp] lemma node_eq : node = pos := rfl

lemma tailg_eq {u : ℝ} (hu : 0 < u) (w : ℝ) : tailg u w = u * mu 1 (u ^ 2) (w ^ 2) - w * mu 0 (u ^ 2) (w ^ 2) := by
  rw [mu_erf hu, tailg, rootpi, fine_eq, Numerics.erf]; field_simp

lemma mom_eq (j : ℕ) {a b : ℝ} (ha : 0 < a) (hb : 0 ≤ b) : mom j a b = mu (j + 1) a b := by
  have h : ∀ j k, momr a b (exp (-a - b)) k j (b * mu k a b) (mu (k + 1) a b) = mu (j + k + 1) a b := by
    intro j
    --> ⊢ ∀ (k : ℕ), momr a b (rexp (-a - b)) k j (b * mu k a b) (mu (k + 1) a b) = mu (j + k + 1) a b
    induction j with
    --> ⊢ ∀ (k : ℕ), momr a b (rexp (-a - b)) k 0 (b * mu k a b) (mu (k + 1) a b) = mu (0 + k + 1) a b
    | zero => intro k; rw [momr]; /-> k : ℕ  ⊢ (if 0 = 0 then mu (k + 1) a b else momr a b (rexp (-a - b)) (k + 1) (0 - 1) (b * mu (k + 1) a b) ((rexp (-a - b) + ↑(2 * k + 1) * mu (k + 1) a b + 2 * (b * mu k a b)) / (2 * a))) = mu (0 + k + 1) a b -/ simp
    | succ j ih =>
      --> ih : ∀ (k : ℕ), momr a b (rexp (-a - b)) k j (b * mu k a b) (mu (k + 1) a b) = mu (j + k + 1) a b
      --> ⊢ ∀ (k : ℕ), momr a b (rexp (-a - b)) k (j + 1) (b * mu k a b) (mu (k + 1) a b) = mu (j + 1 + k + 1) a b
      intro k; rw [momr, if_neg (by simp)]; push_cast
      --> k : ℕ
      --> ⊢ momr a b (rexp (-a - b)) (k + 1) j (b * mu (k + 1) a b) ((rexp (-a - b) + (2 * ↑k + 1) * mu (k + 1) a b + 2 * (b * mu k a b)) / (2 * a)) = mu (j + 1 + k + 1) a b
      rw [← mu_rec k ha hb, ih]; congr 1; /-> ⊢ j + (k + 1) + 1 = j + 1 + k + 1 -/ omega
  rw [← h j 0]
  --> ⊢ mom j a b = momr a b (rexp (-a - b)) 0 j (b * mu 0 a b) (mu (0 + 1) a b)
  simp only [mom, tailg_eq (sqrt_pos.2 ha), neg_sq, sq_sqrt ha.le, sq_sqrt hb]
  --> ⊢ momr a b (rexp (-a - b)) 0 j (√b * (√a * mu 1 a b - -√b * mu 0 a b - (√a * mu 1 a b - √b * mu 0 a b)) / 2) ((√a * mu 1 a b - √b * mu 0 a b + (√a * mu 1 a b - -√b * mu 0 a b)) / (2 * √a)) = …
  congr 1
  --> ⊢ √b * (√a * mu 1 a b - -√b * mu 0 a b - (√a * mu 1 a b - √b * mu 0 a b)) / 2 = b * mu 0 a b
  · linear_combination mu 0 a b * sq_sqrt hb
  --> ⊢ (√a * mu 1 a b - √b * mu 0 a b + (√a * mu 1 a b - -√b * mu 0 a b)) / (2 * √a) = mu (0 + 1) a b
  · field_simp; /-> ⊢ √a * mu 1 a b - √b * mu 0 a b + (√a * mu 1 a b - -(√b * mu 0 a b)) = √a * mu 1 a b * 2 -/ ring

lemma ewald_eq (c j : ℕ) {s : ℝ} (hs : 0 < s) : ewald c j s = Ew c j s := by
  have := kap_pos
  --> this : 0 < kap
  simp only [ewald, Ew, Em_eq c j hs, kappa_eq, medium_eq, root4_eq, gap2_eq, div_one]
  --> ⊢ ((-kap) ^ j * if c < 2 then 2 * lam * mom j (kap * (s + ↑c * separation ^ 2)) 0 else 2 / lam * (mom j (kap * s) 0 + (-1) ^ c * mom j (kap * s) (kap * separation ^ 2))) = (-kap) ^ j * if c < 2 then 2 * lam * mu (j + 1) (kap * (s + ↑c * separation ^ 2)) 0 else 2 / lam * (mu (j + 1) (kap * s) 0 + (-1) ^ c * mu (j + 1) (kap * s) (kap * separation ^ 2))
  rw [mom_eq j (by positivity) le_rfl, mom_eq j (by positivity) le_rfl, mom_eq j (by positivity) (by positivity)]

lemma zx_eq (b c x y) : zx b c x y = (Zc b c ⟨x, y⟩).re := by
  unfold zx Zc inv2; split_ifs
  --> h✝ : b = c  ⊢ x = { re := x, im := y }.re
  · rfl
  --> h✝ : ¬b = c  ⊢ 2 * pie ^ 2 * x / (x * x + y * y) / rough = (↑(2 * π ^ 2) / { re := x, im := y }).re
  · rw [Complex.div_re, Complex.ofReal_re, Complex.ofReal_im]; /-> ⊢ … = 2 * π ^ 2 * { re := x, im := y }.re / Complex.normSq { re := x, im := y } + 0 * { re := x, im := y }.im / Complex.normSq { re := x, im := y } -/ simp
lemma zy_eq (b c x y) : zy b c x y = (Zc b c ⟨x, y⟩).im := by
  unfold zy Zc inv2; split_ifs
  --> h✝ : b = c  ⊢ y = { re := x, im := y }.im
  · rfl
  --> h✝ : ¬b = c
  --> ⊢ -(2 * pie ^ 2 * y / (x * x + y * y)) / rough = (↑(2 * π ^ 2) / { re := x, im := y }).im
  · rw [Complex.div_im, Complex.ofReal_re, Complex.ofReal_im]; /-> ⊢ … = 0 * { re := x, im := y }.re / Complex.normSq { re := x, im := y } - 2 * π ^ 2 * { re := x, im := y }.im / Complex.normSq { re := x, im := y } -/ simp
lemma rot_eq (x y j) : ∀ u v, rot u v x y j = ((⟨u, v⟩ : ℂ) * (-⟨x, y⟩) ^ j).re := by
  induction j with
  --> ⊢ ∀ (u v : ℝ), rot u v x y 0 = ({ re := u, im := v } * (-{ re := x, im := y }) ^ 0).re
  | zero => intro u v; rw [rot]; /-> u v : ℝ  ⊢ (if 0 = 0 then u else rot (v * y - u * x) (-(u * y + v * x)) x y (0 - 1)) = … -/ simp
  | succ j ih =>
    --> ih : ∀ (u v : ℝ), rot u v x y j = ({ re := u, im := v } * (-{ re := x, im := y }) ^ j).re
    --> ⊢ ∀ (u v : ℝ), rot u v x y (j + 1) = ({ re := u, im := v } * (-{ re := x, im := y }) ^ (j + 1)).re
    intro u v; rw [rot, if_neg (by simp), Nat.add_sub_cancel, ih, pow_succ', ← mul_assoc]
    --> u v : ℝ
    --> ⊢ ({ re := v * y - u * x, im := -(u * y + v * x) } * (-{ re := x, im := y }) ^ j).re = ({ re := u, im := v } * -{ re := x, im := y } * (-{ re := x, im := y }) ^ j).re
    congr 2; /-> ⊢ { re := v * y - u * x, im := -(u * y + v * x) } = { re := u, im := v } * -{ re := x, im := y } -/ apply Complex.ext <;> simp <;> ring
lemma co_eq (b c u v x y j) : co b c u v x y j = (Ac b c ⟨u, v⟩ ⟨x, y⟩ * (-Zc b c ⟨x, y⟩) ^ j).re := by
  simp only [co, rot_eq, zx_eq, zy_eq, rough_eq, div_one, Complex.eta, Ac, pie_eq]
  --> ⊢ (if b = c then ({ re := u, im := v } * (-{ re := x, im := y }) ^ j).re else couple b c * π / (x * x + y * y) * ({ re := u * x + v * y, im := v * x - u * y } * (-Zc b c { re := x, im := y }) ^ j).re) = ((if b = c then { re := u, im := v } else ↑(cpl b c) * ({ re := u, im := v } * ↑π / { re := x, im := y })) * (-Zc b c { re := x, im := y }) ^ j).re
  split_ifs with h
  --> h : b = c  ⊢ … = ({ re := u, im := v } * (-Zc b c { re := x, im := y }) ^ j).re
  · rw [Zc, if_pos h]
  --> h : ¬b = c  ⊢ … = (… * (-Zc b c { re := x, im := y }) ^ j).re
  rw [← Complex.re_ofReal_mul, ← mul_assoc, show couple b c = cpl b c from rfl]; congr 2
  --> ⊢ ↑(cpl b c * π / (x * x + y * y)) * … = …
  apply Complex.ext <;> simp only [Complex.re_ofReal_mul, Complex.im_ofReal_mul] <;> simp [Complex.div_re, Complex.div_im] <;> ring
lemma co_eq' (b c u v x y j) : co b c v (-u) x y j = (Ac b c ⟨u, v⟩ ⟨x, y⟩ * (-Zc b c ⟨x, y⟩) ^ j).im := by
  have : Ac b c ⟨v, -u⟩ ⟨x, y⟩ = -Complex.I * Ac b c ⟨u, v⟩ ⟨x, y⟩ := by
    rw [show (⟨v, -u⟩ : ℂ) = -Complex.I * ⟨u, v⟩ by apply Complex.ext <;> simp]
    --> ⊢ Ac b c (-Complex.I * { re := u, im := v }) { re := x, im := y } = …
    unfold Ac; /-> ⊢ (if b = c then -Complex.I * { re := u, im := v } else ↑(cpl b c) * (-Complex.I * { re := u, im := v } * ↑π / { re := x, im := y })) = -Complex.I * if b = c then { re := u, im := v } else ↑(cpl b c) * ({ re := u, im := v } * ↑π / { re := x, im := y }) -/ split_ifs <;> ring
  rw [co_eq, this, mul_assoc, neg_mul, Complex.neg_re, Complex.I_mul_re, neg_neg]
lemma atom_eq (b c u v x y j s) : atom b c u v x y j s = Atom b ⟨u, v⟩ ⟨x, y⟩ c j s := by
  rw [atom, co_eq', co_eq, Atom, ex, zx_eq, zy_eq]
  generalize Ac b c ⟨u, v⟩ ⟨x, y⟩ * (-Zc b c ⟨x, y⟩) ^ j = w
  --> w : ℂ
  --> ⊢ rexp (-(Zc b c { re := x, im := y }).re * s / rough) * (w.re * cos ((Zc b c { re := x, im := y }).im * s / rough) + w.im * sin ((Zc b c { re := x, im := y }).im * s / rough)) = (w * Complex.exp (-Zc b c { re := x, im := y } * ↑s)).re
  simp [Complex.exp_re, Complex.exp_im]; /-> ⊢ rexp (-((Zc b c { re := x, im := y }).re * s)) * (w.re * cos ((Zc b c { re := x, im := y }).im * s) + w.im * sin ((Zc b c { re := x, im := y }).im * s)) = w.re * (rexp (-((Zc b c { re := x, im := y }).re * s)) * cos ((Zc b c { re := x, im := y }).im * s)) + w.im * (rexp (-((Zc b c { re := x, im := y }).re * s)) * sin ((Zc b c { re := x, im := y }).im * s)) -/ ring

def amp (m : ℕ) : ℂ := ⟨au m, av m⟩
def rate (m : ℕ) : ℂ := ⟨ax m, ay m⟩
def Term (m : ℕ) : Quad := Atom (chan m) (amp m) (rate m)
abbrev Skip (t c m : ℕ) : Prop := (t = 1 ∧ m / 19 ≠ c) ∨ (t = 2 ∧ m / 19 = c)
def Waves (t : ℕ) : Quad := fun c j s => ∑ m ∈ Finset.range atoms, if Skip t c m then 0 else Term m c j s
def Part (t : ℕ) : Quad := fun c j s => (if t = 1 then 0 else Ew c j s) + Waves t c j s

lemma Part_zero (c j s) : Part 0 c j s = Ew c j s + Waves 0 c j s := by simp [Part]
lemma Part_add (c j s) : Part 0 c j s = Part 1 c j s + Part 2 c j s := by
  have : Waves 0 c j s = Waves 1 c j s + Waves 2 c j s := by
    unfold Waves; rw [← Finset.sum_add_distrib]; congr 1; ext m; /-> m : ℕ  ⊢ (if Skip 0 c m then 0 else Term m c j s) = (if Skip 1 c m then 0 else Term m c j s) + if Skip 2 c m then 0 else Term m c j s -/ by_cases h : m / 19 = c <;> simp [Skip, h]
  simp [Part, this]; /-> ⊢ Ew c j s + (Waves 1 c j s + Waves 2 c j s) = Waves 1 c j s + (Ew c j s + Waves 2 c j s) -/ ring
lemma Part_der (t c j) (s : ℝ) (hs : 0 < s) : HasDerivAt (Part t c j) (Part t c (j + 1) s) s := by
  refine HasDerivAt.fun_add ?_ (HasDerivAt.fun_sum fun m _ => ?_) <;> split_ifs
  --> h✝ : t = 1  ⊢ HasDerivAt (fun i => 0) 0 s
  exacts [hasDerivAt_const _ _, Ew_der c j hs, hasDerivAt_const _ _, ex_der _ _ _ _]

lemma ewpart_eq (t c j) {s : ℝ} (hs : 0 < s) : ewpart t c j s = if t = 1 then 0 else Ew c j s := by
  simp [ewpart, ewald_eq c j hs]
lemma Waves_eq (t c j s) : ∑ m ∈ Finset.range atoms, (Cr c j m * (decay t c m s * cos (Zy c m * s)) +
    Ci c j m * (decay t c m s * sin (Zy c m * s))) = Waves t c j s := by
  unfold Waves; congr 1; ext m; unfold decay; split_ifs
  --> m : ℕ;  h✝ : t = 1 ∧ m / 19 ≠ c ∨ t = 2 ∧ m / 19 = c
  --> ⊢ Cr c j m * (0 * cos (Zy c m * s)) + Ci c j m * (0 * sin (Zy c m * s)) = 0
  · simp
  --> m : ℕ;  h✝ : ¬(t = 1 ∧ m / 19 ≠ c ∨ t = 2 ∧ m / 19 = c)
  --> ⊢ Cr c j m * (rexp (-Zx c m * s) * cos (Zy c m * s)) + Ci c j m * (rexp (-Zx c m * s) * sin (Zy c m * s)) = Term m c j s
  simp only [Term, amp, rate, ← atom_eq, atom, Cr, Ci, Zx, Zy, rough_eq, div_one]; ring
lemma total_eq (c j) {s : ℝ} (hs : 0 < s) : total c j s = Part 0 c j s := by
  rw [total, Waves_eq, fine_eq, div_one, ewald_eq c j hs, Part_zero]
lemma Zx_eq (c m) : Zx c m = (Zc (chan m) c (rate m)).re := by simp [Zx, zx_eq, rate]

lemma Waves_le (t c j) {a s h : ℝ} (hs : a ≤ s) (H : ∀ m, m < atoms → ¬Skip t c m → h ≤ Zx c m) :
    |Waves t c j s| ≤ wiggle t c j a * exp (-h * (s - a)) := by
  rw [wiggle, Finset.sum_mul]
  --> ⊢ |Waves t c j s| ≤ ∑ i ∈ Finset.range atoms, (|Cr c j i| + |Ci c j i|) * decay t c i a * rexp (-h * (s - a))
  refine (Finset.abs_sum_le_sum_abs _ _).trans (Finset.sum_le_sum fun m hm => ?_)
  --> m : ℕ;  hm : m ∈ Finset.range atoms
  --> ⊢ |if Skip t c m then 0 else Term m c j s| ≤ (|Cr c j m| + |Ci c j m|) * decay t c m a * rexp (-h * (s - a))
  unfold decay; split_ifs with k
  --> k : Skip t c m  ⊢ |0| ≤ (|Cr c j m| + |Ci c j m|) * 0 * rexp (-h * (s - a))
  · simp
  --> k : ¬Skip t c m
  --> ⊢ |Term m c j s| ≤ (|Cr c j m| + |Ci c j m|) * rexp (-Zx c m * a) * rexp (-h * (s - a))
  refine (ex_le _ _ _ _).trans ?_
  --> ⊢ ‖Ac (chan m) c (amp m) (rate m) * (-Zc (chan m) c (rate m)) ^ j‖ * rexp (-(Zc (chan m) c (rate m)).re * s) ≤ …
  rw [mul_assoc, ← exp_add, Ci, co_eq', Cr, co_eq, ← Zx_eq]; gcongr ?_ * exp ?_
  --> ⊢ … ≤ |(Ac (chan m) c { re := au m, im := av m } { re := ax m, im := ay m } * (-Zc (chan m) c { re := ax m, im := ay m }) ^ j).re| + |(Ac (chan m) c { re := au m, im := av m } { re := ax m, im := ay m } * (-Zc (chan m) c { re := ax m, im := ay m }) ^ j).im|
  · exact Complex.norm_le_abs_re_add_abs_im _
  --> ⊢ -Zx c m * s ≤ -Zx c m * a + -h * (s - a)
  · nlinarith [H m (Finset.mem_range.1 hm) k]

lemma Part_le (t c j) {a s h : ℝ} (ha : 0 < a) (hs : a ≤ s) (hh : h ≤ 1.9) (H : ∀ m, m < atoms → ¬Skip t c m → h ≤ Zx c m) :
    |Part t c j s| ≤ envelope t c j a * exp (-h * (s - a)) := by
  rw [envelope, add_mul, ewpart_eq t c j ha]
  --> ⊢ |Part t c j s| ≤ |if t = 1 then 0 else Ew c j a| * rexp (-h * (s - a)) + wiggle t c j a * rexp (-h * (s - a))
  refine (abs_add_le _ _).trans (add_le_add ?_ (Waves_le t c j hs H))
  --> ⊢ |if t = 1 then 0 else Ew c j s| ≤ |if t = 1 then 0 else Ew c j a| * rexp (-h * (s - a))
  split_ifs
  --> h✝ : t = 1  ⊢ |0| ≤ |0| * rexp (-h * (s - a))
  · simp
  --> h✝ : ¬t = 1  ⊢ |Ew c j s| ≤ |Ew c j a| * rexp (-h * (s - a))
  exact (Ew_decay c j ha hs).trans (by gcongr _ * exp ?_; /-> ⊢ -1.9 * (s - a) ≤ -h * (s - a) -/ nlinarith)

lemma chan_lt (m) : chan m < 4 := by unfold chan; /-> ⊢ (if m < 76 then m / 19 else dchan m % 4) < 4 -/ split_ifs <;> omega
lemma rate_per {m : ℕ} (h : m < 76) : rate m = zz ((m % 19 : ℕ) - 9) := by
  apply Complex.ext <;> simp [rate, ax, ay, h, zz_re, zz_im]
lemma amp_per {m : ℕ} (h : m < 76) : amp m = perscale (m / 19) *
    ∑ e ∈ Finset.range 8, per (m / 19 % 2) (m % 19) e * ee ((e - ((m % 19 : ℕ) - 9) * pos (m / 19) 0) / 16) := by
  apply Complex.ext <;> simp only [amp, au, av, if_pos h, Complex.re_ofReal_mul, Complex.im_ofReal_mul, Complex.re_sum,
    Complex.im_sum, ee, Complex.exp_ofReal_mul_I_re, Complex.exp_ofReal_mul_I_im, phase, pie_eq, node_eq]

lemma Part_shift {c : ℕ} (hc : c < 4) (j x) : Part 1 c j (x + 16) = Part 1 c j x * exp (-1.4 * 16) := by
  simp only [Part, if_true, zero_add, Waves, Finset.sum_mul]
  --> ⊢ (∑ m ∈ Finset.range atoms, if Skip 1 c m then 0 else Term m c j (x + 16)) = ∑ i ∈ Finset.range atoms, (if Skip 1 c i then 0 else Term i c j x) * rexp (-1.4 * 16)
  congr 1; ext m; split_ifs with k
  --> m : ℕ;  k : Skip 1 c m  ⊢ 0 = 0 * rexp (-1.4 * 16)
  · simp
  --> m : ℕ;  k : ¬Skip 1 c m  ⊢ Term m c j (x + 16) = Term m c j x * rexp (-1.4 * 16)
  have h : m < 76 := by omega
  have e : chan m = c := by rw [chan, if_pos h]; /-> ⊢ m / 19 = c -/ omega
  simp only [Term, Atom, Zc, if_pos e, ex, rate_per h]
  --> ⊢ (Ac (chan m) c (amp m) (zz (↑(m % 19) - 9)) * (-zz (↑(m % 19) - 9)) ^ j * Complex.exp (-zz (↑(m % 19) - 9) * ↑(x + 16))).re = (Ac (chan m) c (amp m) (zz (↑(m % 19) - 9)) * (-zz (↑(m % 19) - 9)) ^ j * Complex.exp (-zz (↑(m % 19) - 9) * ↑x)).re * rexp (-1.4 * 16)
  rw [← Complex.re_mul_ofReal, Complex.ofReal_add, mul_add, Complex.exp_add, exp_zz _ 16,
    show (((m % 19 : ℕ) : ℝ) - 9) * 16 / 16 = (((m % 19 : ℕ) - 9 : ℤ) : ℝ) by rw [Int.cast_sub, Int.cast_natCast]; simp, ee_int]
  --> ⊢ (… * (… * (↑(rexp (-1.4 * 16)) * 1))).re = (Ac (chan m) c (amp m) (zz (↑(m % 19) - 9)) * (-zz (↑(m % 19) - 9)) ^ j * Complex.exp (-zz (↑(m % 19) - 9) * ↑x) * ↑(rexp (-1.4 * 16))).re
  congr 1; /-> ⊢ … * … = … * ↑(rexp (-1.4 * 16)) -/ ring

lemma ee_cyc (n : ℕ) : ee (n / 16) = ∑ f ∈ Finset.range 8, cyc n f * ee (f / 16) := by
  have h8 : ∀ r : ℕ, ee ((r + 8 : ℕ) / 16) = -ee (r / 16) := fun r => by
    --> r : ℕ  ⊢ ee (↑(r + 8) / 16) = -ee (↑r / 16)
    rw [Nat.cast_add, add_div, ee_add, ← mul_neg_one, ← Complex.exp_pi_mul_I]; unfold ee; congr 2; push_cast; /-> ⊢ 2 * ↑π * (8 / 16) * Complex.I = ↑π * Complex.I -/ ring
  have : ee (n / 16) = ee ((n % 16 : ℕ) / 16) := by
    rw [← mul_one (ee ((n % 16 : ℕ) / 16)), ← ee_int (n / 16 : ℕ), ← ee_add, Int.cast_natCast]; congr 1
    --> ⊢ ↑n / 16 = ↑(n % 16) / 16 + ↑(n / 16)
    have : ((n % 16 : ℕ) : ℝ) + 16 * (n / 16 : ℕ) = n := by exact_mod_cast Nat.mod_add_div n 16
    linarith
  rw [this, Finset.sum_eq_single_of_mem (n % 8) (by simp; omega) fun f hf h => by
    --> f : ℕ;  hf : f ∈ Finset.range 8;  h : f ≠ n % 8  ⊢ ↑(cyc n f) * ee (↑f / 16) = 0
    have := Finset.mem_range.1 hf
    --> this : f < 8
    rw [cyc, if_neg (by omega), if_neg (by omega)]; /-> ⊢ ↑0 * ee (↑f / 16) = 0 -/ simp]
  --> ⊢ ee (↑(n % 16) / 16) = ↑(cyc n (n % 8)) * ee (↑(n % 8) / 16)
  rcases (by omega : n % 16 = n % 8 ∨ n % 16 = n % 8 + 8) with h | h
  --> h : n % 16 = n % 8
  · simp [cyc, h]
  --> h : n % 16 = n % 8 + 8
  · rw [cyc, h, h8]; /-> ⊢ -ee (↑(n % 8) / 16) = ↑(if n % 8 + 8 = n % 8 then 1 else if n % 8 + 8 = n % 8 + 8 then -1 else 0) * ee (↑(n % 8) / 16) -/ simp

lemma cyc_sum {L m j : ℕ} {T : ℕ → ℕ → ℝ} {P : Prop} [Decidable P] (h : ∀ f, f < 8 →
    ∑ l ∈ Finset.range L, ∑ e ∈ Finset.range 8, T l e * (l : ℝ) ^ j * cyc (e + l * m) f = if f = 0 ∧ P then 1 else 0)
    (n : ℤ) (hn : (n - m) % 16 = 0) :
    ∑ l ∈ Finset.range L, (∑ e ∈ Finset.range 8, T l e * ee (e / 16)) * l ^ j * ee (l * n / 16) = if P then 1 else 0 := by
  obtain ⟨r, rfl⟩ : ∃ r, n = m + 16 * r := ⟨(n - m) / 16, by omega⟩
  --> ⊢ ∑ l ∈ Finset.range L, … * ee (↑l * ↑(↑m + 16 * r) / 16) = if P then 1 else 0
  trans ∑ f ∈ Finset.range 8, ((∑ l ∈ Finset.range L, ∑ e ∈ Finset.range 8, T l e * (l : ℝ) ^ j * cyc (e + l * m) f : ℝ) : ℂ) * ee (f / 16)
  --> ⊢ … = ∑ f ∈ Finset.range 8, ↑(∑ l ∈ Finset.range L, ∑ e ∈ Finset.range 8, T l e * ↑l ^ j * cyc (e + l * m) f) * ee (↑f / 16)
  · push_cast; simp only [Finset.sum_mul]
    --> ⊢ ∑ x ∈ Finset.range L, ∑ i ∈ Finset.range 8, ↑(T x i) * ee (↑i / 16) * ↑x ^ j * ee (↑x * (↑m + 16 * ↑r) / 16) = ∑ x ∈ Finset.range 8, ∑ x_1 ∈ Finset.range L, ∑ i ∈ Finset.range 8, ↑(T x_1 i) * ↑x_1 ^ j * ↑(cyc (i + x_1 * m) x) * ee (↑x / 16)
    rw [Finset.sum_comm (s := Finset.range 8) (t := Finset.range L)]; congr 1; ext l
    --> l : ℕ
    --> ⊢ ∑ i ∈ Finset.range 8, ↑(T l i) * ee (↑i / 16) * ↑l ^ j * ee (↑l * (↑m + 16 * ↑r) / 16) = ∑ x ∈ Finset.range 8, ∑ i ∈ Finset.range 8, ↑(T l i) * ↑l ^ j * ↑(cyc (i + l * m) x) * ee (↑x / 16)
    rw [Finset.sum_comm]; congr 1; ext e
    --> e : ℕ
    --> ⊢ ↑(T l e) * ee (↑e / 16) * ↑l ^ j * ee (↑l * (↑m + 16 * ↑r) / 16) = ∑ x ∈ Finset.range 8, ↑(T l e) * ↑l ^ j * ↑(cyc (e + l * m) x) * ee (↑x / 16)
    simp only [mul_assoc, ← Finset.mul_sum, ← ee_cyc]
    --> ⊢ ↑(T l e) * (ee (↑e / 16) * (↑l ^ j * ee (↑l * (↑m + 16 * ↑r) / 16))) = ↑(T l e) * (↑l ^ j * ee (↑(e + l * m) / 16))
    rw [mul_left_comm (ee _), ← ee_add, ← mul_one (ee ((e + l * m : ℕ) / 16)), ← ee_int (l * r), ← ee_add]
    --> ⊢ ↑(T l e) * (↑l ^ j * ee (↑e / 16 + ↑l * (↑m + 16 * ↑r) / 16)) = ↑(T l e) * (↑l ^ j * ee (↑(e + l * m) / 16 + ↑(↑l * r)))
    congr 3; push_cast; /-> ⊢ ↑e / 16 + ↑l * (↑m + 16 * ↑r) / 16 = (↑e + ↑l * ↑m) / 16 + ↑l * ↑r -/ ring
  --> ⊢ ∑ f ∈ Finset.range 8, ↑(∑ l ∈ Finset.range L, ∑ e ∈ Finset.range 8, T l e * ↑l ^ j * cyc (e + l * m) f) * ee (↑f / 16) = if P then 1 else 0
  rw [Finset.sum_congr rfl fun f hf => by rw [h f (Finset.mem_range.1 hf)]]
  --> ⊢ ∑ f ∈ Finset.range 8, ↑(if f = 0 ∧ P then 1 else 0) * ee (↑f / 16) = if P then 1 else 0
  by_cases p : P <;> simp [p, Finset.sum_range_succ]

def IsNode (c : ℕ) (z : ℝ) : Prop := ∃ n, flag (c % 2) (n % 16) = 1 ∧ z = pos c n

variable (H : Facts)
include H

lemma Part_node {c j : ℕ} (hc : c < 4) (hj : j < 2) {z} (hz : IsNode c z) : Part 1 c j z = 0 := by
  obtain ⟨n, hn, rfl⟩ := hz
  --> n : ℕ;  hn : flag (c % 2) (n % 16) = 1  ⊢ Part 1 c j (pos c n) = 0
  have V := fun j hj => cyc_sum (L := 19) (m := n % 16) (j := j) (T := per (c % 2)) (P := False)
    (fun f hf => by simpa only [and_false, if_false] using (H.1 (n % 16) (by omega) (c % 2) (by omega) j hj f hf).resolve_left (not_not.2 hn)) n (by omega)
  --> V : ∀ j < 2, ∑ l ∈ Finset.range 19, (∑ e ∈ Finset.range 8, ↑(per (c % 2) l e) * ee (↑e / 16)) * ↑l ^ j * ee (↑l * ↑↑n / 16) = if False then 1 else 0
  have A : 76 ≤ atoms := H.2.2.1.2.2
  simp only [Part, if_true, zero_add, Waves]
  --> ⊢ (∑ m ∈ Finset.range atoms, if Skip 1 c m then 0 else Term m c j (pos c n)) = 0
  rw [← Finset.sum_subset (s₁ := Finset.Ico (19 * c) (19 * c + 19)) (by intro m; simp; /-> m : ℕ  ⊢ 19 * c ≤ m → m < 19 * c + 19 → m < atoms -/ omega)
    (fun m _ h => if_pos (by simp at h; omega)), Finset.sum_Ico_eq_sum_range, Nat.add_sub_cancel_left]
  --> ⊢ (∑ k ∈ Finset.range 19, if Skip 1 c (19 * c + k) then 0 else Term (19 * c + k) c j (pos c n)) = 0
  let W := fun j : ℕ => ∑ l ∈ Finset.range 19, (∑ e ∈ Finset.range 8, per (c % 2) l e * ee (e / 16)) * l ^ j * ee (l * (n : ℤ) / 16)
  trans (perscale c * exp (-1.4 * pos c n) * ee (-9 * n / 16) * ((-zz (-9)) ^ j * W 0 + j * om * W 1)).re
  swap
  --> ⊢ (↑(perscale c) * ↑(rexp (-1.4 * pos c n)) * ee (-9 * ↑n / 16) * ((-zz (-9)) ^ j * W 0 + ↑j * om * W 1)).re = 0
  · simp only [W]; rw [V 0 (by simp), V 1 (by simp)]; /-> ⊢ (… * (((-zz (-9)) ^ j * if False then 1 else 0) + ↑j * om * if False then 1 else 0)).re = 0 -/ simp
  --> ⊢ … = (↑(perscale c) * ↑(rexp (-1.4 * pos c n)) * ee (-9 * ↑n / 16) * ((-zz (-9)) ^ j * W 0 + ↑j * om * W 1)).re
  simp only [W]
  --> ⊢ … = (… * ((-zz (-9)) ^ j * ∑ l ∈ Finset.range 19, (∑ e ∈ Finset.range 8, ↑(per (c % 2) l e) * ee (↑e / 16)) * ↑l ^ 0 * ee (↑l * ↑↑n / 16) + ↑j * om * ∑ l ∈ Finset.range 19, (∑ e ∈ Finset.range 8, ↑(per (c % 2) l e) * ee (↑e / 16)) * ↑l ^ 1 * ee (↑l * ↑↑n / 16))).re
  rw [Finset.mul_sum, Finset.mul_sum, ← Finset.sum_add_distrib, Finset.mul_sum, Complex.re_sum]
  --> ⊢ … = ∑ i ∈ Finset.range 19, (… * ((-zz (-9)) ^ j * ((∑ e ∈ Finset.range 8, ↑(per (c % 2) i e) * ee (↑e / 16)) * ↑i ^ 0 * ee (↑i * ↑↑n / 16)) + ↑j * om * ((∑ e ∈ Finset.range 8, ↑(per (c % 2) i e) * ee (↑e / 16)) * ↑i ^ 1 * ee (↑i * ↑↑n / 16)))).re
  refine Finset.sum_congr rfl fun l hl => ?_
  --> l : ℕ;  hl : l ∈ Finset.range 19
  --> ⊢ (if Skip 1 c (19 * c + l) then 0 else Term (19 * c + l) c j (pos c n)) = (… * ((-zz (-9)) ^ j * ((∑ e ∈ Finset.range 8, ↑(per (c % 2) l e) * ee (↑e / 16)) * ↑l ^ 0 * ee (↑l * ↑↑n / 16)) + ↑j * om * ((∑ e ∈ Finset.range 8, ↑(per (c % 2) l e) * ee (↑e / 16)) * ↑l ^ 1 * ee (↑l * ↑↑n / 16)))).re
  have hl := Finset.mem_range.1 hl
  --> hl : l < 19
  have h : 19 * c + l < 76 := by omega
  have e : chan (19 * c + l) = c := by rw [chan, if_pos h]; /-> ⊢ (19 * c + l) / 19 = c -/ omega
  rw [if_neg (by omega)]
  --> ⊢ Term (19 * c + l) c j (pos c n) = …
  simp only [Term, Atom, Zc, Ac, if_pos e, ex, rate_per h, amp_per h, show (19 * c + l) / 19 = c by omega,
    show (19 * c + l) % 19 = l by omega, exp_zz]
  --> ⊢ ((↑(perscale c) * ∑ x ∈ Finset.range 8, ↑(per (c % 2) l x) * ee ((↑x - (↑l - 9) * pos c 0) / 16)) * (-zz (↑l - 9)) ^ j * (↑(rexp (-1.4 * pos c n)) * ee ((↑l - 9) * pos c n / 16))).re = …
  have a : ∀ e : ℕ, ee ((e - (l - 9) * pos c 0) / 16) = ee (e / 16) * ee (-((l - 9) * pos c 0) / 16) := fun e => by
    --> e : ℕ  ⊢ ee ((↑e - (↑l - 9) * pos c 0) / 16) = ee (↑e / 16) * ee (-((↑l - 9) * pos c 0) / 16)
    rw [← ee_add]; congr 1; /-> ⊢ (↑e - (↑l - 9) * pos c 0) / 16 = ↑e / 16 + -((↑l - 9) * pos c 0) / 16 -/ ring
  have b : ee (-((l - 9) * pos c 0) / 16) * ee ((l - 9) * pos c n / 16) = ee (-9 * n / 16) * ee (l * (n : ℤ) / 16) := by
    rw [← ee_add, ← ee_add]; congr 1; unfold pos; simp only [Int.cast_natCast, Nat.cast_zero]; /-> ⊢ -((↑l - 9) * (0 + 1 - ↑(c % 2) / 2)) / 16 + (↑l - 9) * (↑n + 1 - ↑(c % 2) / 2) / 16 = -9 * ↑n / 16 + ↑l * ↑n / 16 -/ ring
  have d : (-zz (l - 9)) ^ j = (-zz (-9)) ^ j + j * om * l := by unfold zz; /-> ⊢ (-(↑1.4 - om * ↑(↑l - 9))) ^ j = (-(↑1.4 - om * ↑(-9))) ^ j + ↑j * om * ↑l -/ interval_cases j <;> push_cast <;> ring
  simp only [a, ← mul_assoc, ← Finset.sum_mul, d]
  congr 1
  --> ⊢ (↑(perscale c) * ∑ i ∈ Finset.range 8, ↑(per (c % 2) l i) * ee (↑i / 16)) * ee (-((↑l - 9) * pos c 0) / 16) * ((-zz (-9)) ^ j + ↑j * om * ↑l) * ↑(rexp (-1.4 * pos c n)) * ee ((↑l - 9) * pos c n / 16) = … * (((-zz (-9)) ^ j * ∑ e ∈ Finset.range 8, ↑(per (c % 2) l e) * ee (↑e / 16)) * ↑l ^ 0 * ee (↑l * ↑↑n / 16) + (↑j * om * ∑ e ∈ Finset.range 8, ↑(per (c % 2) l e) * ee (↑e / 16)) * ↑l ^ 1 * ee (↑l * ↑↑n / 16))
  linear_combination perscale c * (∑ e ∈ Finset.range 8, per (c % 2) l e * ee (e / 16)) * exp (-1.4 * pos c n) *
    ((-zz (-9)) ^ j + j * om * l) * b

lemma Zx_fast {c : ℕ} (hc : c < 4) (m) (hm : m < atoms) (k : ¬Skip 2 c m) : 1.9 ≤ Zx c m :=
  (H.2.1 m hm c hc).resolve_left (by omega)
lemma Zx_ge {c : ℕ} (hc : c < 4) (m) (hm : m < atoms) : 1.4 ≤ Zx c m := by
  rcases H.2.1 m hm c hc with h | h
  --> h : m / 19 = c
  · rw [Zx_eq, Zc, if_pos (by rwa [chan, if_pos (by omega)]), rate_per (by omega), zz_re]
  --> h : 1.9 ≤ Zx c m
  · linarith

lemma Term_adm (m) (hm : m < atoms) : Adm (Term m) (675 * ‖amp m‖) := by
  have a := Zx_ge H (chan_lt m) m hm
  --> a : 1.4 ≤ Zx (chan m) m
  have b := Zx_ge H (c := (chan m + 1) % 4) (by omega) m hm
  --> b : 1.4 ≤ Zx ((chan m + 1) % 4) m
  rw [Zx_eq, Zc] at a b
  --> a : 1.4 ≤ (if chan m = chan m then rate m else inv2 (rate m)).re
  --> b : 1.4 ≤ (if chan m = (chan m + 1) % 4 then rate m else inv2 (rate m)).re
  rw [if_pos rfl] at a
  --> a : 1.4 ≤ (rate m).re
  rw [if_neg (by omega)] at b
  --> b : 1.4 ≤ (inv2 (rate m)).re
  exact Atom_adm (chan_lt m) _ a b

lemma Waves_adm : ∃ C, Adm (Waves 0) C := ⟨_, by convert Adm.sum (Term_adm H) using 1; ext c j s; /-> c j : ℕ;  s : ℝ  ⊢ Waves 0 c j s = ∑ i ∈ Finset.range atoms, Term i c j s -/ simp [Waves, Skip]⟩

lemma cell_rob {t c : ℕ} (ht : t < 2) (hc : c < 4) {s : ℝ} (h0 : edge t c 0 < s) (h1 : s ≤ edge t c (cells t c)) :
    Rob (Part t c) (IsNode c) margin s := by
  obtain ⟨k, hk, hs⟩ := cover (edge t c) h0 _ h1
  --> k : ℕ;  hk : k < cells t c;  hs : s ∈ Icc (edge t c k) (edge t c (k + 1))
  obtain ⟨a0, h2, h3⟩ := H.2.2.2.1 t ht c hc k hk
  --> a0 : 0 < edge t c k
  --> h2 : margin * rexp (-1.4 * edge t c k / rough) ≤ least t c (kind t c k) (edge t c k) (edge t c (k + 1))
  --> h3 : kind t c k = 0 ∨ kind t c k = 2 ∧ edge t c (k + 1) ≤ edge t c k + 1 ∧ flag (c % 2) (anchor t c k % 16) = 1 ∧ edge t c k ≤ node c (anchor t c k) ∧ node c (anchor t c k) ≤ edge t c (k + 1)
  have m0 : 0 ≤ margin := H.2.2.1.1
  have key : ∀ x ∈ Icc (edge t c k) (edge t c (k + 1)), margin * exp (-1.4 * x) ≤ Part t c (kind t c k) x := by
    intro x hx
    --> x : ℝ;  hx : x ∈ Icc (edge t c k) (edge t c (k + 1))
    have T := taylor (Part_der t c) (B := envelope t c (kind t c k + (Numerics.order + 1)) (edge t c k)) a0 Numerics.order (kind t c k) (fun y hy => by
      --> y : ℝ;  hy : y ∈ Icc (edge t c k) (edge t c (k + 1))
      --> ⊢ |Part t c (kind t c k + (order + 1)) y| ≤ envelope t c (kind t c k + (order + 1)) (edge t c k)
      simpa using Part_le t c _ (h := 0) a0 hy.1 (by norm_num) fun m hm _ => by linarith [Zx_ge H hc m hm]) x hx
    --> T : |Part t c (kind t c k) x - Part t c (kind t c k) ((edge t c k + edge t c (k + 1)) / 2)| ≤ ∑ k_1 ∈ Finset.range order, |Part t c (kind t c k + (k_1 + 1)) ((edge t c k + edge t c (k + 1)) / 2)| * ((edge t c (k + 1) - edge t c k) / 2) ^ (k_1 + 1) + envelope t c (kind t c k + (order + 1)) (edge t c k) * ((edge t c (k + 1) - edge t c k) / 2) ^ (order + 1)
    have mid : 0 < (edge t c k + edge t c (k + 1)) / 2 := by linarith [hx.1, hx.2]
    simp only [least, Waves_eq, ewpart_eq _ _ _ mid, rough_eq, div_one] at h2
    have : margin * exp (-1.4 * x) ≤ margin * exp (-1.4 * edge t c k) := by gcongr _ * exp ?_; /-> ⊢ -1.4 * x ≤ -1.4 * edge t c k -/ linarith [hx.1]
    have T := (abs_le.1 T).1
    --> T : -(… + …) ≤ Part t c (kind t c k) x - Part t c (kind t c k) ((edge t c k + edge t c (k + 1)) / 2)
    simp only [Part] at T ⊢; /-> ⊢ margin * rexp (-1.4 * x) ≤ (if t = 1 then 0 else Ew c (kind t c k) x) + Waves t c (kind t c k) x -/ linarith
  rcases h3 with h | ⟨h, a, b, c, d⟩ <;> rw [h] at key
  --> key : ∀ x ∈ Icc (edge t c k) (edge t c (k + 1)), margin * rexp (-1.4 * x) ≤ Part t c 0 x
  --> h : kind t c k = 0
  · exact .inl (key s hs)
  --> hc : c✝ < 4;  h0 : edge t c✝ 0 < s;  h1 : s ≤ edge t c✝ (cells t c✝);  hk : k < cells t c✝
  --> hs : s ∈ Icc (edge t c✝ k) (edge t c✝ (k + 1));  a0 : 0 < edge t c✝ k
  --> h2 : margin * rexp (-1.4 * edge t c✝ k / rough) ≤ least t c✝ (kind t c✝ k) (edge t c✝ k) (edge t c✝ (k + 1))
  --> key : ∀ x ∈ Icc (edge t c✝ k) (edge t c✝ (k + 1)), margin * rexp (-1.4 * x) ≤ Part t c✝ 2 x
  --> h : kind t c✝ k = 2;  a : edge t c✝ (k + 1) ≤ edge t c✝ k + 1
  --> b : flag (c✝ % 2) (anchor t c✝ k % 16) = 1;  c : edge t c✝ k ≤ node c✝ (anchor t c✝ k)
  --> d : node c✝ (anchor t c✝ k) ≤ edge t c✝ (k + 1)  ⊢ Rob (Part t c✝) (IsNode c✝) margin s
  · exact .inr ⟨_, _, _, a0, a, ⟨_, b, rfl⟩, ⟨c, d⟩, hs, key⟩

/-- Any small correction that makes the double zeros exact leaves the slacks nonnegative. -/
theorem positive {G : Quad} (hG : Adm G (margin / 2)) {c : ℕ} (hc : c < 4)
    (hz : ∀ j, j < 2 → ∀ z, IsNode c z → Part 0 c j z + G c j z = 0) (s : ℝ) (hs : 0 < s) :
    0 ≤ Part 0 c 0 s + G c 0 s := by
  obtain ⟨m0, f1, -⟩ := H.2.2.1
  --> m0 : 0 ≤ margin;  f1 : 1 < far
  obtain ⟨h1, h2, h3, h4⟩ := H.2.2.2.2.1 c hc
  --> h1 : margin + wiggle 0 c 1 0 * edge 0 c 0 ≤ total c 0 (edge 0 c 0);  h2 : far ≤ edge 0 c (cells 0 c)
  --> h3 : edge 1 c 0 ≤ far;  h4 : far + 16 ≤ edge 1 c (cells 1 c)
  have der := fun j hj x hx => (Part_der 0 c j x hx).fun_add (hG.der c j hj x hx)
  --> der : ∀ j < 2, ∀ (x : ℝ), 0 < x → HasDerivAt (fun i => Part 0 c j i + G c j i) (Part 0 c (j + 1) x + G c (j + 1) x) x
  rcases le_or_gt s far with l | l
  --> l : s ≤ far
  · have R : Rob (Part 0 c) (IsNode c) margin s := by
      rcases lt_or_ge (edge 0 c 0) s with e | e
      --> e : edge 0 c 0 < s
      · exact cell_rob H (by simp) hc e (l.trans h2)
      --> e : s ≤ edge 0 c 0
      have W : ∀ x, 0 ≤ x → |Waves 0 c 1 x| ≤ wiggle 0 c 1 0 := fun x hx => by
        --> x : ℝ;  hx : 0 ≤ x  ⊢ |Waves 0 c 1 x| ≤ wiggle 0 c 1 0
        simpa using Waves_le 0 c 1 (h := 0) hx fun m hm _ => by linarith [Zx_ge H hc m hm]
      have := (convex_Ioi (0 : ℝ)).image_sub_le_mul_sub_of_deriv_le (f := Part 0 c 0) (C := wiggle 0 c 1 0)
        (fun x hx => (Part_der 0 c 0 x hx).continuousAt.continuousWithinAt)
        (fun x hx => (Part_der 0 c 0 x (interior_subset hx)).differentiableAt.differentiableWithinAt) (fun x hx => by
          --> x : ℝ;  hx : x ∈ interior (Ioi 0)  ⊢ deriv (Part 0 c 0) x ≤ wiggle 0 c 1 0
          have hx : 0 < x := interior_subset hx
          rw [(Part_der 0 c 0 x hx).deriv, Part_zero, Ew, zero_add, pow_one]
          --> ⊢ -kap * Em c 1 x + Waves 0 c 1 x ≤ wiggle 0 c 1 0
          nlinarith [le_of_abs_le (W x hx.le), Em_nonneg c 1 x, kap_pos]) s hs _ (hs.trans_le e) e
      --> this : Part 0 c 0 (edge 0 c 0) - Part 0 c 0 s ≤ wiggle 0 c 1 0 * (edge 0 c 0 - s)
      rw [total_eq c 0 (hs.trans_le e)] at h1
      --> h1 : margin + wiggle 0 c 1 0 * edge 0 c 0 ≤ Part 0 c 0 (edge 0 c 0)
      left; /-> ⊢ margin * rexp (-1.4 * s) ≤ Part 0 c 0 s -/ nlinarith [(abs_nonneg _).trans (W 0 le_rfl), exp_le_one_iff.2 (show -1.4 * s ≤ 0 by linarith)]
    refine R.nonneg (g := fun j x => Part 0 c j x + G c j x) hs der hz fun j hj x hx _ => ?_
    --> j : ℕ;  hj : j ≤ 2;  x : ℝ;  hx : 0 < x;  x✝ : s - 1 ≤ x
    --> ⊢ |Part 0 c j x + G c j x - Part 0 c j x| ≤ margin * rexp (-1.4 * x)
    rw [add_sub_cancel_left]; /-> ⊢ |G c j x| ≤ margin * rexp (-1.4 * x) -/ exact (hG.mono (by linarith)).bnd c j hj x hx.le
  --> l : far < s
  have R : ∀ n : ℕ, ∀ s, far < s → s ≤ far + 16 * n → Rob (Part 1 c) (IsNode c) margin s := by
    intro n
    --> n : ℕ  ⊢ ∀ (s : ℝ), far < s → s ≤ far + 16 * ↑n → Rob (Part 1 c) (IsNode c) margin s
    induction n with
    --> ⊢ ∀ (s : ℝ), far < s → s ≤ far + 16 * ↑0 → Rob (Part 1 c) (IsNode c) margin s
    | zero => intro s a b; simp at b; /-> hs : 0 < s✝;  l : far < s✝;  a : far < s;  b : s ≤ far -/ linarith
    | succ n ih =>
      --> ih : ∀ (s : ℝ), far < s → s ≤ far + 16 * ↑n → Rob (Part 1 c) (IsNode c) margin s
      --> ⊢ ∀ (s : ℝ), far < s → s ≤ far + 16 * ↑(n + 1) → Rob (Part 1 c) (IsNode c) margin s
      intro s a b
      --> hs : 0 < s✝;  l : far < s✝;  a : far < s;  b : s ≤ far + 16 * ↑(n + 1)
      rcases le_or_gt s (far + 16) with l | l
      --> l : s ≤ far + 16
      · exact cell_rob H (by simp) hc (by linarith) (by linarith)
      --> l : far + 16 < s
      simpa using (ih (s - 16) (by linarith) (by push_cast at b; linarith)).shift (Part_shift hc) (by
        --> ⊢ ∀ (z : ℝ), IsNode c z → IsNode c (z + 16)
        rintro z ⟨n, h, rfl⟩; /-> ih : ∀ (s : ℝ), far < s → s ≤ far + 16 * ↑n✝ → Rob (Part 1 c) (IsNode c) margin s;  b : s ≤ far + 16 * ↑(n✝ + 1);  h : flag (c % 2) (n % 16) = 1  ⊢ IsNode c (pos c n + 16) -/ exact ⟨n + 16, by simpa using h, by unfold pos; rw [Nat.cast_add]; /-> ⊢ ↑n + 1 - ↑(c % 2) / 2 + 16 = ↑n + ↑16 + 1 - ↑(c % 2) / 2 -/ ring⟩)
  obtain ⟨n, hn⟩ := exists_nat_ge s
  --> n : ℕ;  hn : s ≤ ↑n
  refine (R n s l (by linarith)).nonneg (g := fun j x => Part 0 c j x + G c j x) hs der hz fun j hj x hx hx' => ?_
  --> j : ℕ;  hj : j ≤ 2;  x : ℝ;  hx : 0 < x;  hx' : s - 1 ≤ x
  --> ⊢ |Part 0 c j x + G c j x - Part 1 c j x| ≤ margin * rexp (-1.4 * x)
  have a := (Part_le 2 c j (a := far - 1) (s := x) (by linarith) (by linarith) le_rfl (Zx_fast H hc)).trans
    (mul_le_mul (H.2.2.2.2.2.1 c hc j (by omega)) (exp_le_exp.2 (show _ ≤ -1.4 * x - -1.4 * (far - 1) by linarith)) (by positivity) (by positivity))
  --> a : |Part 2 c j x| ≤ margin / 2 * rexp (-1.4 * (far - 1)) * rexp (-1.4 * x - -1.4 * (far - 1))
  rw [mul_assoc, ← exp_add, add_sub_cancel] at a
  --> a : |Part 2 c j x| ≤ margin / 2 * rexp (-1.4 * x)
  rw [Part_add, add_assoc, add_sub_cancel_left]
  --> ⊢ |Part 2 c j x + G c j x| ≤ margin * rexp (-1.4 * x)
  linarith [abs_add_le (Part 2 c j x) (G c j x), hG.bnd c j hj x hx.le]

end Bilayer
end

/-! ## The staggered square lattices are optimal -/
noncomputable section
namespace Bilayer
open Real Filter Topology Set MeasureTheory Numerics

lemma basis (H : Facts) (k : ℕ) (hk : active k = 1) : ∃ G, Adm G (675 * mass * exp (-1 / 32) ^ (k - near)) ∧
    ∀ i, active i = 1 → |Jet i G - if i = k then 1 else 0| ≤ exp (-1 / 32) ^ (k - near) / 4000 := by
  obtain ⟨-, -, -, -, -, -, -, -, h1, h2, h3, ⟨m1, h4, h5⟩, h6, -⟩ := H
  --> h1 : ∀ r < 16, ∀ m < 16, ∀ c < 2, ∀ i < 2, ∀ j < 2, ∀ f < 8, flag c r ≠ 1 ∨ flag c m ≠ 1 ∨ ∑ l ∈ Finset.range 18, ∑ e ∈ Finset.range 8, herm c r i l e * ↑l ^ j * cyc (e + l * (m + 15 * r)) f = if f = 0 ∧ i = j ∧ m = r then 1 else 0
  --> h2 : ∀ r < 16, ∀ c < 2, ∀ i < 2, ∑ l ∈ Finset.range 18, ∑ e ∈ Finset.range 8, |herm c r i l e| ≤ rexp ((↑near - 3) / 32) / 1980000
  --> h3 : ∀ m < helpers, ∀ c < 4, 1.9 ≤ zx (hchan m % 4) c (hatom m 0) (hatom m 1);  m1 : 1 ≤ mass
  --> h4 : 45 * mass * rexp (-0.25 * ↑reach) ≤ 1 / 4000;  h5 : near ≤ 8 * reach
  --> h6 : ∀ k < near, active k ≠ 1 ∨ ∑ m ∈ Finset.range helpers, |inverse k m| * (|hatom m 2| + |hatom m 3|) ≤ mass ∧ ∀ i < 8 * reach, active i ≠ 1 ∨ 4000 * |∑ m ∈ Finset.range helpers, inverse k m * jet i m - if i = k then 1 else 0| ≤ 1
  rcases lt_or_ge k near with l | l
  --> l : k < near
  · obtain ⟨a, b⟩ := (h6 k l).resolve_left (not_not.2 hk)
    --> a : ∑ m ∈ Finset.range helpers, |inverse k m| * (|hatom m 2| + |hatom m 3|) ≤ mass
    --> b : ∀ i < 8 * reach, active i ≠ 1 ∨ 4000 * |∑ m ∈ Finset.range helpers, inverse k m * jet i m - if i = k then 1 else 0| ≤ 1
    rw [Nat.sub_eq_zero_of_le l.le, pow_zero, mul_one]
    --> ⊢ ∃ G, Adm G (675 * mass) ∧ ∀ (i : ℕ), active i = 1 → |Jet i G - if i = k then 1 else 0| ≤ 1 / 4000
    simp only [zx_eq] at h3
    --> h3 : ∀ m < helpers, ∀ c < 4, 1.9 ≤ (Zc (hchan m % 4) c { re := hatom m 0, im := hatom m 1 }).re
    have z1 : ∀ m, m < helpers → 1.4 ≤ (⟨hatom m 0, hatom m 1⟩ : ℂ).re := fun m hm => by
      --> m : ℕ;  hm : m < helpers  ⊢ 1.4 ≤ { re := hatom m 0, im := hatom m 1 }.re
      have := h3 m hm (hchan m % 4) (by omega); rw [Zc, if_pos rfl] at this; /-> this : 1.9 ≤ { re := hatom m 0, im := hatom m 1 }.re -/ linarith
    have z2 : ∀ m, m < helpers → 1.4 ≤ (inv2 ⟨hatom m 0, hatom m 1⟩).re := fun m hm => by
      --> m : ℕ;  hm : m < helpers  ⊢ 1.4 ≤ (inv2 { re := hatom m 0, im := hatom m 1 }).re
      have := h3 m hm ((hchan m + 1) % 4) (by omega); rw [Zc, if_neg (by omega)] at this; /-> this : 1.9 ≤ (inv2 { re := hatom m 0, im := hatom m 1 }).re -/ linarith
    have M : ∑ m ∈ Finset.range helpers, |Numerics.inverse k m| * ‖(⟨hatom m 2, hatom m 3⟩ : ℂ)‖ ≤ mass :=
      le_trans (by gcongr; exact Complex.norm_le_abs_re_add_abs_im _) a
    refine ⟨_, (Adm.sum fun m hm => (Atom_adm (b := hchan m % 4) (by omega) ⟨hatom m 2, hatom m 3⟩ (z1 m hm) (z2 m hm)).smul
      (Numerics.inverse k m)).mono (by simp only [mul_left_comm _ (675 : ℝ), ← Finset.mul_sum]; linarith), fun i hi => ?_⟩
    --> i : ℕ;  hi : active i = 1
    --> ⊢ |(Jet i fun c j s => ∑ i ∈ Finset.range helpers, inverse k i * Atom (hchan i % 4) { re := hatom i 2, im := hatom i 3 } { re := hatom i 0, im := hatom i 1 } c j s) - if i = k then 1 else 0| ≤ 1 / 4000
    rcases lt_or_ge i (8 * reach) with r | r
    --> r : i < 8 * reach
    · have := (b i r).resolve_left (not_not.2 hi)
      --> this : 4000 * |∑ m ∈ Finset.range helpers, inverse k m * jet i m - if i = k then 1 else 0| ≤ 1
      simp only [jet, if_pos hi, rough_eq, div_one, atom_eq, place, node_eq, mul_left_comm _ (exp _), ← Finset.mul_sum] at this
      --> this : 4000 * |rexp (1.65 * pos (i / 2 % 4) (i / 8)) * ∑ i_1 ∈ Finset.range helpers, inverse k i_1 * Atom (hchan i_1 % 4) { re := hatom i_1 2, im := hatom i_1 3 } { re := hatom i_1 0, im := hatom i_1 1 } (i / 2 % 4) (i % 2) (pos (i / 2 % 4) (i / 8)) - if i = k then 1 else 0| ≤ 1
      unfold Jet; /-> ⊢ |rexp (1.65 * pos (i / 2 % 4) (i / 8)) * (fun c j s => …) (i / 2 % 4) (i % 2) (pos (i / 2 % 4) (i / 8)) - if i = k then 1 else 0| ≤ 1 / 4000 -/ linarith
    --> r : 8 * reach ≤ i
    rw [if_neg (by omega), sub_zero, Jet, abs_mul, abs_exp]
    --> ⊢ rexp (1.65 * pos (i / 2 % 4) (i / 8)) * |∑ i_1 ∈ Finset.range helpers, inverse k i_1 * Atom (hchan i_1 % 4) { re := hatom i_1 2, im := hatom i_1 3 } { re := hatom i_1 0, im := hatom i_1 1 } (i / 2 % 4) (i % 2) (pos (i / 2 % 4) (i / 8))| ≤ 1 / 4000
    have s0 : (reach : ℝ) ≤ pos (i / 2 % 4) (i / 8) := by
      have : (reach : ℝ) ≤ (i / 8 : ℕ) := by norm_cast; /-> ⊢ reach ≤ i / 8 -/ omega
      linarith [pos_ge (i / 2 % 4) (i / 8)]
    generalize pos (i / 2 % 4) (i / 8) = s at s0
    --> s : ℝ;  s0 : ↑reach ≤ s
    --> ⊢ rexp (1.65 * s) * |∑ i_1 ∈ Finset.range helpers, inverse k i_1 * Atom (hchan i_1 % 4) … … (i / 2 % 4) (i % 2) s| ≤ 1 / 4000
    calc _ ≤ exp (1.65 * s) * (mass * (45 * exp (-1.9 * s))) := by
          gcongr
          --> ⊢ … ≤ mass * (45 * rexp (-1.9 * s))
          refine le_trans ?_ (mul_le_mul_of_nonneg_right M (by positivity))
          --> ⊢ … ≤ (∑ m ∈ Finset.range helpers, |inverse k m| * ‖{ re := hatom m 2, im := hatom m 3 }‖) * (45 * rexp (-1.9 * s))
          rw [Finset.sum_mul]
          --> ⊢ … ≤ ∑ i ∈ Finset.range helpers, |inverse k i| * ‖{ re := hatom i 2, im := hatom i 3 }‖ * (45 * rexp (-1.9 * s))
          refine (Finset.abs_sum_le_sum_abs _ _).trans (Finset.sum_le_sum fun m hm => ?_)
          --> m : ℕ;  hm : m ∈ Finset.range helpers
          --> ⊢ |inverse k m * Atom (hchan m % 4) { re := hatom m 2, im := hatom m 3 } { re := hatom m 0, im := hatom m 1 } (i / 2 % 4) (i % 2) s| ≤ |inverse k m| * ‖{ re := hatom m 2, im := hatom m 3 }‖ * (45 * rexp (-1.9 * s))
          have hm := Finset.mem_range.1 hm
          --> hm : m < helpers
          rw [abs_mul, mul_assoc]; gcongr
          --> ⊢ |…| ≤ … * (45 * rexp (-1.9 * s))
          refine (Atom_le _ _ _ (z1 m hm) (z2 m hm) _ (le_trans (by positivity) s0) (h3 m hm _ (by omega))).trans ?_
          --> ⊢ 3 * … * 15 ^ (i % 2) * rexp (-1.9 * s) ≤ ‖{ re := hatom m 2, im := hatom m 3 }‖ * (45 * rexp (-1.9 * s))
          rw [← mul_assoc]; gcongr ?_ * _
          --> ⊢ 3 * ‖{ re := hatom m 2, im := hatom m 3 }‖ * 15 ^ (i % 2) ≤ ‖{ re := hatom m 2, im := hatom m 3 }‖ * 45
          rcases Nat.mod_two_eq_zero_or_one i with e | e <;> rw [e] <;> linarith [norm_nonneg (⟨hatom m 2, hatom m 3⟩ : ℂ)]
      _ = 45 * mass * exp (1.65 * s + -1.9 * s) := by rw [exp_add]; /-> ⊢ rexp (1.65 * s) * (mass * (45 * rexp (-1.9 * s))) = 45 * mass * (rexp (1.65 * s) * rexp (-1.9 * s)) -/ ring
      _ ≤ _ := le_trans (by gcongr _ * exp ?_; linarith) h4
  --> l : near ≤ k
  obtain ⟨G, A, B, C⟩ := cardinal (c := k / 2 % 4) (j := k % 2) (by omega) (by omega) (k / 8)
    (fun m => flag (k / 2 % 4 % 2) (m % 16) = 1) (fun i l => ∑ e ∈ Finset.range 8, herm (k / 2 % 4 % 2) (k / 8 % 16) i l e * ee (e / 16))
    (T := exp ((near - 3) / 32) / 1980000) (fun i hi j hj m hm => by
      --> i : ℕ;  hi : i < 2;  j : ℕ;  hj : j < 2;  m : ℕ;  hm : flag (k / 2 % 4 % 2) (m % 16) = 1
      --> ⊢ ∑ l ∈ Finset.range 18, (∑ e ∈ Finset.range 8, ↑(herm (k / 2 % 4 % 2) (k / 8 % 16) i l e) * ee (↑e / 16)) * ↑l ^ j * ee (↑l * (↑m - ↑(k / 8)) / 16) = if i = j ∧ m % 16 = k / 8 % 16 then 1 else 0
      have := cyc_sum (fun f hf => ((h1 (k / 8 % 16) (by omega) (m % 16) (by omega) (k / 2 % 4 % 2) (by omega) i hi j hj f hf).resolve_left
        (not_not.2 hk)).resolve_left (not_not.2 hm)) ((m : ℤ) - (k / 8 : ℕ)) (by omega)
      --> this : ∑ l ∈ Finset.range 18, (∑ e ∈ Finset.range 8, ↑(herm (k / 2 % 4 % 2) (k / 8 % 16) i l e) * ee (↑e / 16)) * ↑l ^ j * ee (↑l * ↑(↑m - ↑(k / 8)) / 16) = if i = j ∧ m % 16 = k / 8 % 16 then 1 else 0
      rwa [Int.cast_sub, Int.cast_natCast, Int.cast_natCast] at this)
    (fun i hi => le_trans (Finset.sum_le_sum fun l _ => (norm_sum_le _ _).trans (by simp only [norm_mul, norm_ee, mul_one, Complex.norm_real]; /-> i : ℕ;  hi : i < 2;  l : ℕ;  x✝ : l ∈ Finset.range 18  ⊢ ∑ x ∈ Finset.range 8, ‖herm (k / 2 % 4 % 2) (k / 8 % 16) i l x‖ ≤ ∑ e ∈ Finset.range 8, |herm (k / 2 % 4 % 2) (k / 8 % 16) i l e| -/ rfl))
      (h2 (k / 8 % 16) (by omega) (k / 2 % 4 % 2) (by omega) i hi))
  --> G : Quad
  --> A : Adm G (7425 * (rexp ((↑near - 3) / 32) / 1980000) * rexp (-0.25 * pos (k / 2 % 4) (k / 8)))
  --> B : ∀ k_1 < 2, ∀ (m : ℕ), flag (k / 2 % 4 % 2) (m % 16) = 1 → rexp (1.65 * pos (k / 2 % 4) m) * G (k / 2 % 4) k_1 (pos (k / 2 % 4) m) = if k_1 = k % 2 ∧ m = k / 8 then 1 else 0
  --> C : ∀ (d : ℕ), k / 2 % 4 ≠ d → ∀ k_1 < 2, ∀ (s : ℝ), 0 ≤ s → |G d k_1 s| ≤ 495 * (rexp ((↑near - 3) / 32) / 1980000) * rexp (-0.25 * pos (k / 2 % 4) (k / 8)) * rexp (-1.65 * s)
  have E : exp ((near - 3) / 32) * exp (-0.25 * pos (k / 2 % 4) (k / 8)) ≤ exp (-1 / 32) ^ (k - near) := by
    rw [← exp_add, ← exp_nat_mul, exp_le_exp, Nat.cast_sub l]
    --> ⊢ (↑near - 3) / 32 + -0.25 * pos (k / 2 % 4) (k / 8) ≤ (↑k - ↑near) * (-1 / 32)
    have : (k : ℝ) ≤ 8 * (k / 8 : ℕ) + 7 := by norm_cast; /-> ⊢ k ≤ 8 * (k / 8) + 7 -/ omega
    linarith [pos_ge (k / 2 % 4) (k / 8)]
  have E0 : 0 ≤ exp (-1 / 32) ^ (k - near) := by positivity
  refine ⟨G, A.mono (by nlinarith), fun i hi => ?_⟩
  --> i : ℕ;  hi : active i = 1
  by_cases e : k / 2 % 4 = i / 2 % 4
  --> e : k / 2 % 4 = i / 2 % 4
  · rw [Jet, ← e, B _ (by omega) _ (by rw [e]; exact hi), if_congr (show i % 2 = k % 2 ∧ i / 8 = k / 8 ↔ i = k by omega) rfl rfl,
      sub_self, abs_zero]
    --> ⊢ 0 ≤ rexp (-1 / 32) ^ (k - near) / 4000
    positivity
  --> e : ¬k / 2 % 4 = i / 2 % 4
  rw [if_neg (by rintro rfl; exact e rfl), sub_zero, Jet, abs_mul, abs_exp]
  --> ⊢ rexp (1.65 * pos (i / 2 % 4) (i / 8)) * |G (i / 2 % 4) (i % 2) (pos (i / 2 % 4) (i / 8))| ≤ rexp (-1 / 32) ^ (k - near) / 4000
  refine (mul_le_mul_of_nonneg_left (C _ e _ (by omega) _ (pos_pos _ _).le) (exp_pos _).le).trans ?_
  --> ⊢ … * (495 * (rexp ((↑near - 3) / 32) / 1980000) * rexp (-0.25 * pos (k / 2 % 4) (k / 8)) * rexp (-1.65 * pos (i / 2 % 4) (i / 8))) ≤ rexp (-1 / 32) ^ (k - near) / 4000
  rw [mul_left_comm, ← exp_add, neg_mul 1.65, add_neg_cancel, exp_zero]; /-> ⊢ … * 1 ≤ rexp (-1 / 32) ^ (k - near) / 4000 -/ linarith

/-- No arrangement beats the staggered square lattices. -/
theorem optimal (H : Facts) {b : ℝ} (hb : b < Elat) : Claim b := by
  obtain ⟨-, -, ⟨m0, -⟩, -, -, -, h0, hN, -, -, -, ⟨m1, -⟩, -, h1, h2, -⟩ := id H
  --> m0 : 0 ≤ margin
  --> h0 : ∀ a < 16, ∀ b < 16, flag 0 ((a * a + b * b + 15) % 16) = 1 ∧ flag 1 ((a * (a + 15) + b * (b + 15)) % 16) = 1
  --> hN : near ≤ 1900;  m1 : 1 ≤ mass
  --> h1 : ∀ i < 8 * checked, active i ≠ 1 ∨ rexp (1.65 * place i / rough) * |total (i / 2 % 4) (i % 2) (place i)| ≤ tolerance
  --> h2 : ∀ c < 4, ∀ j < 2, rexp (1.65 * node c checked) * envelope 2 c j (node c checked) ≤ tolerance
  have t0 : 0 ≤ tolerance := by unfold tolerance; /-> ⊢ 0 ≤ margin / (5400000 * mass) -/ positivity
  obtain ⟨G, hG, hJ⟩ := interpolate (active · = 1) hN (basis H) (by positivity) (a := fun i => -Jet i (Part 0)) t0 fun i hi => by
    --> i : ℕ;  hi : active i = 1  ⊢ |(-Jet i (Part 0))| ≤ tolerance
    have hc : i / 2 % 4 < 4 := by omega
    rw [abs_neg, Jet, abs_mul, abs_exp]
    --> ⊢ rexp (1.65 * pos (i / 2 % 4) (i / 8)) * |Part 0 (i / 2 % 4) (i % 2) (pos (i / 2 % 4) (i / 8))| ≤ tolerance
    rcases lt_or_ge i (8 * checked) with l | l
    --> l : i < 8 * checked
    · simpa only [place, node_eq, rough_eq, div_one, total_eq _ _ (pos_pos _ _)] using (h1 i l).resolve_left (not_not.2 hi)
    --> l : 8 * checked ≤ i
    have le : pos (i / 2 % 4) checked ≤ pos (i / 2 % 4) (i / 8) := by unfold pos; gcongr; /-> ⊢ checked ≤ i / 8 -/ omega
    rw [Part_add, Part_node H hc (by omega) ⟨_, hi, rfl⟩, zero_add]
    --> ⊢ rexp (1.65 * pos (i / 2 % 4) (i / 8)) * |Part 2 (i / 2 % 4) (i % 2) (pos (i / 2 % 4) (i / 8))| ≤ tolerance
    refine (mul_le_mul_of_nonneg_left (Part_le 2 _ _ (h := 1.65) (pos_pos _ _) le (by norm_num) fun m hm k => by
      --> m : ℕ;  hm : m < atoms;  k : ¬Skip 2 (i / 2 % 4) m  ⊢ 1.65 ≤ Zx (i / 2 % 4) m
      linarith [Zx_fast H hc m hm k]) (exp_pos _).le).trans (le_trans (le_of_eq ?_) (h2 _ hc (i % 2) (by omega)))
    --> ⊢ … * (envelope 2 (i / 2 % 4) (i % 2) (pos (i / 2 % 4) checked) * rexp (-1.65 * (pos (i / 2 % 4) (i / 8) - pos (i / 2 % 4) checked))) = rexp (1.65 * node (i / 2 % 4) checked) * envelope 2 (i / 2 % 4) (i % 2) (node (i / 2 % 4) checked)
    rw [mul_left_comm, ← exp_add, mul_comm, node_eq]; congr 2; /-> ⊢ 1.65 * pos (i / 2 % 4) (i / 8) + -1.65 * … = 1.65 * pos (i / 2 % 4) checked -/ ring
  --> G : Quad;  hG : Adm G (4000 * (675 * mass) * tolerance)
  --> hJ : ∀ (i : ℕ), active i = 1 → Jet i G = -Jet i (Part 0)
  replace hG : Adm G (margin / 2) := hG.mono (le_of_eq (by unfold tolerance; field_simp; /-> ⊢ 4000 * 675 * margin * 2 = margin * 5400000 -/ ring))
  have hz : ∀ c, c < 4 → ∀ j, j < 2 → ∀ z, IsNode c z → Part 0 c j z + G c j z = 0 := by
    rintro c hc j hj z ⟨n, hn, rfl⟩
    --> c : ℕ;  hc : c < 4;  j : ℕ;  hj : j < 2;  n : ℕ;  hn : flag (c % 2) (n % 16) = 1
    --> ⊢ Part 0 c j (pos c n) + G c j (pos c n) = 0
    have := hJ (8 * n + 2 * c + j)
    --> this : active (8 * n + 2 * c + j) = 1 → Jet (8 * n + 2 * c + j) G = -Jet (8 * n + 2 * c + j) (Part 0)
    simp only [active, Jet, show (8 * n + 2 * c + j) / 2 % 4 = c by omega, show (8 * n + 2 * c + j) / 8 = n by omega,
      show (8 * n + 2 * c + j) % 2 = j by omega] at this
    --> this : flag (c % 2) (n % 16) = 1 → rexp (1.65 * pos c n) * G c j (pos c n) = -(rexp (1.65 * pos c n) * Part 0 c j (pos c n))
    exact mul_left_cancel₀ (exp_pos (1.65 * pos c n)).ne' (by linarith [this hn])
  obtain ⟨C, hW⟩ := Waves_adm H
  --> C : ℝ;  hW : Adm (Waves 0) C
  have good : Good fun c j s => Part 0 c j s + G c j s := by simpa only [Part_zero, add_assoc] using (hW.add hG).good
  refine good.claim (fun c hc => positive H hG hc (hz c hc)) (hb.trans_eq (good.sharp fun c hc => ?_).symm)
  --> c : ℕ;  hc : c < 4  ⊢ (Lat c fun s => Part 0 c 0 s + G c 0 s) = 0
  refine (tsum_congr fun g => ?_).trans tsum_zero
  --> g : ℤ × ℤ
  --> ⊢ (if c % 2 = 0 then if g = 0 then 0 else (fun s => Part 0 c 0 s + G c 0 s) (‖pt (zp g)‖ ^ 2) else (fun s => Part 0 c 0 s + G c 0 s) (‖pt (zp g - half)‖ ^ 2)) = 0
  have rep : ∀ m : ℤ, ∃ (a : ℕ) (q : ℤ), a < 16 ∧ m = a + 16 * q := fun m => ⟨(m % 16).toNat, m / 16, by omega, by omega⟩
  obtain ⟨a, p, ha, ea⟩ := rep g.1
  --> a : ℕ;  p : ℤ;  ha : a < 16;  ea : g.1 = ↑a + 16 * p
  obtain ⟨b, q, hb, eb⟩ := rep g.2
  --> hb✝ : b✝ < Elat;  b : ℕ;  q : ℤ;  hb : b < 16;  eb : g.2 = ↑b + 16 * q
  obtain ⟨fa, fb⟩ := h0 a ha b hb
  --> fa : flag 0 ((a * a + b * b + 15) % 16) = 1;  fb : flag 1 ((a * (a + 15) + b * (b + 15)) % 16) = 1
  split_ifs with c0 g0
  --> c0 : c % 2 = 0;  g0 : g = 0  ⊢ 0 = 0
  · rfl
  --> c0 : c % 2 = 0;  g0 : ¬g = 0  ⊢ (fun s => Part 0 c 0 s + G c 0 s) (‖pt (zp g)‖ ^ 2) = 0
  · have h := zp_sq g0
    --> h : 1 ≤ ‖pt (zp g)‖ ^ 2
    rw [pt_sq, zp] at h; dsimp only at h; norm_cast at h
    --> h : 1 ≤ g.1 ^ 2 + g.2 ^ 2
    obtain ⟨n, hn⟩ := Int.le.dest h
    --> n : ℕ;  hn : 1 + ↑n = g.1 ^ 2 + g.2 ^ 2
    refine hz c hc 0 (by simp) _ ⟨n, ?_, by rw [pt_sq, zp, pos, c0]; rify at hn; simp; /-> hn : 1 + ↑n = ↑g.1 ^ 2 + ↑g.2 ^ 2  ⊢ ↑g.1 ^ 2 + ↑g.2 ^ 2 = ↑n + 1 -/ linarith⟩
    --> ⊢ flag (c % 2) (n % 16) = 1
    have : ∃ r : ℤ, (n : ℤ) = (a * a + b * b + 15 : ℕ) + 16 * r :=
      ⟨2 * a * p + 16 * p * p + 2 * b * q + 16 * q * q - 1, by rw [ea, eb] at hn; push_cast; /-> hn : 1 + ↑n = (↑a + 16 * p) ^ 2 + (↑b + 16 * q) ^ 2  ⊢ ↑n = ↑a * ↑a + ↑b * ↑b + 15 + 16 * (2 * ↑a * p + 16 * p * p + 2 * ↑b * q + 16 * q * q - 1) -/ linarith⟩
    obtain ⟨r, hr⟩ := this
    --> r : ℤ;  hr : ↑n = ↑(a * a + b * b + 15) + 16 * r
    rwa [c0, show n % 16 = (a * a + b * b + 15) % 16 by omega]
  --> c0 : ¬c % 2 = 0  ⊢ (fun s => Part 0 c 0 s + G c 0 s) (‖pt (zp g - half)‖ ^ 2) = 0
  · obtain ⟨n, hn⟩ := Int.le.dest (add_le_add (Int.le_self_sq g.1) (Int.le_self_sq g.2))
    --> n : ℕ;  hn : g.1 + g.2 + ↑n = g.1 ^ 2 + g.2 ^ 2
    have c1 : c % 2 = 1 := by omega
    refine hz c hc 0 (by simp) _ ⟨n, ?_, by rw [pt_sq, zp, pos, c1, half]; rify at hn; simp; /-> hn : ↑g.1 + ↑g.2 + ↑n = ↑g.1 ^ 2 + ↑g.2 ^ 2  ⊢ (↑g.1 - 2⁻¹) ^ 2 + (↑g.2 - 2⁻¹) ^ 2 = ↑n + 1 - 2⁻¹ -/ linarith⟩
    --> ⊢ flag (c % 2) (n % 16) = 1
    have : ∃ r : ℤ, (n : ℤ) = (a * (a + 15) + b * (b + 15) : ℕ) + 16 * r :=
      ⟨2 * a * p + 16 * p * p + 2 * b * q + 16 * q * q - a - b - p - q, by rw [ea, eb] at hn; push_cast; /-> hn : ↑a + 16 * p + (↑b + 16 * q) + ↑n = (↑a + 16 * p) ^ 2 + (↑b + 16 * q) ^ 2  ⊢ ↑n = ↑a * (↑a + 15) + ↑b * (↑b + 15) + 16 * (2 * ↑a * p + 16 * p * p + 2 * ↑b * q + 16 * q * q - ↑a - ↑b - p - q) -/ linarith⟩
    obtain ⟨r, hr⟩ := this
    --> r : ℤ;  hr : ↑n = ↑(a * (a + 15) + b * (b + 15)) + 16 * r
    rwa [c1, show n % 16 = (a * (a + 15) + b * (b + 15)) % 16 by omega]

end Bilayer
end

/-! ## Ewald's sum as an integral of theta functions, and the trapezoidal rule -/
noncomputable section
namespace Bilayer
open Real Filter Topology Set MeasureTheory

def th (x t : ℝ) : ℝ := ∑' n : ℤ, exp (-(π * t) * (n - x) ^ 2)
/-- The squares of Jacobi's `θ₃` and `θ₂`. -/
def aa (t : ℝ) : ℝ := th 0 t ^ 2
def cc (t : ℝ) : ℝ := th (1 / 2) t ^ 2

lemma th_sum (x : ℝ) {t : ℝ} (ht : 0 < t) : Summable fun n : ℤ => exp (-(π * t) * (n - x) ^ 2) :=
  (HurwitzZeta.hasSum_int_evenKernel (-x) ht).summable.congr fun n => by congr 1; /-> ⊢ -π * (↑n + -x) ^ 2 * t = -(π * t) * (↑n - x) ^ 2 -/ ring
lemma th_pos (x : ℝ) {t : ℝ} (ht : 0 < t) : 0 < th x t := (th_sum x ht).tsum_pos (fun _ => (exp_pos _).le) 0 (exp_pos _)
lemma aa_pos {t : ℝ} (ht : 0 < t) : 0 < aa t := pow_pos (th_pos _ ht) 2
lemma cc_pos {t : ℝ} (ht : 0 < t) : 0 < cc t := pow_pos (th_pos _ ht) 2
lemma th_mul (x y : ℝ) {t : ℝ} (ht : 0 < t) :
    HasSum (fun g : ℤ × ℤ => exp (-(π * t) * ((g.1 - x) ^ 2 + (g.2 - y) ^ 2))) (th x t * th y t) := by
  simp only [mul_add, exp_add]
  --> ⊢ HasSum (fun g => rexp (-(π * t) * (↑g.1 - x) ^ 2) * rexp (-(π * t) * (↑g.2 - y) ^ 2)) (th x t * th y t)
  exact (th_sum x ht).hasSum.mul (th_sum y ht).hasSum
    ((th_sum x ht).mul_of_nonneg (th_sum y ht) (fun _ => (exp_pos _).le) fun _ => (exp_pos _).le)
lemma th_one (t) : th 1 t = th 0 t := by
  unfold th; rw [← (Equiv.addRight (1 : ℤ)).tsum_eq]; /-> ⊢ ∑' (c : ℤ), rexp (-(π * t) * (↑((Equiv.addRight 1) c) - 1) ^ 2) = ∑' (n : ℤ), rexp (-(π * t) * (↑n - 0) ^ 2) -/ simp

lemma th_double (x : ℝ) {t : ℝ} (ht : 0 < t) :
    th x t ^ 2 = th x (2 * t) * th 0 (2 * t) + th (x + 1 / 2) (2 * t) * th (1 / 2) (2 * t) := by
  have h := th_mul x x ht
  --> h : HasSum (fun g => rexp (-(π * t) * ((↑g.1 - x) ^ 2 + (↑g.2 - x) ^ 2))) (th x t * th x t)
  have : ∀ f : ℤ × ℤ → ℝ, Summable f → ∑' g, f g = (∑' g : ℤ × ℤ, if Even (g.1 + g.2) then f g else 0) +
      ∑' g : ℤ × ℤ, if Even (g.1 + g.2) then 0 else f g := fun f hf => by
    --> f : ℤ × ℤ → ℝ;  hf : Summable f
    --> ⊢ ∑' (g : ℤ × ℤ), f g = (∑' (g : ℤ × ℤ), if Even (g.1 + g.2) then f g else 0) + ∑' (g : ℤ × ℤ), if Even (g.1 + g.2) then 0 else f g
    rw [← Summable.tsum_add (hf.norm.of_norm_bounded fun g => by split_ifs <;> simp)
      (hf.norm.of_norm_bounded fun g => by split_ifs <;> simp)]
    --> ⊢ ∑' (g : ℤ × ℤ), f g = ∑' (b : ℤ × ℤ), ((if Even (b.1 + b.2) then f b else 0) + if Even (b.1 + b.2) then 0 else f b)
    congr 1; ext g; /-> g : ℤ × ℤ  ⊢ f g = (if Even (g.1 + g.2) then f g else 0) + if Even (g.1 + g.2) then 0 else f g -/ split_ifs <;> simp
  rw [sq, ← h.tsum_eq, this _ h.summable, tsum_even, tsum_odd, ← (th_mul _ _ (by positivity)).tsum_eq,
    ← (th_mul _ _ (by positivity)).tsum_eq]
  --> ⊢ ∑' (g : ℤ × ℤ), rexp (-(π * t) * ((↑(g.1 + g.2, g.1 - g.2).1 - x) ^ 2 + (↑(g.1 + g.2, g.1 - g.2).2 - x) ^ 2)) + ∑' (g : ℤ × ℤ), rexp (-(π * t) * ((↑(g.1 + g.2 - 1, g.1 - g.2).1 - x) ^ 2 + (↑(g.1 + g.2 - 1, g.1 - g.2).2 - x) ^ 2)) = ∑' (b : ℤ × ℤ), rexp (-(π * (2 * t)) * ((↑b.1 - x) ^ 2 + (↑b.2 - 0) ^ 2)) + ∑' (b : ℤ × ℤ), rexp (-(π * (2 * t)) * ((↑b.1 - (x + 1 / 2)) ^ 2 + (↑b.2 - 1 / 2) ^ 2))
  congr 2 <;> ext g <;> congr 1 <;> push_cast <;> ring
lemma aa_double {t : ℝ} (ht : 0 < t) : aa t = aa (2 * t) + cc (2 * t) := by
  rw [aa, th_double _ ht, zero_add, aa, cc]; /-> ⊢ th 0 (2 * t) * th 0 (2 * t) + th (1 / 2) (2 * t) * th (1 / 2) (2 * t) = th 0 (2 * t) ^ 2 + th (1 / 2) (2 * t) ^ 2 -/ ring
lemma cc_double {t : ℝ} (ht : 0 < t) : cc t ^ 2 = 4 * aa (2 * t) * cc (2 * t) := by
  rw [cc, th_double _ ht, add_halves, th_one, aa, cc]; /-> ⊢ (th (1 / 2) (2 * t) * th 0 (2 * t) + th 0 (2 * t) * th (1 / 2) (2 * t)) ^ 2 = 4 * th 0 (2 * t) ^ 2 * th (1 / 2) (2 * t) ^ 2 -/ ring

lemma th_series {x q : ℝ} (q0 : 0 < q) (q1 : q < 1) {f : ℕ → ℝ} (h : HasSum f x) (h0 : ∀ n, 0 ≤ f n) (h1 : ∀ n, f n ≤ f 0 * q ^ n) :
    f 0 ≤ x ∧ x ≤ f 0 * (1 - q)⁻¹ :=
  ⟨le_hasSum h 0 fun n _ => h0 n, hasSum_le h1 h ((hasSum_geometric_of_lt_one q0.le q1).mul_left _)⟩
lemma q_small {t : ℝ} (ht : 1 ≤ t) : exp (-(π * t)) ≤ 1 / 4 := by
  rw [exp_neg, inv_le_comm₀ (by positivity) (by positivity)]; /-> ⊢ (1 / 4)⁻¹ ≤ rexp (π * t) -/ nlinarith [add_one_le_exp (π * t), pi_gt_three]

lemma cc_bd {t : ℝ} (ht : 1 ≤ t) : 4 * exp (-(π * t) / 2) ≤ cc t ∧ cc t ≤ 4 * exp (-(π * t) / 2) * (1 + 9 * exp (-(π * t))) := by
  have t0 : 0 < t := by linarith
  have p : 0 < π * t := by positivity
  have q := q_small ht
  --> q : rexp (-(π * t)) ≤ 1 / 4
  have q0 := exp_pos (-(π * t))
  --> q0 : 0 < rexp (-(π * t))
  obtain ⟨a, b⟩ := th_series (x := th (1 / 2) t) q0 (by linarith) (f := fun n => 2 * exp (-(π * t) * (n + 1 / 2) ^ 2))
    (((Equiv.addRight (1 : ℤ)).hasSum_iff.2 (th_sum (1 / 2) t0).hasSum).nat_add_neg_add_one.congr_fun fun n => by
      --> n : ℕ
      --> ⊢ 2 * rexp (-(π * t) * (↑n + 1 / 2) ^ 2) = ((fun n => rexp (-(π * t) * (↑n - 1 / 2) ^ 2)) ∘ ⇑(Equiv.addRight 1)) ↑n + ((fun n => rexp (-(π * t) * (↑n - 1 / 2) ^ 2)) ∘ ⇑(Equiv.addRight 1)) (-(↑n + 1))
      simp only [Function.comp, Equiv.coe_addRight]; push_cast; ring_nf) (fun n => by positivity) (fun n => by
      --> n : ℕ
      --> ⊢ 2 * rexp (-(π * t) * (↑n + 1 / 2) ^ 2) ≤ 2 * rexp (-(π * t) * (↑0 + 1 / 2) ^ 2) * rexp (-(π * t)) ^ n
      rw [mul_assoc, ← exp_nat_mul, ← exp_add]; gcongr _ * exp ?_; push_cast; /-> ⊢ -(π * t) * (↑n + 1 / 2) ^ 2 ≤ -(π * t) * (0 + 1 / 2) ^ 2 + ↑n * -(π * t) -/ nlinarith [sq_nonneg (n : ℝ)])
  --> a : 2 * rexp (-(π * t) * (↑0 + 1 / 2) ^ 2) ≤ th (1 / 2) t
  --> b : th (1 / 2) t ≤ 2 * rexp (-(π * t) * (↑0 + 1 / 2) ^ 2) * (1 - rexp (-(π * t)))⁻¹
  have e : 4 * exp (-(π * t) / 2) = (2 * exp (-(π * t) * ((0 : ℕ) + 1 / 2) ^ 2)) ^ 2 := by
    rw [mul_pow, ← exp_nat_mul]; push_cast; /-> ⊢ 4 * rexp (-(π * t) / 2) = 2 ^ 2 * rexp (2 * (-(π * t) * (0 + 1 / 2) ^ 2)) -/ ring_nf
  rw [e, cc]; refine ⟨by gcongr, (pow_le_pow_left₀ (th_pos _ t0).le b 2).trans ?_⟩
  --> ⊢ (2 * rexp (-(π * t) * (↑0 + 1 / 2) ^ 2) * (1 - rexp (-(π * t)))⁻¹) ^ 2 ≤ (2 * rexp (-(π * t) * (↑0 + 1 / 2) ^ 2)) ^ 2 * (1 + 9 * rexp (-(π * t)))
  rw [mul_pow _ (_⁻¹)]; gcongr
  --> ⊢ (1 - rexp (-(π * t)))⁻¹ ^ 2 ≤ 1 + 9 * rexp (-(π * t))
  rw [inv_pow, inv_le_iff_one_le_mul₀ (by nlinarith)]; /-> ⊢ 1 ≤ (1 + 9 * rexp (-(π * t))) * (1 - rexp (-(π * t))) ^ 2 -/ nlinarith [pow_pos q0 3]

def thc (t : ℂ) : ℂ := jacobiTheta (Complex.I * t)
lemma thc_eq (t : ℂ) : thc t = ∑' n : ℤ, Complex.exp (-π * t * n ^ 2) := by
  unfold thc jacobiTheta; congr 1; ext n; congr 1; /-> n : ℤ  ⊢ ↑π * Complex.I * ↑n ^ 2 * (Complex.I * t) = -↑π * t * ↑n ^ 2 -/ linear_combination π * t * n ^ 2 * Complex.I_sq
lemma thc_real (t : ℝ) : thc t = th 0 t := by rw [thc_eq, th]; push_cast; /-> ⊢ ∑' (n : ℤ), Complex.exp (-↑π * ↑t * ↑n ^ 2) = ∑' (a : ℤ), Complex.exp (-(↑π * ↑t) * (↑a - 0) ^ 2) -/ simp
lemma thc_inv {t : ℂ} (ht : 0 < t.re) : thc t⁻¹ ^ 2 = t * thc t ^ 2 := by
  have t0 : t ≠ 0 := fun h => by simp [h] at ht
  rw [thc_eq t, Complex.tsum_exp_neg_mul_int_sq ht, thc_eq, mul_pow, div_pow, one_div, Complex.cpow_ofNat_inv_pow]
  --> ⊢ (∑' (n : ℤ), Complex.exp (-↑π * t⁻¹ * ↑n ^ 2)) ^ 2 = t * (1 ^ 2 / t * (∑' (n : ℤ), Complex.exp (-↑π / t * ↑n ^ 2)) ^ 2)
  simp only [div_eq_mul_inv]; generalize tsum (α := ℂ) _ = x; /-> x : ℂ  ⊢ x ^ 2 = t * (1 ^ 2 * t⁻¹ * x ^ 2) -/ field_simp
lemma thc_le {t : ℂ} (ht : 0 < t.re) : ‖thc t - 1‖ ≤ 2 / (1 - exp (-(π * t.re))) * exp (-(π * t.re)) := by
  simpa [thc] using norm_jacobiTheta_sub_one_le (τ := Complex.I * t) (by simpa)
lemma aa_inv {t : ℝ} (ht : 0 < t) : aa t⁻¹ = t * aa t := by
  have := thc_inv (t := t) ht
  --> this : thc (↑t)⁻¹ ^ 2 = ↑t * thc ↑t ^ 2
  rw [← Complex.ofReal_inv, thc_real, thc_real] at this; /-> this : ↑(th 0 t⁻¹) ^ 2 = ↑t * ↑(th 0 t) ^ 2 -/ exact_mod_cast this
lemma aa_ge {t : ℝ} (ht : 0 < t) : 1 ≤ aa t :=
  one_le_pow₀ (le_trans (by simp) ((th_sum 0 ht).le_tsum 0 fun _ _ => (exp_pos _).le))
lemma aa_le {t : ℝ} (ht : 1 ≤ t) : aa t ≤ 1 + 9 * exp (-(π * t)) := by
  have t0 : 0 < t := by linarith
  have q := q_small ht
  --> q : rexp (-(π * t)) ≤ 1 / 4
  have q0 := exp_pos (-(π * t))
  --> q0 : 0 < rexp (-(π * t))
  have h := (Complex.re_le_norm _).trans (thc_le (t := t) t0)
  --> h : (thc ↑t - 1).re ≤ 2 / (1 - rexp (-(π * (↑t).re))) * rexp (-(π * (↑t).re))
  simp only [thc_real, Complex.sub_re, Complex.ofReal_re, Complex.one_re] at h
  --> h : th 0 t - 1 ≤ 2 / (1 - rexp (-(π * t))) * rexp (-(π * t))
  have : 2 / (1 - exp (-(π * t))) ≤ 3 := by rw [div_le_iff₀] <;> linarith
  have : th 0 t ≤ 1 + 3 * exp (-(π * t)) := by nlinarith
  exact (pow_le_pow_left₀ (th_pos _ t0).le this 2).trans (by nlinarith)
lemma cc_inv {t : ℝ} (ht : 0 < t) : cc t⁻¹ = t * (2 * aa (2 * t) - aa t) := by
  have := aa_double (t := (2 * t)⁻¹) (by positivity)
  --> this : aa (2 * t)⁻¹ = aa (2 * (2 * t)⁻¹) + cc (2 * (2 * t)⁻¹)
  rw [show 2 * (2 * t)⁻¹ = t⁻¹ by field_simp, aa_inv ht, aa_inv (by positivity)] at this; /-> this : 2 * t * aa (2 * t) = t * aa t + cc t⁻¹ -/ linarith

def yy (t : ℝ) : ℝ := exp (-(π * separation ^ 2 * t))
def ff (t : ℝ) : ℝ := aa t - 1 - t⁻¹ + yy t * (cc t - t⁻¹)
def Fu (u : ℝ) : ℝ := exp (u / 2) * ff (exp u)
def Gc (u : ℂ) : ℂ := Complex.exp (u / 2) * (thc (Complex.exp u) ^ 2 - 1 - Complex.exp (-u))
def Fc (u : ℂ) : ℂ := Gc u + Complex.exp (-((π * separation ^ 2 : ℝ) * Complex.exp u)) * (exp (log 2 / 2) * Gc (u - log 2) - Gc u)

lemma Fc_real (u : ℝ) : Fc u = Fu u := by
  have g : ∀ u : ℝ, Gc u = (exp (u / 2) * (aa (exp u) - 1 - (exp u)⁻¹) : ℝ) := fun u => by
    --> ⊢ Gc ↑u = ↑(rexp (u / 2) * (aa (rexp u) - 1 - (rexp u)⁻¹))
    rw [Gc, Complex.exp_neg, ← Complex.ofReal_exp, thc_real, aa]; push_cast; /-> ⊢ Complex.exp (↑u / 2) * (↑(th 0 (rexp u)) ^ 2 - 1 - (Complex.exp ↑u)⁻¹) = Complex.exp (↑u / 2) * (↑(th 0 (rexp u)) ^ 2 - 1 - (Complex.exp ↑u)⁻¹) -/ rfl
  rw [Fc, ← Complex.ofReal_sub, g, g]; norm_cast
  --> ⊢ rexp (u / 2) * (aa (rexp u) - 1 - (rexp u)⁻¹) + rexp (-(π * separation ^ 2 * rexp u)) * (rexp (log 2 / 2) * (rexp ((u - log 2) / 2) * (aa (rexp (u - log 2)) - 1 - (rexp (u - log 2))⁻¹)) - rexp (u / 2) * (aa (rexp u) - 1 - (rexp u)⁻¹)) = Fu u
  have := aa_double (t := exp u / 2) (by positivity)
  --> this : aa (rexp u / 2) = aa (2 * (rexp u / 2)) + cc (2 * (rexp u / 2))
  rw [mul_div_cancel₀ _ two_ne_zero] at this
  --> this : aa (rexp u / 2) = aa (rexp u) + cc (rexp u)
  rw [sub_div, exp_sub, exp_sub, exp_log two_pos, this, Fu, ff, yy]; field_simp; /-> ⊢ (aa (rexp u) - 1) * rexp u - 1 + rexp (-(rexp u * π * separation ^ 2)) * (rexp u * (aa (rexp u) + cc (rexp u) - 1) - 2 - ((aa (rexp u) - 1) * rexp u - 1)) = (aa (rexp u) - 1) * rexp u - 1 + rexp (-(rexp u * π * separation ^ 2)) * (rexp u * cc (rexp u) - 1) -/ ring

lemma strip_re {v : ℝ} (hv : v < π / 2) {u : ℂ} (hu : |u.im| ≤ v) : 0 < cos v ∧ exp u.re * cos v ≤ (Complex.exp u).re := by
  refine ⟨cos_pos_of_mem_Ioo ⟨by linarith [abs_nonneg u.im], hv⟩, ?_⟩
  --> ⊢ rexp u.re * cos v ≤ (Complex.exp u).re
  rw [Complex.exp_re, ← cos_abs u.im]
  --> ⊢ rexp u.re * cos v ≤ rexp u.re * cos |u.im|
  exact mul_le_mul_of_nonneg_left (cos_le_cos_of_nonneg_of_le_pi (abs_nonneg _) (by linarith [pi_pos]) hu) (exp_pos _).le
lemma strip_pos {v : ℝ} (hv : v < π / 2) {u : ℂ} (hu : |u.im| ≤ v) : 0 < (Complex.exp u).re :=
  (mul_pos (exp_pos _) (strip_re hv hu).1).trans_le (strip_re hv hu).2

lemma Gc_le {v : ℝ} (hv : v < π / 2) {u : ℂ} (hu : |u.im| ≤ v) : ‖Gc u‖ ≤ 4 / cos v ^ 2 * exp (-|u.re| / 2) := by
  wlog h : 0 ≤ u.re generalizing u
  --> this : ∀ {u : ℂ}, |u.im| ≤ v → 0 ≤ u.re → ‖Gc u‖ ≤ 4 / cos v ^ 2 * rexp (-|u.re| / 2);  h : ¬0 ≤ u.re
  · have e : Gc (-u) = Gc u := by
      rw [Gc, Gc, neg_neg, Complex.exp_neg, thc_inv (strip_pos hv hu), show -u / 2 = u / 2 - u by ring, Complex.exp_sub]
      --> ⊢ Complex.exp (u / 2) / Complex.exp u * (Complex.exp u * thc (Complex.exp u) ^ 2 - 1 - Complex.exp u) = Complex.exp (u / 2) * (thc (Complex.exp u) ^ 2 - 1 - (Complex.exp u)⁻¹)
      field_simp; /-> ⊢ … - Complex.exp u = Complex.exp u * (thc (Complex.exp u) ^ 2 - 1) - 1 -/ ring
    simpa [e] using this (u := -u) (by simpa) (by simp; /-> ⊢ u.re ≤ 0 -/ linarith)
  --> h : 0 ≤ u.re
  obtain ⟨c0, c1⟩ := strip_re hv hu
  --> c0 : 0 < cos v;  c1 : rexp u.re * cos v ≤ (Complex.exp u).re
  have r := strip_pos hv hu
  --> r : 0 < (Complex.exp u).re
  have a : ‖thc (Complex.exp u) - 1‖ ≤ 1 / (exp u.re * cos v) := by
    refine (thc_le r).trans (le_trans ?_ (one_div_le_one_div_of_le (by positivity) c1))
    --> ⊢ 2 / (1 - rexp (-(π * (Complex.exp u).re))) * rexp (-(π * (Complex.exp u).re)) ≤ 1 / (Complex.exp u).re
    have := add_one_le_exp (π * (Complex.exp u).re)
    --> this : π * (Complex.exp u).re + 1 ≤ rexp (π * (Complex.exp u).re)
    have p : 2 * (Complex.exp u).re ≤ exp (π * (Complex.exp u).re) - 1 := by nlinarith [two_le_pi]
    calc _ = 2 / (exp (π * (Complex.exp u).re) - 1) := by rw [exp_neg]; /-> ⊢ 2 / (1 - (rexp (π * (Complex.exp u).re))⁻¹) * (rexp (π * (Complex.exp u).re))⁻¹ = … -/ field_simp
      _ ≤ _ := by rw [div_le_div_iff₀] <;> linarith
  have b : ‖thc (Complex.exp u) - 1 + 2‖ ≤ 1 / cos v + 2 := norm_add_le_of_le
    (a.trans (one_div_le_one_div_of_le c0 (le_mul_of_one_le_left c0.le (one_le_exp h)))) (by simp)
  rw [Gc, show thc (Complex.exp u) ^ 2 - 1 = (thc (Complex.exp u) - 1) * (thc (Complex.exp u) - 1 + 2) by ring]
  --> ⊢ ‖Complex.exp (u / 2) * ((thc (Complex.exp u) - 1) * (thc (Complex.exp u) - 1 + 2) - Complex.exp (-u))‖ ≤ 4 / cos v ^ 2 * rexp (-|u.re| / 2)
  refine (norm_mul_le_of_le le_rfl (norm_sub_le_of_le (norm_mul_le_of_le a b) le_rfl)).trans ?_
  --> ⊢ ‖Complex.exp (u / 2)‖ * (1 / (rexp u.re * cos v) * (1 / cos v + 2) + ‖Complex.exp (-u)‖) ≤ 4 / cos v ^ 2 * rexp (-|u.re| / 2)
  rw [abs_of_nonneg h, show -u.re / 2 = u.re / 2 - u.re by ring, exp_sub, Complex.norm_exp, Complex.norm_exp, Complex.neg_re, exp_neg,
    Complex.div_ofNat_re]
  --> ⊢ rexp (u.re / 2) * (… + (rexp u.re)⁻¹) ≤ 4 / cos v ^ 2 * (rexp (u.re / 2) / rexp u.re)
  field_simp; /-> ⊢ 1 + 2 * cos v + cos v ^ 2 ≤ 4 -/ nlinarith [cos_le_one v]

lemma Fc_le {v : ℝ} (hv : v < π / 2) (u : ℂ) (hu : |u.im| ≤ v) : ‖Fc u‖ ≤ 16 / cos v ^ 2 * exp (-|u.re| / 2) := by
  have a := Gc_le hv hu
  --> a : ‖Gc u‖ ≤ 4 / cos v ^ 2 * rexp (-|u.re| / 2)
  have b := Gc_le hv (u := u - log 2) (by rwa [Complex.sub_im, Complex.ofReal_im, sub_zero])
  --> b : ‖Gc (u - ↑(log 2))‖ ≤ 4 / cos v ^ 2 * rexp (-|(u - ↑(log 2)).re| / 2)
  have c : ‖Complex.exp (-((π * separation ^ 2 : ℝ) * Complex.exp u))‖ ≤ 1 := by
    have := strip_pos hv hu
    --> this : 0 < (Complex.exp u).re
    rw [Complex.norm_exp, Complex.neg_re, Complex.re_ofReal_mul, exp_le_one_iff, neg_nonpos]; /-> ⊢ 0 ≤ π * separation ^ 2 * (Complex.exp u).re -/ positivity
  refine (norm_add_le_of_le a (norm_mul_le_of_le c (norm_sub_le_of_le (norm_mul_le_of_le le_rfl b) a))).trans ?_
  --> ⊢ 4 / cos v ^ 2 * rexp (-|u.re| / 2) + 1 * (‖↑(rexp (log 2 / 2))‖ * (4 / cos v ^ 2 * rexp (-|(u - ↑(log 2)).re| / 2)) + 4 / cos v ^ 2 * rexp (-|u.re| / 2)) ≤ 16 / cos v ^ 2 * rexp (-|u.re| / 2)
  rw [Complex.norm_of_nonneg (exp_pos _).le, Complex.sub_re, Complex.ofReal_re]
  --> ⊢ 4 / cos v ^ 2 * rexp (-|u.re| / 2) + 1 * (rexp (log 2 / 2) * (4 / cos v ^ 2 * rexp (-|u.re - log 2| / 2)) + 4 / cos v ^ 2 * rexp (-|u.re| / 2)) ≤ 16 / cos v ^ 2 * rexp (-|u.re| / 2)
  have : exp (log 2 / 2) * exp (-|u.re - log 2| / 2) ≤ exp (log 2) * exp (-|u.re| / 2) := by
    rw [← exp_add, ← exp_add, exp_le_exp]; /-> ⊢ log 2 / 2 + -|u.re - log 2| / 2 ≤ log 2 + -|u.re| / 2 -/ linarith [abs_sub_abs_le_abs_sub u.re (log 2), abs_of_pos (log_pos one_lt_two)]
  rw [exp_log two_pos] at this
  --> this : rexp (log 2 / 2) * rexp (-|u.re - log 2| / 2) ≤ 2 * rexp (-|u.re| / 2)
  linear_combination mul_le_mul_of_nonneg_left this (show 0 ≤ 4 / cos v ^ 2 by positivity)

lemma Fc_diff {v : ℝ} (hv : v < π / 2) (u : ℂ) (hu : |u.im| ≤ v) : DifferentiableAt ℂ Fc u := by
  have g : ∀ u : ℂ, |u.im| ≤ v → DifferentiableAt ℂ Gc u := fun u hu => by
    --> hu✝ : |u✝.im| ≤ v  ⊢ DifferentiableAt ℂ Gc u
    have : DifferentiableAt ℂ (fun u => thc (Complex.exp u)) u :=
      (differentiableAt_jacobiTheta (by simpa using strip_pos hv hu)).comp u (f := fun u => Complex.I * Complex.exp u) (by fun_prop)
    exact DifferentiableAt.mul (by fun_prop) (((this.pow 2).sub_const 1).sub (by fun_prop))
  have b := (g (u - log 2) (by rwa [Complex.sub_im, Complex.ofReal_im, sub_zero])).comp u (f := fun u : ℂ => u - log 2) (by fun_prop)
  --> b : DifferentiableAt ℂ (Gc ∘ fun u => u - ↑(log 2)) u
  exact (g u hu).add (DifferentiableAt.mul (by fun_prop) ((b.const_mul _).sub (g u hu)))

lemma trapezoid {F : ℂ → ℂ} {v B : ℝ} (v0 : 0 ≤ v) (hd : ∀ u : ℂ, |u.im| ≤ v → DifferentiableAt ℂ F u)
    (hB : ∀ u : ℂ, |u.im| ≤ v → ‖F u‖ ≤ B * exp (-|u.re| / 2)) {h : ℝ} (h0 : 0 < h) (hq : exp (-(2 * π * v / h)) ≤ 1 / 2) (x : ℝ) :
    (Summable fun n : ℤ => F (h * (x + n) : ℝ)) ∧
    ‖h * ∑' n : ℤ, F (h * (x + n) : ℝ) - ∫ u : ℝ, F u‖ ≤ 16 * B * exp (-(2 * π * v / h)) := by
  have B0 : 0 ≤ B := by simpa using (norm_nonneg _).trans (hB 0 (by simpa))
  have I0 : ∫ x : ℝ, exp (-|x| / 2) = 4 := by
    rw [integral_comp_abs (f := fun x => exp (-x / 2))]
    --> ⊢ 2 * ∫ (x : ℝ) in Ioi 0, rexp (-x / 2) = 4
    rw [show (fun x : ℝ => exp (-x / 2)) = fun x => exp (-1 / 2 * x) by ext x; congr 1; /-> ⊢ -x / 2 = -1 / 2 * x -/ ring]
    --> ⊢ 2 * ∫ (x : ℝ) in Ioi 0, rexp (-1 / 2 * x) = 4
    rw [integral_exp_mul_Ioi (by norm_num)]; /-> ⊢ 2 * (-rexp (-1 / 2 * 0) / (-1 / 2)) = 4 -/ norm_num
  have I1 : Integrable fun x : ℝ => exp (-|x| / 2) := .of_integral_ne_zero (by simp [I0])
  have shift : ∀ w y : ℝ, |y| ≤ v → ‖∫ u : ℝ, Complex.exp (w * Complex.I * u) * F u‖ ≤ exp (-(w * y)) * (B * 4) := by
    intro w y hy
    --> w y : ℝ;  hy : |y| ≤ v
    let g := fun u : ℂ => Complex.exp (w * Complex.I * u) * F u
    have gd : ∀ u : ℂ, |u.im| ≤ v → DifferentiableAt ℂ g u := fun u hu => DifferentiableAt.mul (by fun_prop) (hd u hu)
    have gb : ∀ x y : ℝ, |y| ≤ v → ‖g (x + y * Complex.I)‖ ≤ exp (-(w * y)) * (B * exp (-|x| / 2)) := fun x y hy =>
      norm_mul_le_of_le (by simp [Complex.norm_exp]) (by simpa using hB (x + y * Complex.I) (by simpa))
    have gi : ∀ y : ℝ, |y| ≤ v → Tendsto (fun T : ℝ => ∫ x in -T..T, g (x + y * Complex.I)) atTop (𝓝 (∫ x : ℝ, g (x + y * Complex.I))) :=
      fun y hy => intervalIntegral_tendsto_integral (((I1.const_mul B).const_mul _).mono' (Continuous.aestronglyMeasurable
        (continuous_iff_continuousAt.2 fun x => (gd _ (by simpa)).continuousAt.comp (f := fun x : ℝ => (x : ℂ) + y * Complex.I) (by fun_prop)))
        (.of_forall fun x => gb x y hy)) tendsto_neg_atTop_atBot tendsto_id
    have mem : ∀ t ∈ uIcc 0 y, |t| ≤ v := fun t ht => le_trans (by simpa using abs_sub_left_of_mem_uIcc ht) hy
    have gv : ∀ e : ℝ → ℝ, (∀ T, |e T| = |T|) → Tendsto (fun T : ℝ => ∫ t in (0 : ℝ)..y, g (e T + t * Complex.I)) atTop (𝓝 0) := by
      intro e he
      --> e : ℝ → ℝ;  he : ∀ (T : ℝ), |e T| = |T|
      refine squeeze_zero_norm (fun T => intervalIntegral.norm_integral_le_of_norm_le_const (C := exp (|w| * v) * (B * exp (-|T| / 2)))
        fun t ht => ?_) ?_
      --> T t : ℝ;  ht : t ∈ uIoc 0 y  ⊢ ‖g (↑(e T) + ↑t * Complex.I)‖ ≤ rexp (|w| * v) * (B * rexp (-|T| / 2))
      · have m := mem t (uIoc_subset_uIcc ht)
        --> m : |t| ≤ v
        refine (gb _ t m).trans ?_
        --> ⊢ rexp (-(w * t)) * (B * rexp (-|e T| / 2)) ≤ rexp (|w| * v) * (B * rexp (-|T| / 2))
        rw [he]; gcongr; refine (neg_le_abs _).trans ?_; rw [abs_mul]; /-> ⊢ |w| * |t| ≤ |w| * v -/ gcongr
      --> ⊢ Tendsto (fun T => rexp (|w| * v) * (B * rexp (-|T| / 2)) * |y - 0|) atTop (𝓝 0)
      · simpa using (((tendsto_exp_atBot.comp ((tendsto_neg_atTop_atBot.comp tendsto_abs_atTop_atTop).atBot_div_const two_pos)).const_mul B).const_mul
          (exp (|w| * v))).mul_const |y|
    have T := (((gi 0 (by simpa)).sub (gi y hy)).add ((gv id (by simp)).const_smul Complex.I)).sub ((gv Neg.neg abs_neg).const_smul Complex.I)
    --> T : Tendsto (fun x => (((∫ (x : ℝ) in -x..x, g (↑x + ↑0 * Complex.I)) - ∫ (x : ℝ) in -x..x, g (↑x + ↑y * Complex.I)) + Complex.I • ∫ (t : ℝ) in 0..y, g (↑(id x) + ↑t * Complex.I)) - Complex.I • ∫ (t : ℝ) in 0..y, g (↑(-x) + ↑t * Complex.I)) atTop (𝓝 (((∫ (x : ℝ), g (↑x + ↑0 * Complex.I)) - ∫ (x : ℝ), g (↑x + ↑y * Complex.I)) + Complex.I • 0 - Complex.I • 0))
    have := tendsto_nhds_unique T (tendsto_const_nhds.congr fun T =>
      (Complex.integral_boundary_rect_eq_zero_of_differentiableOn g ⟨-T, 0⟩ ⟨T, y⟩ fun u hu => (gd u (mem _ hu.2)).differentiableWithinAt).symm)
    --> this : ((∫ (x : ℝ), g (↑x + ↑0 * Complex.I)) - ∫ (x : ℝ), g (↑x + ↑y * Complex.I)) + Complex.I • 0 - Complex.I • 0 = 0
    simp only [smul_zero, add_zero, sub_zero, Complex.ofReal_zero, zero_mul, sub_eq_zero] at this
    --> this : ∫ (x : ℝ), g ↑x = ∫ (x : ℝ), g (↑x + ↑y * Complex.I)
    rw [show ∫ u : ℝ, Complex.exp (w * Complex.I * u) * F u = _ from this, ← I0, ← integral_const_mul, ← integral_const_mul]
    --> ⊢ ‖∫ (x : ℝ), g (↑x + ↑y * Complex.I)‖ ≤ ∫ (a : ℝ), rexp (-(w * y)) * (B * rexp (-|a| / 2))
    exact norm_integral_le_of_norm_le ((I1.const_mul B).const_mul _) (.of_forall fun x => gb x y hy)
  let f := fun t : ℝ => F (h * t : ℝ)
  let c := fun n : ℤ => ∫ u : ℝ, Complex.exp ((-2 * π * n / h : ℝ) * Complex.I * u) * F u
  have h1 : (h : ℂ) ≠ 0 := by simp [h0.ne']
  have fc : ∀ n : ℤ, FourierTransform.fourier f (n : ℝ) = (h : ℂ)⁻¹ * c n := by
    intro n
    --> n : ℤ
    have := Measure.integral_comp_mul_left (fun u : ℝ => Complex.exp ((-2 * π * n / h : ℝ) * Complex.I * u) * F u) h
    --> this : ∫ (x : ℝ), Complex.exp (↑(-2 * π * ↑n / h) * Complex.I * ↑(h * x)) * F ↑(h * x) = |h⁻¹| • ∫ (y : ℝ), Complex.exp (↑(-2 * π * ↑n / h) * Complex.I * ↑y) * F ↑y
    rw [abs_of_pos (by positivity), Complex.real_smul, Complex.ofReal_inv] at this
    --> this : … = (↑h)⁻¹ * …
    rw [← this, Real.fourier_real_eq_integral_exp_smul]; congr 1; ext t; rw [smul_eq_mul]; congr 2; push_cast; /-> t : ℝ  ⊢ -2 * ↑π * ↑t * ↑n * Complex.I = -2 * ↑π * ↑n / ↑h * Complex.I * (↑h * ↑t) -/ field_simp
  set q := exp (-(2 * π * v / h)) with hq'
  --> ⊢ (Summable fun n => F ↑(h * (x + ↑n))) ∧ ‖↑h * ∑' (n : ℤ), F ↑(h * (x + ↑n)) - ∫ (u : ℝ), F ↑u‖ ≤ 16 * B * q
  have q0 : 0 < q := exp_pos _
  have cb : ∀ n : ℤ, ‖c n‖ ≤ q ^ n.natAbs * (B * 4) := by
    intro n
    --> n : ℤ
    obtain ⟨m, rfl | rfl⟩ := n.eq_nat_or_neg
    --> m : ℕ  ⊢ ‖c ↑m‖ ≤ q ^ (↑m).natAbs * (B * 4)
    · refine (shift _ (-v) (by simp [abs_of_nonneg v0])).trans (le_of_eq ?_)
      --> ⊢ rexp (-(-2 * π * ↑↑m / h * -v)) * (B * 4) = q ^ (↑m).natAbs * (B * 4)
      rw [hq', ← exp_nat_mul]; congr 2; simp; /-> ⊢ -(2 * π * ↑m) / h * v = -(↑m * (2 * π * v / h)) -/ ring
    --> m : ℕ  ⊢ ‖c (-↑m)‖ ≤ q ^ (-↑m).natAbs * (B * 4)
    · refine (shift _ v (by simp [abs_of_nonneg v0])).trans (le_of_eq ?_)
      --> ⊢ rexp (-(-2 * π * ↑(-↑m) / h * v)) * (B * 4) = q ^ (-↑m).natAbs * (B * 4)
      rw [hq', ← exp_nat_mul]; congr 2; simp; /-> ⊢ 2 * π * ↑m / h * v = ↑m * (2 * π * v / h) -/ ring
  have G := (hasSum_geometric_of_lt_one q0.le (by linarith)).mul_right (q * (B * 4))
  --> G : HasSum (fun i => q ^ i * (q * (B * 4))) ((1 - q)⁻¹ * (q * (B * 4)))
  have S : HasSum (fun n : ℤ => if n = 0 then 0 else q ^ n.natAbs * (B * 4)) _ := HasSum.of_add_one_of_neg_add_one
    (G.congr_fun fun n => by rw [if_neg (by omega), show ((n : ℤ) + 1).natAbs = n + 1 by omega]; /-> n : ℕ  ⊢ q ^ (n + 1) * (B * 4) = q ^ n * (q * (B * 4)) -/ ring)
    (G.congr_fun fun n => by rw [if_neg (by omega), show (-((n : ℤ) + 1)).natAbs = n + 1 by omega]; ring)
  --> S : HasSum (fun n => if n = 0 then 0 else q ^ n.natAbs * (B * 4)) (((1 - q)⁻¹ * (q * (B * 4)) + if 0 = 0 then 0 else q ^ Int.natAbs 0 * (B * 4)) + (1 - q)⁻¹ * (q * (B * 4)))
  have cs : Summable c := S.summable.of_norm_bounded_eventually ((eventually_cofinite_ne 0).mono fun n hn => by
    --> n : ℤ;  hn : n ≠ 0  ⊢ ‖c n‖ ≤ if n = 0 then 0 else q ^ n.natAbs * (B * 4)
    rw [if_neg hn]; /-> ⊢ ‖c n‖ ≤ q ^ n.natAbs * (B * 4) -/ exact cb n)
  have O : f =O[cocompact ℝ] fun x : ℝ => |x| ^ (-2 : ℝ) := by
    refine Asymptotics.IsBigO.trans (.of_bound B (.of_forall fun t => ?_))
      ((isLittleO_exp_neg_mul_rpow_atTop (half_pos h0) (-2)).isBigO.comp_tendsto (tendsto_norm_cocompact_atTop (E := ℝ)))
    --> t : ℝ  ⊢ ‖f t‖ ≤ B * ‖((fun x => rexp (-(h / 2) * x)) ∘ abs) t‖
    refine (hB _ (by simpa)).trans (le_of_eq ?_)
    --> ⊢ B * rexp (-|(↑(h * t)).re| / 2) = B * ‖((fun x => rexp (-(h / 2) * x)) ∘ abs) t‖
    simp [abs_mul, abs_of_pos h0]; left; /-> ⊢ -(h * |t|) / 2 = -(h / 2 * |t|) -/ ring
  constructor
  --> ⊢ Summable fun n => F ↑(h * (x + ↑n))
  · have T : Tendsto (fun n : ℤ => x + n) cofinite (cocompact ℝ) :=
      (Homeomorph.addLeft x).isClosedEmbedding.tendsto_cocompact.comp Int.tendsto_coe_cofinite
    refine summable_of_isBigO (((summable_one_div_int_add_rpow x 2).2 one_lt_two).congr fun n => ?_) (O.comp_tendsto T)
    --> n : ℤ  ⊢ 1 / |↑n + x| ^ 2 = ((fun x => |x| ^ (-2)) ∘ fun n => x + ↑n) n
    simp [add_comm]
  --> ⊢ ‖↑h * ∑' (n : ℤ), F ↑(h * (x + ↑n)) - ∫ (u : ℝ), F ↑u‖ ≤ 16 * B * q
  have P := Real.tsum_eq_tsum_fourier_of_rpow_decay_of_summable (f := f) (continuous_iff_continuousAt.2 fun t =>
    (hd _ (by simpa)).continuousAt.comp (f := fun t : ℝ => ((h * t : ℝ) : ℂ)) (by fun_prop)) one_lt_two O
    (by simpa only [fc] using cs.mul_left _) x
  --> P : ∑' (n : ℤ), f (x + ↑n) = ∑' (n : ℤ), FourierTransform.fourier f ↑n * (fourier n) ↑x
  simp only [fc, mul_assoc, tsum_mul_left, f] at P
  --> P : ∑' (n : ℤ), F ↑(h * (x + ↑n)) = (↑h)⁻¹ * ∑' (x_1 : ℤ), c x_1 * (fourier x_1) ↑x
  have n1 : ∀ n : ℤ, ‖c n * fourier n (x : UnitAddCircle)‖ = ‖c n‖ := fun n => by rw [norm_mul, fourier_apply, Circle.norm_coe, mul_one]
  rw [P, mul_inv_cancel_left₀ h1, (cs.norm.of_norm_bounded fun n => (n1 n).le).tsum_eq_add_tsum_ite 0,
    show c 0 * fourier 0 (x : UnitAddCircle) = ∫ u : ℝ, F u by simp [c], add_sub_cancel_left]
  --> ⊢ ‖∑' (n : ℤ), if n = 0 then 0 else c n * (fourier n) ↑x‖ ≤ 16 * B * q
  refine (tsum_of_norm_bounded S fun n => by split_ifs; simp; exact (n1 n).trans_le (cb n)).trans ?_
  --> ⊢ ((1 - q)⁻¹ * (q * (B * 4)) + if 0 = 0 then 0 else q ^ Int.natAbs 0 * (B * 4)) + (1 - q)⁻¹ * (q * (B * 4)) ≤ 16 * B * q
  have : (1 - q)⁻¹ ≤ 2 := by rw [inv_le_comm₀] <;> linarith
  rw [if_pos rfl]; /-> ⊢ (1 - q)⁻¹ * (q * (B * 4)) + 0 + (1 - q)⁻¹ * (q * (B * 4)) ≤ 16 * B * q -/ nlinarith [mul_nonneg q0.le B0]

/-- The integrand at `t` and `1 / t` together, without its slowly decaying part. -/
def KK (t : ℝ) : ℝ := √t * (2 * (aa t - 1) + yy t * (cc t - t⁻¹) + yy t⁻¹ * (2 * aa (2 * t) - aa t - 1))
lemma Fu_fold (u : ℝ) : Fu u + Fu (-u) = KK (exp u) - 2 * exp (-u / 2) := by
  rw [Fu, Fu, KK, ← exp_half, show -u / 2 = u / 2 - u by ring, exp_sub, exp_neg, ff, ff, aa_inv (exp_pos u), cc_inv (exp_pos u), inv_inv]
  --> ⊢ rexp (u / 2) * (aa (rexp u) - 1 - (rexp u)⁻¹ + yy (rexp u) * (cc (rexp u) - (rexp u)⁻¹)) + rexp (u / 2) / rexp u * (rexp u * aa (rexp u) - 1 - rexp u + yy (rexp u)⁻¹ * (rexp u * (2 * aa (2 * rexp u) - aa (rexp u)) - rexp u)) = rexp (u / 2) * (2 * (aa (rexp u) - 1) + yy (rexp u) * (cc (rexp u) - (rexp u)⁻¹) + yy (rexp u)⁻¹ * (2 * aa (2 * rexp u) - aa (rexp u) - 1)) - 2 * (rexp (u / 2) / rexp u)
  generalize yy (exp u)⁻¹ = y; field_simp; /-> y : ℝ  ⊢ (aa (rexp u) - 1) * rexp u - 1 + yy (rexp u) * (rexp u * cc (rexp u) - 1) + (aa (rexp u) * rexp u - 1 - rexp u + rexp u * y * …) = 2 * (aa (rexp u) - 1) * rexp u + yy (rexp u) * (rexp u * cc (rexp u) - 1) + rexp u * y * (2 * aa (2 * rexp u) - aa (rexp u) - 1) - 2 -/ ring

def knot (J i : ℕ) : ℝ := exp (log 2 / J * (1 / 2 + i))

lemma Lat_Ew (c : ℕ) : IntegrableOn (fun v => wc c v * (if c % 2 = 0 then aa (√2 * v ^ 2) - 1 else cc (√2 * v ^ 2))) (Ioi 1) ∧
    Lat c (Ew c 0) = ∫ v in Ioi 1, wc c v * (if c % 2 = 0 then aa (√2 * v ^ 2) - 1 else cc (√2 * v ^ 2)) := by
  let f := fun (g : ℤ × ℤ) (v : ℝ) => wc c v * if c % 2 = 0 then (if g = 0 then 0 else exp (-(kap * ‖pt (zp g)‖ ^ 2) * v ^ 2))
    else exp (-(kap * ‖pt (zp g - half)‖ ^ 2) * v ^ 2)
  have f0 : ∀ g v, 0 ≤ f g v := fun g v => mul_nonneg (wc_bd c v).1 (by positivity)
  have fi : ∀ g, IntegrableOn (f g) (Ioi 1) := fun g => by
    --> g : ℤ × ℤ  ⊢ IntegrableOn (f g) (Ioi 1) volume
    simp only [f]; split_ifs with a b
    --> a : c % 2 = 0;  b : g = 0  ⊢ IntegrableOn (fun v => wc c v * 0) (Ioi 1) volume
    · simp
    --> a : c % 2 = 0;  b : ¬g = 0
    --> ⊢ IntegrableOn (fun v => wc c v * rexp (-(kap * ‖pt (zp g)‖ ^ 2) * v ^ 2)) (Ioi 1) volume
    · simpa using (Em_int c 0 (one_pos.trans_le (zp_sq b))).integrableOn
    --> a : ¬c % 2 = 0
    --> ⊢ IntegrableOn (fun v => wc c v * rexp (-(kap * ‖pt (zp g - half)‖ ^ 2) * v ^ 2)) (Ioi 1) volume
    · simpa using (Em_int c 0 (one_half_pos.trans_le (half_sq g))).integrableOn
  have fv : ∀ g, ∫ v in Ioi 1, f g v = if c % 2 = 0 then (if g = 0 then 0 else Ew c 0 (‖pt (zp g)‖ ^ 2)) else Ew c 0 (‖pt (zp g - half)‖ ^ 2) :=
    fun g => by simp only [f]; /-> g : ℤ × ℤ  ⊢ (∫ (v : ℝ) in Ioi 1, wc c v * if c % 2 = 0 then if g = 0 then 0 else rexp (-(kap * ‖pt (zp g)‖ ^ 2) * v ^ 2) else rexp (-(kap * ‖pt (zp g - half)‖ ^ 2) * v ^ 2)) = if c % 2 = 0 then if g = 0 then 0 else Ew c 0 (‖pt (zp g)‖ ^ 2) else Ew c 0 (‖pt (zp g - half)‖ ^ 2) -/ split_ifs <;> simp [Ew, Em]
  have fs : Summable fun g => ∫ v in Ioi 1, ‖f g v‖ := by
    simp only [Real.norm_of_nonneg (f0 _ _), fv]
    --> ⊢ Summable fun g => if c % 2 = 0 then if g = 0 then 0 else Ew c 0 (‖pt (zp g)‖ ^ 2) else Ew c 0 (‖pt (zp g - half)‖ ^ 2)
    by_cases a : c % 2 = 0 <;> simp only [a, if_true, if_false]
    --> a : c % 2 = 0  ⊢ Summable fun g => if g = 0 then 0 else Ew c 0 (‖pt (zp g)‖ ^ 2)
    exacts [(Ew_prof c).tame.sumA, (Ew_prof c).tame.sumB]
  have fe : EqOn (fun v => ∑' g, f g v) (fun v => wc c v * (if c % 2 = 0 then aa (√2 * v ^ 2) - 1 else cc (√2 * v ^ 2))) (Ioi 1) := by
    intro v (hv : 1 < v)
    --> v : ℝ;  hv : 1 < v  ⊢ (fun v => ∑' (g : ℤ × ℤ), f g v) v = … v
    have t0 : 0 < √2 * v ^ 2 := by positivity
    simp only [f, tsum_mul_left]; congr 1
    --> ⊢ (∑' (x : ℤ × ℤ), if c % 2 = 0 then if x = 0 then 0 else rexp (-(kap * ‖pt (zp x)‖ ^ 2) * v ^ 2) else rexp (-(kap * ‖pt (zp x - half)‖ ^ 2) * v ^ 2)) = …
    by_cases a : c % 2 = 0 <;> simp only [a, if_true, if_false]
    --> a : c % 2 = 0
    --> ⊢ (∑' (x : ℤ × ℤ), if x = 0 then 0 else rexp (-(kap * ‖pt (zp x)‖ ^ 2) * v ^ 2)) = aa (√2 * v ^ 2) - 1
    · rw [aa, sq (th _ _), ← ((th_mul 0 0 t0).sub (hasSum_ite_eq 0 1)).tsum_eq]
      --> ⊢ … = ∑' (b : ℤ × ℤ), (rexp (-(π * (√2 * v ^ 2)) * ((↑b.1 - 0) ^ 2 + (↑b.2 - 0) ^ 2)) - if b = 0 then 1 else 0)
      congr 1; ext g; split_ifs with h
      --> g : ℤ × ℤ;  h : g = 0  ⊢ 0 = rexp (-(π * (√2 * v ^ 2)) * ((↑g.1 - 0) ^ 2 + (↑g.2 - 0) ^ 2)) - 1
      · simp [h]
      --> g : ℤ × ℤ;  h : ¬g = 0
      --> ⊢ rexp (-(kap * ‖pt (zp g)‖ ^ 2) * v ^ 2) = rexp (-(π * (√2 * v ^ 2)) * ((↑g.1 - 0) ^ 2 + (↑g.2 - 0) ^ 2)) - 0
      simp only [sub_zero, pt_sq, zp, kap]; congr 1; /-> ⊢ -(√2 * π * (↑g.1 ^ 2 + ↑g.2 ^ 2)) * v ^ 2 = -(π * (√2 * v ^ 2)) * (↑g.1 ^ 2 + ↑g.2 ^ 2) -/ ring
    --> a : ¬c % 2 = 0  ⊢ ∑' (x : ℤ × ℤ), rexp (-(kap * ‖pt (zp x - half)‖ ^ 2) * v ^ 2) = cc (√2 * v ^ 2)
    · rw [cc, sq (th _ _), ← (th_mul _ _ t0).tsum_eq]
      --> ⊢ … = ∑' (b : ℤ × ℤ), rexp (-(π * (√2 * v ^ 2)) * ((↑b.1 - 1 / 2) ^ 2 + (↑b.2 - 1 / 2) ^ 2))
      congr 1; ext g; simp only [pt_sq, zp, kap, half, Prod.fst_sub, Prod.snd_sub]; congr 1; /-> g : ℤ × ℤ  ⊢ -(√2 * π * ((↑g.1 - 1 / 2) ^ 2 + (↑g.2 - 1 / 2) ^ 2)) * v ^ 2 = -(π * (√2 * v ^ 2)) * ((↑g.1 - 1 / 2) ^ 2 + (↑g.2 - 1 / 2) ^ 2) -/ ring
  have E : Lat c (Ew c 0) = ∫ v in Ioi 1, wc c v * (if c % 2 = 0 then aa (√2 * v ^ 2) - 1 else cc (√2 * v ^ 2)) := by
    rw [← setIntegral_congr_fun measurableSet_Ioi fe, ← integral_tsum_of_summable_integral_norm fi fs]; simp only [fv]; /-> ⊢ Lat c (Ew c 0) = ∑' (i : ℤ × ℤ), if c % 2 = 0 then if i = 0 then 0 else Ew c 0 (‖pt (zp i)‖ ^ 2) else Ew c 0 (‖pt (zp i - half)‖ ^ 2) -/ rfl
  refine ⟨IntegrableOn.congr_fun ⟨(AEMeasurable.tsum fun g => (fi g).aemeasurable).aestronglyMeasurable, ?_⟩ fe measurableSet_Ioi, E⟩
  --> ⊢ HasFiniteIntegral (fun x => ∑' (i : ℤ × ℤ), f i x) (volume.restrict (Ioi 1))
  refine (lintegral_mono fun v => enorm_tsum_le_tsum_enorm).trans_lt ?_
  --> ⊢ ∫⁻ (a : ℝ) in Ioi 1, ∑' (i : ℤ × ℤ), ‖f i a‖ₑ < ⊤
  rw [lintegral_tsum fun g => (fi g).1.enorm]
  --> ⊢ ∑' (i : ℤ × ℤ), ∫⁻ (a : ℝ) in Ioi 1, ‖f i a‖ₑ ∂volume < ⊤
  simp only [← ofReal_integral_norm_eq_lintegral_enorm (fi _)]
  --> ⊢ ∑' (i : ℤ × ℤ), ENNReal.ofReal (∫ (x : ℝ) in Ioi 1, ‖f i x‖ ∂volume) < ⊤
  exact fs.tsum_ofReal_lt_top

lemma Elat_eq : Elat = (∫ u, Fu u) / 2 := by
  have s2 : √2 ^ 2 = 2 := sq_sqrt (by norm_num)
  have l0 := lam_pos
  --> l0 : 0 < lam
  let R := fun (c : ℕ) (v : ℝ) => wc c v * (if c % 2 = 0 then aa (√2 * v ^ 2) - 1 else cc (√2 * v ^ 2)) -
    wc c v * (√2 / v ^ 2 * exp (-(kap * ‖(0 : Space)‖ ^ 2 / v ^ 2))) / 2
  have e1 : Elat = (∫ v in Ioi 1, ∑ c ∈ Finset.range 4, R c v) / 2 := by
    have : ∀ c, ∫ v in Ioi 1, R c v = Lat c (Ew c 0) - FT (side Ew c) 0 / 2 := fun c => by
      --> c : ℕ  ⊢ ∫ (v : ℝ) in Ioi 1, R c v = Lat c (Ew c 0) - FT (side Ew c) 0 / 2
      rw [integral_sub (Lat_Ew c).1 ((Ew_FT c 0).1.div_const 2), integral_div, ← (Lat_Ew c).2, ← (Ew_FT c 0).2]; /-> ⊢ Lat c (Ew c 0) - FT (fun k => Ew c 0 (‖k‖ ^ 2 / 2)) 0 / 2 = Lat c (Ew c 0) - FT (side Ew c) 0 / 2 -/ rfl
    rw [integral_finset_sum (f := R) _ fun c _ => (Lat_Ew c).1.sub ((Ew_FT c 0).1.div_const 2)]
    --> ⊢ Elat = (∑ i ∈ Finset.range 4, ∫ (a : ℝ) in Ioi 1, R i a) / 2
    simp only [this, Elat, val, Finset.sum_sub_distrib, ← Finset.sum_div]; /-> ⊢ (-∑ c ∈ Finset.range 4, FT (side Ew c) 0) / 4 + (∑ c ∈ Finset.range 4, Lat c (Ew c 0)) / 2 = (∑ c ∈ Finset.range 4, Lat c (Ew c 0) - (∑ c ∈ Finset.range 4, FT (side Ew c) 0) / 2) / 2 -/ ring
  have FI : Integrable Fu := by
    have v : (0 : ℝ) < π / 2 := by positivity
    have I1 : Integrable fun x : ℝ => exp (-|x| / 2) := .of_integral_ne_zero (by
      --> ⊢ ∫ (a : ℝ), rexp (-|a| / 2) ≠ 0
      rw [integral_comp_abs (f := fun x => exp (-x / 2))]
      --> ⊢ 2 * ∫ (x : ℝ) in Ioi 0, rexp (-x / 2) ≠ 0
      rw [show (fun x : ℝ => exp (-x / 2)) = fun x => exp (-1 / 2 * x) by ext x; congr 1; /-> x : ℝ  ⊢ -x / 2 = -1 / 2 * x -/ ring]
      --> ⊢ 2 * ∫ (x : ℝ) in Ioi 0, rexp (-1 / 2 * x) ≠ 0
      rw [integral_exp_mul_Ioi (by norm_num)]; /-> ⊢ 2 * (-rexp (-1 / 2 * 0) / (-1 / 2)) ≠ 0 -/ norm_num)
    have : Integrable fun u : ℝ => Fc u := (I1.const_mul _).mono' (Continuous.aestronglyMeasurable (continuous_iff_continuousAt.2 fun u =>
      (Fc_diff v u (by simp)).continuousAt.comp Complex.continuous_ofReal.continuousAt)) (.of_forall fun u => Fc_le v u (by simp))
    simpa [Fc_real] using this.re
  let g := fun x => Fu (log √2 + 2 * x)
  have gI : Integrable g := (FI.comp_add_left (log √2)).comp_mul_left' two_ne_zero
  have e2 : (∫ u, Fu u) / 2 = ∫ x in Ioi 0, g (-x) + g x := by
    rw [integral_add gI.comp_neg.restrict gI.restrict, integral_comp_neg_Ioi, neg_zero,
      intervalIntegral.integral_Iic_add_Ioi gI.restrict gI.restrict, Measure.integral_comp_mul_left (fun x => Fu (log √2 + x)),
      integral_add_left_eq_self]; simp; /-> ⊢ (∫ (u : ℝ), Fu u) / 2 = 2⁻¹ * ∫ (u : ℝ), Fu u -/ ring
  have e3 := integral_image_eq_integral_abs_deriv_smul (s := Ioi (0 : ℝ)) measurableSet_Ioi
    (fun v _ => (hasDerivAt_exp v).hasDerivWithinAt) exp_injective.injOn fun v => ∑ c ∈ Finset.range 4, R c v
  --> e3 : ∫ (x : ℝ) in rexp '' Ioi 0, ∑ c ∈ Finset.range 4, R c x = ∫ (x : ℝ) in Ioi 0, |rexp x| • ∑ c ∈ Finset.range 4, R c (rexp x)
  rw [image_exp_Ioi, exp_zero] at e3
  --> e3 : ∫ (x : ℝ) in Ioi 1, ∑ c ∈ Finset.range 4, R c x = …
  rw [e1, e2, e3, ← integral_div]; congr 1; ext x
  --> x : ℝ  ⊢ (|rexp x| • ∑ c ∈ Finset.range 4, R c (rexp x)) / 2 = g (-x) + g x
  have ge : ∀ x, g x = lam * exp x * ff (√2 * exp x ^ 2) := fun x => by
    --> ⊢ g x = lam * rexp x * ff (√2 * rexp x ^ 2)
    simp only [g, Fu]; rw [add_div, exp_add, exp_add, exp_half, exp_log (by positivity), ← exp_nat_mul]; /-> ⊢ √√2 * rexp (2 * x / 2) * ff (√2 * rexp (2 * x)) = lam * rexp x * ff (√2 * rexp (↑2 * x)) -/ simp [lam]
  rw [ge, ge, exp_neg, abs_exp]
  --> ⊢ (rexp x • ∑ c ∈ Finset.range 4, R c (rexp x)) / 2 = lam * (rexp x)⁻¹ * ff (√2 * (rexp x)⁻¹ ^ 2) + lam * rexp x * ff (√2 * rexp x ^ 2)
  have v0 := exp_pos x
  --> v0 : 0 < rexp x
  generalize exp x = v at v0
  --> v : ℝ;  v0 : 0 < v
  --> ⊢ (v • ∑ c ∈ Finset.range 4, R c v) / 2 = lam * v⁻¹ * ff (√2 * v⁻¹ ^ 2) + lam * v * ff (√2 * v ^ 2)
  have t0 : 0 < √2 * v ^ 2 / 2 := by positivity
  have i : √2 * v⁻¹ ^ 2 = (√2 * v ^ 2 / 2)⁻¹ := by field_simp; /-> ⊢ √2 ^ 2 = 2 -/ exact s2
  have y1 : exp (-(kap * v ^ 2 * separation ^ 2)) = yy (√2 * v ^ 2) := by unfold yy kap; congr 1; /-> ⊢ -(√2 * π * v ^ 2 * separation ^ 2) = -(π * separation ^ 2 * (√2 * v ^ 2)) -/ ring
  have y2 : exp (-(kap * separation ^ 2 / v ^ 2)) = yy (√2 * v⁻¹ ^ 2) := by unfold yy kap; congr 1; /-> ⊢ -(√2 * π * separation ^ 2 / v ^ 2) = -(π * separation ^ 2 * (√2 * v⁻¹ ^ 2)) -/ ring
  rw [ff, ff, ← y1, ← y2, i, aa_inv t0, cc_inv t0, aa_double t0, mul_div_cancel₀ _ two_ne_zero]
  --> ⊢ … = lam * v⁻¹ * (√2 * v ^ 2 / 2 * (aa (√2 * v ^ 2) + cc (√2 * v ^ 2)) - 1 - (√2 * v ^ 2 / 2)⁻¹⁻¹ + rexp (-(kap * separation ^ 2 / v ^ 2)) * (√2 * v ^ 2 / 2 * (2 * aa (√2 * v ^ 2) - (aa (√2 * v ^ 2) + cc (√2 * v ^ 2))) - (√2 * v ^ 2 / 2)⁻¹⁻¹)) + lam * v * (aa (√2 * v ^ 2) - 1 - (√2 * v ^ 2)⁻¹ + rexp (-(kap * v ^ 2 * separation ^ 2)) * (cc (√2 * v ^ 2) - (√2 * v ^ 2)⁻¹))
  simp only [Finset.sum_range_succ, R, wc]
  generalize aa _ = a; generalize cc _ = c
  --> a c : ℝ  ⊢ (long)
  norm_num
  generalize exp _ = p; generalize exp _ = q
  --> p q : ℝ  ⊢ (long)
  have l4 : lam ^ 4 = 2 := by rw [← s2, ← lam_sq]; /-> ⊢ lam ^ 4 = (lam ^ 2) ^ 2 -/ ring
  rw [← lam_sq]; field_simp; /-> ⊢ lam ^ 2 * (v ^ 2 * 2 * (a - 1) - lam ^ 2 + p * (v ^ 2 * 2 * c - lam ^ 2)) + (v ^ 2 * 2 * (a - 1) - lam ^ 2) * (1 + q) + (v ^ 2 * 2 * c - lam ^ 2) * (1 + -q) = lam ^ 2 * (v ^ 2 * lam ^ 2 * (a + c) - 2 - v ^ 2 * lam ^ 2 + v ^ 2 * lam ^ 2 * q * (2 * a - (a + c) - 1)) + 2 * (v ^ 2 * lam ^ 2 * (a - 1) - 1 + p * (v ^ 2 * lam ^ 2 * c - 1)) -/ grind

/-- The trapezoidal rule with `J` knots per octave. -/
theorem Elat_sum {J : ℕ} (hJ : 2 ≤ J) : (Summable fun i => KK (knot J i)) ∧
    |log 2 / (2 * J) * (∑' i, KK (knot J i) - 2 / (exp (log 2 / (4 * J)) - exp (-(log 2 / (4 * J))))) - Elat| ≤
      512 * J ^ 2 * exp ((2 * π - π ^ 2 * J) / log 2) := by
  rify at hJ
  --> hJ : 2 ≤ ↑J
  have l0 := log_pos one_lt_two
  --> l0 : 0 < log 2
  have J0 : 0 < 1 / (J : ℝ) := by positivity
  have J1 : 1 / (J : ℝ) ≤ 1 / 2 := by gcongr
  have hv : π / 2 - 1 / J < π / 2 := by linarith
  have e : -(2 * π * (π / 2 - 1 / J) / (log 2 / J)) = (2 * π - π ^ 2 * J) / log 2 := by field_simp; /-> ⊢ -(π * ↑J - 2) = 2 - π * ↑J -/ ring
  obtain ⟨S, T⟩ := trapezoid (by linarith [two_le_pi]) (Fc_diff hv) (Fc_le hv) (h := log 2 / J) (by positivity) (by
    --> ⊢ rexp (-(2 * π * (π / 2 - 1 / ↑J) / (log 2 / ↑J))) ≤ 1 / 2
    rw [e, ← exp_log one_half_pos, exp_le_exp, div_le_iff₀ l0, one_div, log_inv]
    --> ⊢ 2 * π - π ^ 2 * ↑J ≤ -log 2 * log 2
    have : π ^ 2 * 2 ≤ π ^ 2 * J := by gcongr
    nlinarith [log_two_lt_d9, pi_gt_three]) (1 / 2)
  --> S : Summable fun n => Fc ↑(log 2 / ↑J * (1 / 2 + ↑n))
  --> T : ‖↑(log 2 / ↑J) * ∑' (n : ℤ), Fc ↑(log 2 / ↑J * (1 / 2 + ↑n)) - ∫ (u : ℝ), Fc ↑u‖ ≤ 16 * (16 / cos (π / 2 - 1 / ↑J) ^ 2) * rexp (-(2 * π * (π / 2 - 1 / ↑J) / (log 2 / ↑J)))
  simp only [Fc_real, Complex.summable_ofReal] at S T
  --> S : Summable fun x => Fu (log 2 / ↑J * (1 / 2 + ↑x))
  --> T : ‖↑(log 2 / ↑J) * ∑' (n : ℤ), ↑(Fu (log 2 / ↑J * (1 / 2 + ↑n))) - ∫ (u : ℝ), ↑(Fu u)‖ ≤ …
  rw [integral_complex_ofReal, ← Complex.ofReal_tsum, ← Complex.ofReal_mul, ← Complex.ofReal_sub, Complex.norm_real, e, Real.norm_eq_abs] at T
  --> T : |log 2 / ↑J * ∑' (a : ℤ), Fu (log 2 / ↑J * (1 / 2 + ↑a)) - ∫ (x : ℝ), Fu x| ≤ … * rexp ((2 * π - π ^ 2 * ↑J) / log 2)
  have r1 : exp (-(log 2 / (4 * J))) < 1 := exp_lt_one_iff.2 (by rw [neg_lt_zero]; /-> ⊢ 0 < log 2 / (4 * ↑J) -/ positivity)
  have r2 := pow_lt_one₀ (exp_pos _).le r1 two_ne_zero
  --> r2 : rexp (-(log 2 / (4 * ↑J))) ^ 2 < 1
  have K : HasSum (fun i => KK (knot J i)) _ := (S.hasSum.nat_add_neg_add_one.add
    ((hasSum_geometric_of_lt_one (sq_nonneg _) r2).mul_left (2 * exp (-(log 2 / (4 * J)))))).congr_fun fun n => by
      --> n : ℕ
      --> ⊢ KK (knot J n) = Fu (log 2 / ↑J * (1 / 2 + ↑↑n)) + Fu (log 2 / ↑J * (1 / 2 + ↑(-(↑n + 1)))) + 2 * rexp (-(log 2 / (4 * ↑J))) * (rexp (-(log 2 / (4 * ↑J))) ^ 2) ^ n
      rw [show log 2 / J * (1 / 2 + ((-(n + 1) : ℤ) : ℝ)) = -(log 2 / J * (1 / 2 + n)) by push_cast; ring, Int.cast_natCast, Fu_fold,
        ← pow_mul, ← exp_nat_mul, mul_assoc, ← exp_add, knot, sub_add, eq_comm, sub_eq_self, sub_eq_zero]
      --> ⊢ 2 * rexp (-(log 2 / ↑J * (1 / 2 + ↑n)) / 2) = 2 * rexp (-(log 2 / (4 * ↑J)) + ↑(2 * n) * -(log 2 / (4 * ↑J)))
      congr 2; push_cast; /-> ⊢ -(log 2 / ↑J * (1 / 2 + ↑n)) / 2 = -(log 2 / (4 * ↑J)) + 2 * ↑n * -(log 2 / (4 * ↑J)) -/ ring
  --> K : HasSum (fun i => KK (knot J i)) (∑' (b : ℤ), Fu (log 2 / ↑J * (1 / 2 + ↑b)) + 2 * rexp (-(log 2 / (4 * ↑J))) * (1 - rexp (-(log 2 / (4 * ↑J))) ^ 2)⁻¹)
  refine ⟨K.summable, ?_⟩
  --> ⊢ |log 2 / (2 * ↑J) * (∑' (i : ℕ), KK (knot J i) - 2 / (rexp (log 2 / (4 * ↑J)) - rexp (-(log 2 / (4 * ↑J))))) - Elat| ≤ 512 * ↑J ^ 2 * rexp ((2 * π - π ^ 2 * ↑J) / log 2)
  have g : 2 / (exp (log 2 / (4 * J)) - exp (-(log 2 / (4 * J)))) = 2 * exp (-(log 2 / (4 * J))) * (1 - exp (-(log 2 / (4 * J))) ^ 2)⁻¹ := by
    rw [exp_neg]; /-> ⊢ 2 / (rexp (log 2 / (4 * ↑J)) - (rexp (log 2 / (4 * ↑J)))⁻¹) = 2 * (rexp (log 2 / (4 * ↑J)))⁻¹ * (1 - (rexp (log 2 / (4 * ↑J)))⁻¹ ^ 2)⁻¹ -/ field_simp
  have c : 1 / (2 * J) ≤ cos (π / 2 - 1 / J) := by
    rw [cos_pi_div_two_sub]
    --> ⊢ 1 / (2 * ↑J) ≤ sin (1 / ↑J)
    refine le_trans ?_ (mul_le_sin J0.le (by linarith [two_le_pi])); field_simp; /-> ⊢ π ≤ 2 ^ 2 -/ linarith [pi_le_four]
  replace T := T.trans (c := 16 * (16 / (1 / (2 * J)) ^ 2) * exp ((2 * π - π ^ 2 * J) / log 2)) (by gcongr)
  --> T : … ≤ 16 * (16 / (1 / (2 * ↑J)) ^ 2) * rexp ((2 * π - π ^ 2 * ↑J) / log 2)
  rw [show 16 * (16 / (1 / (2 * J : ℝ)) ^ 2) = 1024 * J ^ 2 by field_simp; ring, abs_le] at T
  --> T : -(1024 * ↑J ^ 2 * rexp ((2 * π - π ^ 2 * ↑J) / log 2)) ≤ … ∧ log 2 / ↑J * ∑' (a : ℤ), Fu (log 2 / ↑J * (1 / 2 + ↑a)) - ∫ (x : ℝ), Fu x ≤ 1024 * ↑J ^ 2 * rexp ((2 * π - π ^ 2 * ↑J) / log 2)
  rw [K.tsum_eq, g, add_sub_cancel_right, Elat_eq, abs_le]
  --> ⊢ -(512 * ↑J ^ 2 * rexp ((2 * π - π ^ 2 * ↑J) / log 2)) ≤ log 2 / (2 * ↑J) * ∑' (b : ℤ), Fu (log 2 / ↑J * (1 / 2 + ↑b)) - (∫ (u : ℝ), Fu u) / 2 ∧ log 2 / (2 * ↑J) * ∑' (b : ℤ), Fu (log 2 / ↑J * (1 / 2 + ↑b)) - (∫ (u : ℝ), Fu u) / 2 ≤ …
  constructor
  --> ⊢ -(512 * ↑J ^ 2 * rexp ((2 * π - π ^ 2 * ↑J) / log 2)) ≤ log 2 / (2 * ↑J) * ∑' (b : ℤ), Fu (log 2 / ↑J * (1 / 2 + ↑b)) - (∫ (u : ℝ), Fu u) / 2
  · linear_combination T.1 / 2
  --> ⊢ log 2 / (2 * ↑J) * ∑' (b : ℤ), Fu (log 2 / ↑J * (1 / 2 + ↑b)) - (∫ (u : ℝ), Fu u) / 2 ≤ 512 * ↑J ^ 2 * rexp ((2 * π - π ^ 2 * ↑J) / log 2)
  · linear_combination T.2 / 2

end Bilayer
end

/-! ## Truncating the trapezoidal rule -/
noncomputable section
namespace Bilayer
open Real Filter Topology Set

lemma yy_pos (t) : 0 < yy t := exp_pos _
lemma yy_le {t : ℝ} (ht : 0 ≤ t) : yy t ≤ 1 := exp_le_one_iff.2 (by rw [neg_nonpos]; /-> ⊢ 0 ≤ π * separation ^ 2 * t -/ positivity)

lemma KK_le (hd : separation ≤ 1) {t : ℝ} (ht : 1 ≤ t) : |KK t| ≤ t * (64 * yy t) := by
  have t0 : 0 < t := by linarith
  have p : 0 < π * t := by positivity
  have q : exp (-(π * t)) ≤ yy t := exp_le_exp.2 (by nlinarith [pow_le_one₀ (n := 2) sep_pos.le hd])
  have q2 : exp (-(π * (2 * t))) ≤ exp (-(π * t)) := exp_le_exp.2 (by linarith)
  have a := aa_le ht; have a' := aa_ge t0
  --> a : aa t ≤ 1 + 9 * rexp (-(π * t));  a' : 1 ≤ aa t
  have b := aa_le (t := 2 * t) (by linarith); have b' := aa_ge (t := 2 * t) (by linarith)
  --> b : aa (2 * t) ≤ 1 + 9 * rexp (-(π * (2 * t)));  b' : 1 ≤ aa (2 * t)
  have c : cc t ≤ 4 * 1 * (1 + 9 * (1 / 4)) := (cc_bd ht).2.trans (by gcongr; /-> ⊢ rexp (-(π * t) / 2) ≤ 1 -/ exacts [exp_le_one_iff.2 (by linarith), q_small ht])
  have y0 := yy_pos t
  --> y0 : 0 < yy t
  refine norm_mul_le_of_le (α := ℝ) (by rw [Real.norm_of_nonneg (sqrt_nonneg _), sqrt_le_left t0.le]; nlinarith) ?_
  --> ⊢ ‖2 * (aa t - 1) + yy t * (cc t - t⁻¹) + yy t⁻¹ * (2 * aa (2 * t) - aa t - 1)‖ ≤ 64 * yy t
  refine (norm_add_le_of_le (norm_add_le_of_le (r₁ := 18 * yy t) (abs_le.2 ⟨by linarith, by linarith⟩)
    (norm_mul_le_of_le (r₂ := 13) (Real.norm_of_nonneg y0.le).le (abs_le.2 ⟨by linarith [cc_pos t0, inv_le_one_of_one_le₀ ht], by linarith [inv_pos.2 t0]⟩)))
    (norm_mul_le_of_le (r₂ := 18 * yy t) ((Real.norm_of_nonneg (yy_pos _).le).trans_le (yy_le (by positivity)))
      (abs_le.2 ⟨by linarith, by linarith⟩))).trans (by linarith)

lemma knot_ge (J i) : 1 ≤ knot J i := one_le_exp (by positivity)
lemma step_le {J : ℕ} (hJ : 2 ≤ J) : 0 ≤ log 2 / (2 * J) ∧ log 2 / (2 * J) ≤ 1 := by
  rify at hJ; /-> hJ : 2 ≤ ↑J -/ exact ⟨by positivity, div_le_one_of_le₀ (by linarith [log_two_lt_d9]) (by positivity)⟩

theorem Elat_fin {J N : ℕ} (hJ : 2 ≤ J) (hd : separation ≤ 1) (hT : 2 ≤ π * separation ^ 2 * knot J N) :
    |log 2 / (2 * J) * (∑ i ∈ Finset.range N, KK (knot J i) - 2 / (exp (log 2 / (4 * J)) - exp (-(log 2 / (4 * J))))) - Elat| ≤
      512 * J ^ 2 * exp ((2 * π - π ^ 2 * J) / log 2) + 96 * knot J N * yy (knot J N) := by
  obtain ⟨S, E⟩ := Elat_sum hJ
  --> S : Summable fun i => KK (knot J i)
  --> E : |log 2 / (2 * ↑J) * (∑' (i : ℕ), KK (knot J i) - 2 / (rexp (log 2 / (4 * ↑J)) - rexp (-(log 2 / (4 * ↑J))))) - Elat| ≤ 512 * ↑J ^ 2 * rexp ((2 * π - π ^ 2 * ↑J) / log 2)
  rify at hJ
  --> hJ : 2 ≤ ↑J
  have T1 := knot_ge J N
  --> T1 : 1 ≤ knot J N
  have y0 := yy_pos (knot J N)
  --> y0 : 0 < yy (knot J N)
  have r : exp (-(log 2 / J)) ≤ 1 - (3 * J : ℝ)⁻¹ := by
    have : 1 / 2 / (J : ℝ) + 1 ≤ exp (log 2 / J) := le_trans (by gcongr; linarith [log_two_gt_d9]) (add_one_le_exp _)
    rw [exp_neg]; refine (inv_anti₀ (by positivity) this).trans ?_; field_simp; /-> ⊢ 2 * ↑J ^ 2 * 3 ≤ (1 + 2 * ↑J) * (↑J * 3 - 1) -/ nlinarith
  have i0 : 0 < (3 * J : ℝ)⁻¹ := by positivity
  have B := tsum_of_norm_bounded (f := fun i => KK (knot J (i + N)))
    ((hasSum_geometric_of_lt_one (exp_pos (-(log 2 / J))).le (by linarith)).mul_left (64 * knot J N * yy (knot J N))) fun i => by
      --> i : ℕ  ⊢ ‖KK (knot J (i + N))‖ ≤ 64 * knot J N * yy (knot J N) * rexp (-(log 2 / ↑J)) ^ i
      refine (KK_le hd (knot_ge _ _)).trans ?_
      --> ⊢ knot J (i + N) * (64 * yy (knot J (i + N))) ≤ 64 * knot J N * yy (knot J N) * rexp (-(log 2 / ↑J)) ^ i
      have x0 : 0 ≤ log 2 / J * i := by positivity
      rw [show knot J (i + N) = knot J N * exp (log 2 / J * i) by unfold knot; rw [← exp_add]; congr 1; push_cast; /-> ⊢ log 2 / ↑J * (1 / 2 + (↑i + ↑N)) = log 2 / ↑J * (1 / 2 + ↑N) + log 2 / ↑J * ↑i -/ ring]
      --> ⊢ knot J N * rexp (log 2 / ↑J * ↑i) * (64 * yy (knot J N * rexp (log 2 / ↑J * ↑i))) ≤ …
      suffices exp (log 2 / J * i) * yy (knot J N * exp (log 2 / J * i)) ≤ yy (knot J N) * exp (-(log 2 / J)) ^ i by nlinarith
      rw [yy, yy, ← exp_nat_mul, ← exp_add, ← exp_add, exp_le_exp]
      --> ⊢ log 2 / ↑J * ↑i + -(π * separation ^ 2 * (knot J N * rexp (log 2 / ↑J * ↑i))) ≤ -(π * separation ^ 2 * knot J N) + ↑i * -(log 2 / ↑J)
      nlinarith [add_one_le_exp (log 2 / J * i)]
  --> B : ‖∑' (i : ℕ), KK (knot J (i + N))‖ ≤ 64 * knot J N * yy (knot J N) * (1 - rexp (-(log 2 / ↑J)))⁻¹
  replace B := B.trans (c := 64 * knot J N * yy (knot J N) * (3 * J)) (by gcongr; /-> ⊢ (1 - rexp (-(log 2 / ↑J)))⁻¹ ≤ 3 * ↑J -/ rw [inv_le_comm₀] <;> linarith)
  --> B : ‖∑' (i : ℕ), KK (knot J (i + N))‖ ≤ 64 * knot J N * yy (knot J N) * (3 * ↑J)
  have C := norm_mul_le_of_le (a₁ := log 2 / (2 * J)) (r₁ := 1 / (2 * J))
    (by rw [Real.norm_of_nonneg (by positivity)]; gcongr; linarith [log_two_lt_d9]) B
  --> C : ‖log 2 / (2 * ↑J) * ∑' (i : ℕ), KK (knot J (i + N))‖ ≤ 1 / (2 * ↑J) * (64 * knot J N * yy (knot J N) * (3 * ↑J))
  rw [show 1 / (2 * J) * (64 * knot J N * yy (knot J N) * (3 * J)) = 96 * knot J N * yy (knot J N) by field_simp; /-> ⊢ 64 * 3 = 2 * 96 -/ ring,
    Real.norm_eq_abs] at C
  --> C : |log 2 / (2 * ↑J) * ∑' (i : ℕ), KK (knot J (i + N))| ≤ 96 * knot J N * yy (knot J N)
  rw [← S.sum_add_tsum_nat_add N] at E
  --> E : |log 2 / (2 * ↑J) * (∑ i ∈ Finset.range N, KK (knot J i) + ∑' (i : ℕ), KK (knot J (i + N)) - …) - Elat| ≤ …
  rw [abs_le] at *
  --> E : -(512 * ↑J ^ 2 * rexp ((2 * π - π ^ 2 * ↑J) / log 2)) ≤ … ∧ log 2 / (2 * ↑J) * (∑ i ∈ Finset.range N, KK (knot J i) + ∑' (i : ℕ), KK (knot J (i + N)) - 2 / (rexp (log 2 / (4 * ↑J)) - rexp (-(log 2 / (4 * ↑J))))) - Elat ≤ …
  --> C : -(96 * knot J N * yy (knot J N)) ≤ … ∧ log 2 / (2 * ↑J) * ∑' (i : ℕ), KK (knot J (i + N)) ≤ 96 * knot J N * yy (knot J N)
  --> ⊢ -(… + 96 * knot J N * yy (knot J N)) ≤ log 2 / (2 * ↑J) * (∑ i ∈ Finset.range N, KK (knot J i) - 2 / (rexp (log 2 / (4 * ↑J)) - rexp (-(log 2 / (4 * ↑J))))) - Elat ∧ log 2 / (2 * ↑J) * (∑ i ∈ Finset.range N, KK (knot J i) - 2 / (rexp (log 2 / (4 * ↑J)) - rexp (-(log 2 / (4 * ↑J))))) - Elat ≤ 512 * ↑J ^ 2 * rexp ((2 * π - π ^ 2 * ↑J) / log 2) + 96 * knot J N * yy (knot J N)
  constructor <;> linarith [E.1, E.2, C.1, C.2]

end Bilayer
end

/-! ## Approximate solutions of the duplication formulas are near the theta functions -/
noncomputable section
namespace Bilayer
open Real Filter Topology Set

/-- Positive numbers whose logarithms are within `δ`. -/
def Nr (x y δ : ℝ) : Prop := 0 < x ∧ 0 < y ∧ |log x - log y| ≤ δ
lemma Nr.symm {x y δ} (h : Nr x y δ) : Nr y x δ := ⟨h.2.1, h.1, abs_sub_comm (log x) _ ▸ h.2.2⟩
lemma Nr.mono {x y δ ε} (h : Nr x y δ) (l : δ ≤ ε) : Nr x y ε := ⟨h.1, h.2.1, h.2.2.trans l⟩
lemma Nr.trans {x y z δ ε} (h : Nr x y δ) (k : Nr y z ε) : Nr x z (δ + ε) :=
  ⟨h.1, k.2.1, (abs_sub_le _ _ _).trans (add_le_add h.2.2 k.2.2)⟩
lemma Nr.le {x y δ} (h : Nr x y δ) : x ≤ exp δ * y := by
  rw [← exp_log h.1, ← exp_log h.2.1, ← exp_add, exp_le_exp]; /-> ⊢ log x ≤ δ + log y -/ linarith [le_of_abs_le h.2.2]
lemma Nr.of_le {x y δ} (x0 : 0 < x) (y0 : 0 < y) (a : x ≤ exp δ * y) (b : y ≤ exp δ * x) : Nr x y δ := by
  have a := log_le_log x0 a; have b := log_le_log y0 b
  --> a : log x ≤ log (rexp δ * y);  b : log y ≤ log (rexp δ * x)
  rw [log_mul (by positivity) (by positivity), log_exp] at a b
  --> a : log x ≤ δ + log y;  b : log y ≤ δ + log x
  exact ⟨x0, y0, abs_le.2 ⟨by linarith, by linarith⟩⟩
lemma Nr.add {x y u v δ} (h : Nr x y δ) (k : Nr u v δ) : Nr (x + u) (y + v) δ :=
  .of_le (add_pos h.1 k.1) (add_pos h.2.1 k.2.1) (by linarith [h.le, k.le]) (by linarith [h.symm.le, k.symm.le])
lemma Nr.mul {x y u v δ ε} (h : Nr x y δ) (k : Nr u v ε) : Nr (x * u) (y * v) (δ + ε) := by
  refine ⟨mul_pos h.1 k.1, mul_pos h.2.1 k.2.1, ?_⟩
  --> ⊢ |log (x * u) - log (y * v)| ≤ δ + ε
  rw [log_mul h.1.ne' k.1.ne', log_mul h.2.1.ne' k.2.1.ne', add_sub_add_comm]
  --> ⊢ |log x - log y + (log u - log v)| ≤ δ + ε
  exact (abs_add_le _ _).trans (add_le_add h.2.2 k.2.2)
lemma Nr.of_abs {x y δ : ℝ} (x0 : 0 < x) (h : |x - y| ≤ δ * x) (d : δ ≤ 1 / 2) : Nr x y (2 * δ) := by
  obtain ⟨a, b⟩ := abs_le.1 h
  --> a : -(δ * x) ≤ x - y;  b : x - y ≤ δ * x
  have d0 : 0 ≤ δ := by nlinarith
  have l : x ≤ 2 * y := by nlinarith
  have := add_one_le_exp (2 * δ)
  --> this : 2 * δ + 1 ≤ rexp (2 * δ)
  exact .of_le x0 (by linarith) (by nlinarith) (by nlinarith)
lemma Nr.abs {x y δ} (h : Nr x y δ) (d : δ ≤ 1) : |x - y| ≤ 2 * δ * x := by
  have := (abs_exp_sub_one_le (h.symm.2.2.trans d)).trans (mul_le_mul_of_nonneg_left h.symm.2.2 zero_le_two)
  --> this : |rexp (log y - log x) - 1| ≤ 2 * δ
  rwa [exp_sub, exp_log h.1, exp_log h.2.1, div_sub_one h.1.ne', abs_div, abs_of_pos h.1, div_le_iff₀ h.1, abs_sub_comm] at this
lemma Nr.abs4 {x y δ} (h : Nr x y δ) (d : δ ≤ 1) (l : x ≤ 4) : |x - y| ≤ 8 * δ :=
  (h.abs d).trans (by nlinarith [(abs_nonneg _).trans h.2.2])

/-- `a` and `c` are near `s θ₃²` and `s θ₂²` at `t`. -/
def At (a c s t δ : ℝ) : Prop := Nr a (s * aa t) δ ∧ Nr c (s * cc t) δ

lemma At.half {a c a' c' s t δ η : ℝ} (s0 : 0 < s) (t0 : 0 < t) (h : At a' c' s (2 * t) δ) (c0 : 0 < c)
    (h1 : Nr a (a' + c') η) (h2 : Nr (c * c) (4 * (a' * c')) η) : At a c s t (η + δ) := by
  refine ⟨by rw [aa_double t0, mul_add]; exact h1.trans (h.1.add h.2), c0, mul_pos s0 (cc_pos t0), ?_⟩
  --> ⊢ |log c - log (s * cc t)| ≤ η + δ
  have := (h2.trans ((show Nr 4 4 0 by simp [Nr]).mul (h.1.mul h.2))).2.2
  --> this : |log (c * c) - log (4 * (s * aa (2 * t) * (s * cc (2 * t))))| ≤ η + (0 + (δ + δ))
  rw [show 4 * (s * aa (2 * t) * (s * cc (2 * t))) = (s * cc t) ^ 2 by rw [mul_pow, cc_double t0]; ring, ← sq, log_pow, log_pow] at this
  --> this : |↑2 * log c - ↑2 * log (s * cc t)| ≤ η + (0 + (δ + δ))
  have e := (abs_nonneg _).trans h1.2.2
  --> e : 0 ≤ η
  rw [abs_le] at *; push_cast at this; /-> this : -(η + (0 + (δ + δ))) ≤ 2 * log c - 2 * log (s * cc t) ∧ 2 * log c - 2 * log (s * cc t) ≤ η + (0 + (δ + δ))  ⊢ -(η + δ) ≤ log c - log (s * cc t) ∧ log c - log (s * cc t) ≤ η + δ -/ constructor <;> linarith [this.1, this.2]

lemma log_aa {t : ℝ} (ht : 1 ≤ t) : |log (aa t)| ≤ 9 * exp (-(π * t)) := by
  rw [abs_of_nonneg (log_nonneg (aa_ge (by linarith)))]
  --> ⊢ log (aa t) ≤ 9 * rexp (-(π * t))
  linarith [log_le_sub_one_of_pos (aa_pos (t := t) (by linarith)), aa_le ht]

/-- The arithmetic-geometric mean is monotone. -/
lemma At.compare {s t s' t' δ : ℝ} (s0 : 0 < s) (t0 : 0 < t) (s0' : 0 < s') (t0' : 0 < t')
    (h : At (s * aa t) (s * cc t) s' t' δ) : |(log s - log t) - (log s' - log t')| ≤ δ := by
  have H : ∀ n : ℕ, At (s * aa (t / 2 ^ n)) (s * cc (t / 2 ^ n)) s' (t' / 2 ^ n) δ := by
    intro n
    --> n : ℕ
    induction n with
    --> ⊢ At (s * aa (t / 2 ^ 0)) (s * cc (t / 2 ^ 0)) s' (t' / 2 ^ 0) δ
    | zero => simpa using h
    | succ n ih =>
      --> ih : At (s * aa (t / 2 ^ n)) (s * cc (t / 2 ^ n)) s' (t' / 2 ^ n) δ
      --> ⊢ At (s * aa (t / 2 ^ (n + 1))) (s * cc (t / 2 ^ (n + 1))) s' (t' / 2 ^ (n + 1)) δ
      have e : ∀ t : ℝ, t / 2 ^ n = 2 * (t / 2 ^ (n + 1)) := fun t => by rw [pow_succ]; /-> t0 : 0 < t✝;  h : At (s * aa t✝) (s * cc t✝) s' t' δ;  ih : At (s * aa (t✝ / 2 ^ n)) (s * cc (t✝ / 2 ^ n)) s' (t' / 2 ^ n) δ  ⊢ t / 2 ^ n = 2 * (t / (2 ^ n * 2)) -/ field_simp
      have p : 0 < t / 2 ^ (n + 1) := by positivity
      have r : ∀ x y : ℝ, 0 < x → x = y → Nr x y 0 := by rintro x _ h rfl; /-> x : ℝ;  h : 0 < x  ⊢ Nr x x 0 -/ simp [Nr, h]
      have := aa_pos p; have := cc_pos p
      --> this✝ : 0 < aa (t / 2 ^ (n + 1));  this : 0 < cc (t / 2 ^ (n + 1))
      rw [e t, e t'] at ih
      --> ih : At (s * aa (2 * (t / 2 ^ (n + 1)))) (s * cc (2 * (t / 2 ^ (n + 1)))) s' (2 * (t' / 2 ^ (n + 1))) δ
      simpa using ih.half s0' (by positivity) (a := s * aa (t / 2 ^ (n + 1))) (c := s * cc (t / 2 ^ (n + 1))) (by positivity)
        (r _ _ (by positivity) (by rw [aa_double p, mul_add])) (r _ _ (by positivity) (by linear_combination s ^ 2 * cc_double p))
  have L : ∀ s t : ℝ, 0 < s → 0 < t → Tendsto (fun n : ℕ => log (s * aa (t / 2 ^ n)) - log (2 ^ n)) atTop (𝓝 (log s - log t)) := by
    intro s t s0 t0
    --> s0✝ : 0 < s✝;  t0✝ : 0 < t✝;  h : At (s✝ * aa t✝) (s✝ * cc t✝) s' t' δ
    --> H : ∀ (n : ℕ), At (s✝ * aa (t✝ / 2 ^ n)) (s✝ * cc (t✝ / 2 ^ n)) s' (t' / 2 ^ n) δ
    have T : Tendsto (fun n : ℕ => (2 : ℝ) ^ n / t) atTop atTop := (tendsto_pow_atTop_atTop_of_one_lt one_lt_two).atTop_div_const t0
    have Z := (squeeze_zero_norm' (f := fun n : ℕ => log (aa (2 ^ n / t))) ((T.eventually_ge_atTop 1).mono fun n hn => log_aa hn)
      (by simpa using (tendsto_exp_neg_atTop_nhds_zero.comp (T.const_mul_atTop pi_pos)).const_mul 9)).const_add (log s - log t)
    --> Z : Tendsto (fun x => log s - log t + log (aa (2 ^ x / t))) atTop (𝓝 (log s - log t + 0))
    rw [add_zero] at Z
    --> Z : Tendsto (fun x => log s - log t + log (aa (2 ^ x / t))) atTop (𝓝 (log s - log t))
    refine Z.congr fun n => ?_
    --> n : ℕ  ⊢ log s - log t + log (aa (2 ^ n / t)) = log (s * aa (t / 2 ^ n)) - log (2 ^ n)
    have p : 0 < 2 ^ n / t := by positivity
    have := aa_pos p
    --> this : 0 < aa (2 ^ n / t)
    rw [← inv_div (2 ^ n), aa_inv p, log_mul, log_mul, log_div]; /-> ⊢ log s - log t + log (aa (2 ^ n / t)) = log s + (log (2 ^ n) - log t + log (aa (2 ^ n / t))) - log (2 ^ n) -/ ring
    --> ⊢ 2 ^ n ≠ 0
    all_goals positivity
  exact le_of_tendsto' ((L s t s0 t0).sub (L s' t' s0' t0')).abs fun n => by simpa using (H n).1.2.2

/-- What the numerical check establishes about one side of a pair. -/
structure Side (η t : ℝ) (a c : ℕ → ℝ) : Prop where
  bd : ∀ n, n ≤ 16 → a n ≤ 4 ∧ 0 < c n ∧ c n ≤ 4
  top : Nr (a 16) √t η
  lin : ∀ n, n < 16 → Nr (a n) (a (n + 1) + c (n + 1)) η
  quad : ∀ n, n < 16 → Nr (c n * c n) (4 * (a (n + 1) * c (n + 1))) η
  small : c 16 ^ 2 ≤ η
  big : 1 / 8 ≤ c 0

lemma Side.down {η t a c} (h : Side η t a c) {τ δ : ℝ} (t1 : 1 ≤ τ * 2 ^ 16) (q : exp (-(π * (τ * 2 ^ 16))) ≤ η)
    (hc : |log (c 16) - (log √t + log 4 - π * τ * 2 ^ 15)| ≤ δ) (n) (hn : n ≤ 16) : At (a n) (c n) √t (τ * 2 ^ n) (δ + 26 * η) := by
  have s0 := h.top.2.1
  --> s0 : 0 < √t
  have e0 := (exp_pos _).le.trans q
  --> e0 : 0 ≤ η
  have d0 := (abs_nonneg _).trans hc
  --> d0 : 0 ≤ δ
  have t0 : 0 < τ := by linarith
  have T0 : 0 < τ * 2 ^ 16 := by linarith
  have H : ∀ j n : ℕ, n + j = 16 → At (a n) (c n) √t (τ * 2 ^ n) (δ + (10 + j) * η) := by
    intro j
    --> j : ℕ  ⊢ ∀ (n : ℕ), n + j = 16 → At (a n) (c n) (√t) (τ * 2 ^ n) (δ + (10 + ↑j) * η)
    induction j with
    | zero =>
      --> ⊢ ∀ (n : ℕ), n + 0 = 16 → At (a n) (c n) (√t) (τ * 2 ^ n) (δ + (10 + ↑0) * η)
      intro n hn; obtain rfl : n = 16 := hn
      --> ⊢ At (a 16) (c 16) (√t) (τ * 2 ^ 16) (δ + (10 + ↑0) * η)
      obtain ⟨l, u⟩ := cc_bd t1
      --> l : 4 * rexp (-(π * (τ * 2 ^ 16)) / 2) ≤ cc (τ * 2 ^ 16)
      --> u : cc (τ * 2 ^ 16) ≤ 4 * rexp (-(π * (τ * 2 ^ 16)) / 2) * (1 + 9 * rexp (-(π * (τ * 2 ^ 16))))
      have l := log_le_log (by positivity) l
      --> l : log (4 * rexp (-(π * (τ * 2 ^ 16)) / 2)) ≤ log (cc (τ * 2 ^ 16))
      have u := log_le_log (cc_pos T0) u
      --> u : log (cc (τ * 2 ^ 16)) ≤ log (4 * rexp (-(π * (τ * 2 ^ 16)) / 2) * (1 + 9 * rexp (-(π * (τ * 2 ^ 16)))))
      rw [log_mul (by positivity) (by positivity)] at l u
      --> l : log 4 + log (rexp (-(π * (τ * 2 ^ 16)) / 2)) ≤ log (cc (τ * 2 ^ 16))
      --> u : log (cc (τ * 2 ^ 16)) ≤ log (4 * rexp (-(π * (τ * 2 ^ 16)) / 2)) + log (1 + 9 * rexp (-(π * (τ * 2 ^ 16))))
      rw [log_mul (by positivity) (by positivity)] at u
      --> u : log (cc (τ * 2 ^ 16)) ≤ log 4 + log (rexp (-(π * (τ * 2 ^ 16)) / 2)) + …
      rw [log_exp] at l u
      --> l : log 4 + -(π * (τ * 2 ^ 16)) / 2 ≤ log (cc (τ * 2 ^ 16))
      --> u : log (cc (τ * 2 ^ 16)) ≤ log 4 + -(π * (τ * 2 ^ 16)) / 2 + log (1 + 9 * rexp (-(π * (τ * 2 ^ 16))))
      have v := log_le_sub_one_of_pos (x := 1 + 9 * exp (-(π * (τ * 2 ^ 16)))) (by positivity)
      --> v : log (1 + 9 * rexp (-(π * (τ * 2 ^ 16)))) ≤ 1 + 9 * rexp (-(π * (τ * 2 ^ 16))) - 1
      have w := abs_le.1 (log_aa t1); have x := abs_le.1 h.top.2.2; have y := abs_le.1 hc
      --> w : -(9 * rexp (-(π * (τ * 2 ^ 16)))) ≤ log (aa (τ * 2 ^ 16)) ∧ log (aa (τ * 2 ^ 16)) ≤ 9 * rexp (-(π * (τ * 2 ^ 16)))
      --> x : -η ≤ log (a 16) - log √t ∧ log (a 16) - log √t ≤ η
      --> y : -δ ≤ log (c 16) - (log √t + log 4 - π * τ * 2 ^ 15) ∧ log (c 16) - (log √t + log 4 - π * τ * 2 ^ 15) ≤ δ
      refine ⟨⟨h.top.1, mul_pos s0 (aa_pos T0), ?_⟩, (h.bd 16 le_rfl).2.1, mul_pos s0 (cc_pos T0), ?_⟩
      --> ⊢ |log (a 16) - log (√t * aa (τ * 2 ^ 16))| ≤ δ + (10 + ↑0) * η
      · rw [log_mul s0.ne' (aa_pos T0).ne', abs_le]; push_cast; /-> ⊢ -(δ + (10 + 0) * η) ≤ log (a 16) - (log √t + log (aa (τ * 2 ^ 16))) ∧ log (a 16) - (log √t + log (aa (τ * 2 ^ 16))) ≤ δ + (10 + 0) * η -/ constructor <;> linarith [w.1, w.2, x.1, x.2]
      --> ⊢ |log (c 16) - log (√t * cc (τ * 2 ^ 16))| ≤ δ + (10 + ↑0) * η
      · rw [log_mul s0.ne' (cc_pos T0).ne', abs_le]; push_cast; constructor
        --> ⊢ -(δ + (10 + 0) * η) ≤ log (c 16) - (log √t + log (cc (τ * 2 ^ 16)))
        · linear_combination y.1 + u + v + 9 * q + e0
        --> ⊢ log (c 16) - (log √t + log (cc (τ * 2 ^ 16))) ≤ δ + (10 + 0) * η
        · linear_combination y.2 + l + 10 * e0
    | succ j ih =>
      --> ih : ∀ (n : ℕ), n + j = 16 → At (a n) (c n) (√t) (τ * 2 ^ n) (δ + (10 + ↑j) * η)
      --> ⊢ ∀ (n : ℕ), n + (j + 1) = 16 → At (a n) (c n) (√t) (τ * 2 ^ n) (δ + (10 + ↑(j + 1)) * η)
      intro n hn
      --> hn✝ : n✝ ≤ 16;  hn : n + (j + 1) = 16
      have := ih (n + 1) (by omega)
      --> this : At (a (n + 1)) (c (n + 1)) (√t) (τ * 2 ^ (n + 1)) (δ + (10 + ↑j) * η)
      rw [show τ * 2 ^ (n + 1) = 2 * (τ * 2 ^ n) by ring] at this
      --> this : At (a (n + 1)) (c (n + 1)) (√t) (2 * (τ * 2 ^ n)) (δ + (10 + ↑j) * η)
      convert this.half s0 (by positivity) (h.bd n (by omega)).2.1 (h.lin n (by omega)) (h.quad n (by omega)) using 1
      --> ⊢ δ + (10 + ↑(j + 1)) * η = η + (δ + (10 + ↑j) * η)
      push_cast; /-> ⊢ δ + (10 + (↑j + 1)) * η = η + (δ + (10 + ↑j) * η) -/ ring
  have := H (16 - n) n (by omega)
  --> this : At (a n) (c n) (√t) (τ * 2 ^ n) (δ + (10 + ↑(16 - n)) * η)
  have l : δ + (10 + (16 - n : ℕ)) * η ≤ δ + 26 * η := by gcongr; norm_cast; /-> ⊢ 10 + (16 - n) ≤ 26 -/ omega
  exact ⟨this.1.mono l, this.2.mono l⟩

lemma Side.exists {η t a c} (h : Side η t a c) (e1 : η ≤ 1e-20) (ht : 0.7 ≤ t) :
    ∃ τ, 0 < τ ∧ log (c 16) = log √t + log 4 - π * τ * 2 ^ 15 ∧ ∀ n, n ≤ 16 → At (a n) (c n) √t (τ * 2 ^ n) (26 * η) := by
  obtain ⟨τ, e⟩ : ∃ τ, log (c 16) = log √t + log 4 - π * τ * 2 ^ 15 := ⟨(log √t + log 4 - log (c 16)) / (π * 2 ^ 15), by field_simp; /-> ⊢ log (c 16) = log √t + log 4 - (log √t + log 4 - log (c 16)) -/ ring⟩
  have s0 := h.top.2.1
  --> s0 : 0 < √t
  have l : 0 ≤ log √t + log 4 := by
    rw [← log_mul s0.ne' (by simp)]; apply log_nonneg; /-> ⊢ 1 ≤ √t * 4 -/ nlinarith [sq_sqrt (x := t) (by linarith)]
  have q : exp (-(π * (τ * 2 ^ 16))) ≤ η := le_trans (by
    --> ⊢ rexp (-(π * (τ * 2 ^ 16))) ≤ c 16 ^ 2
    rw [← le_log_iff_exp_le (pow_pos (h.bd 16 le_rfl).2.1 2), log_pow, e]; push_cast; linarith) h.small
  have t1 : 1 ≤ τ * 2 ^ 16 := by
    by_contra k
    --> k : ¬1 ≤ τ * 2 ^ 16  ⊢ False
    have a : exp (-1 / 2) ^ 8 ≤ exp (-(π * (τ * 2 ^ 16))) := by rw [← exp_nat_mul, exp_le_exp]; push_cast; /-> ⊢ 8 * (-1 / 2) ≤ -(π * (τ * 2 ^ 16)) -/ nlinarith [pi_le_four, pi_pos]
    have b : (1 / 2 : ℝ) ^ 8 ≤ exp (-1 / 2) ^ 8 := by gcongr; /-> ⊢ 1 / 2 ≤ rexp (-1 / 2) -/ linarith [add_one_le_exp (-1 / 2)]
    exact absurd (b.trans (a.trans (q.trans e1))) (by norm_num)
  exact ⟨τ, by linarith, e, fun n hn => by simpa using h.down (δ := 0) t1 q (by simp [e]) n hn⟩

lemma Side.nome {η t a c a' c'} (h : Side η t a c) (h' : Side η t⁻¹ a' c') (e1 : η ≤ 1e-20) (ht : 0.7 ≤ t) (ht' : 0.7 ≤ t⁻¹)
    (m1 : Nr (a 0) (a' 0) η) (m2 : |c 0 + a' 0 - 2 * a' 1| ≤ η) : |log (c 16) - (log √t + log 4 - π * t * 2 ^ 15)| ≤ 1e10 * η := by
  obtain ⟨τ, p, e, A⟩ := h.exists e1 ht
  --> τ : ℝ;  p : 0 < τ;  e : log (c 16) = log √t + log 4 - π * τ * 2 ^ 15
  --> A : ∀ n ≤ 16, At (a n) (c n) (√t) (τ * 2 ^ n) (26 * η)
  obtain ⟨τ', p', -, B⟩ := h'.exists e1 ht'
  --> τ' : ℝ;  p' : 0 < τ';  B : ∀ n ≤ 16, At (a' n) (c' n) (√t⁻¹) (τ' * 2 ^ n) (26 * η)
  have e0 := (abs_nonneg _).trans m2
  --> e0 : 0 ≤ η
  have t0 : 0 < t := by linarith
  have A0 := A 0 (by simp); have B0 := (B 0 (by simp)).1; have B1 := (B 1 (by simp)).1
  --> A0 : At (a 0) (c 0) (√t) (τ * 2 ^ 0) (26 * η);  B0 : Nr (a' 0) (√t⁻¹ * aa (τ' * 2 ^ 0)) (26 * η)
  --> B1 : Nr (a' 1) (√t⁻¹ * aa (τ' * 2 ^ 1)) (26 * η)
  rw [pow_zero, mul_one] at A0 B0
  --> A0 : At (a 0) (c 0) (√t) τ (26 * η);  B0 : Nr (a' 0) (√t⁻¹ * aa τ') (26 * η)
  rw [pow_one, mul_comm τ'] at B1
  --> B1 : Nr (a' 1) (√t⁻¹ * aa (2 * τ')) (26 * η)
  have k1 : Nr (a 0) (√t⁻¹ / τ' * aa τ'⁻¹) (η + 26 * η) := by
    convert m1.trans B0 using 1; rw [aa_inv p']; /-> ⊢ √t⁻¹ / τ' * (τ' * aa τ') = √t⁻¹ * aa τ' -/ field_simp
  have k2 : Nr (c 0) (√t⁻¹ / τ' * cc τ'⁻¹) (2 * (5000 * η)) := by
    refine .of_abs (h.bd 0 (by simp)).2.1 ?_ (by linarith)
    --> ⊢ |c 0 - √t⁻¹ / τ' * cc τ'⁻¹| ≤ 5000 * η * c 0
    have x := abs_le.1 (B0.abs4 (by linarith) (h'.bd 0 (by simp)).1)
    --> x : -(8 * (26 * η)) ≤ a' 0 - √t⁻¹ * aa τ' ∧ a' 0 - √t⁻¹ * aa τ' ≤ 8 * (26 * η)
    have y := abs_le.1 (B1.abs4 (by linarith) (h'.bd 1 (by simp)).1)
    --> y : -(8 * (26 * η)) ≤ a' 1 - √t⁻¹ * aa (2 * τ') ∧ a' 1 - √t⁻¹ * aa (2 * τ') ≤ 8 * (26 * η)
    have z := abs_le.1 m2
    --> z : -η ≤ c 0 + a' 0 - 2 * a' 1 ∧ c 0 + a' 0 - 2 * a' 1 ≤ η
    have := mul_le_mul_of_nonneg_left h.big e0
    --> this : η * (1 / 8) ≤ η * c 0
    rw [cc_inv p', ← mul_assoc, div_mul_cancel₀ _ p'.ne', abs_le]
    --> ⊢ -(5000 * η * c 0) ≤ c 0 - √t⁻¹ * (2 * aa (2 * τ') - aa τ') ∧ c 0 - √t⁻¹ * (2 * aa (2 * τ') - aa τ') ≤ 5000 * η * c 0
    constructor <;> linarith [x.1, x.2, y.1, y.2, z.1, z.2]
  have C := At.compare (δ := 11000 * η) h.top.2.1 p (div_pos h'.top.2.1 p') (inv_pos.2 p')
    ⟨(A0.1.symm.trans k1).mono (by linarith), (A0.2.symm.trans k2).mono (by linarith)⟩
  --> C : |log √t - log τ - (log (√t⁻¹ / τ') - log τ'⁻¹)| ≤ 11000 * η
  have N : Nr t τ (11000 * η) := ⟨t0, p, by
    --> ⊢ |log t - log τ| ≤ 11000 * η
    convert C using 2; rw [log_div h'.top.2.1.ne' p'.ne', log_sqrt t0.le, log_sqrt (by positivity), log_inv, log_inv]; /-> ⊢ log t - log τ = log t / 2 - log τ - (-log t / 2 - log τ' - -log τ') -/ ring⟩
  have t2 : t ≤ 1.5 := by have := (le_inv_comm₀ (by norm_num) t0).1 ht'; /-> this : t ≤ 0.7⁻¹ -/ linarith
  have D : |t - τ| ≤ 33000 * η := (N.abs (by linarith)).trans (by nlinarith)
  rw [e, show ∀ x : ℝ, x - π * τ * 2 ^ 15 - (x - π * t * 2 ^ 15) = π * 2 ^ 15 * (t - τ) from fun x => by ring, abs_mul, abs_of_pos (by positivity)]
  --> ⊢ π * 2 ^ 15 * |t - τ| ≤ 1e10 * η
  nlinarith [pi_le_four, abs_nonneg (t - τ)]

/-- Errors along a chain of squarings that is anchored at link 30. -/
lemma squarings {L r : ℕ → ℝ} (h : ∀ l, l < 33 → |2 * L l - L (l + 1)| ≤ r l) (m) (hm : m ≤ 33) :
    |L m| ≤ 8 * (|L 30| + ∑ l ∈ Finset.range 33, if (m ≤ l ∧ l < 30) ∨ (30 ≤ l ∧ l < m) then r l else 0) := by
  have r0 := fun l hl => (abs_nonneg _).trans (h l hl)
  --> r0 : ∀ l < 33, 0 ≤ r l
  rw [← Finset.sum_filter]
  --> ⊢ |L m| ≤ 8 * (|L 30| + ∑ a ∈ Finset.range 33 with m ≤ a ∧ a < 30 ∨ 30 ≤ a ∧ a < m, r a)
  rcases le_or_gt m 30 with k | k
  --> k : m ≤ 30
  · rw [show Finset.filter _ _ = Finset.Ico m 30 by ext l; simp; /-> l : ℕ  ⊢ l < 33 ∧ (m ≤ l ∧ l < 30 ∨ 30 ≤ l ∧ l < m) ↔ m ≤ l ∧ l < 30 -/ omega]
    --> ⊢ |L m| ≤ 8 * (|L 30| + ∑ a ∈ Finset.Ico m 30, r a)
    have : |L m| ≤ |L 30| + ∑ l ∈ Finset.Ico m 30, r l := by
      induction k using Nat.decreasingInduction with
      --> hm : 30 ≤ 33  ⊢ |L 30| ≤ |L 30| + ∑ l ∈ Finset.Ico 30 30, r l
      | self => simp
      | of_succ l hl ih =>
        --> l : ℕ;  hl : l < 30;  ih : l + 1 ≤ 33 → |L (l + 1)| ≤ |L 30| + ∑ l ∈ Finset.Ico (l + 1) 30, r l
        --> hm : l ≤ 33  ⊢ |L l| ≤ |L 30| + ∑ l ∈ Finset.Ico l 30, r l
        rw [Finset.sum_eq_sum_Ico_succ_bot hl]
        --> ⊢ |L l| ≤ |L 30| + (r l + ∑ k ∈ Finset.Ico (l + 1) 30, r k)
        have := abs_sub_abs_le_abs_sub (2 * L l) (L (l + 1))
        --> this : |2 * L l| - |L (l + 1)| ≤ |2 * L l - L (l + 1)|
        rw [abs_mul, abs_two] at this; /-> this : 2 * |L l| - |L (l + 1)| ≤ |2 * L l - L (l + 1)| -/ linarith [ih (by omega), h l (by omega), abs_nonneg (L l)]
    linarith [abs_nonneg (L m)]
  --> k : 30 < m
  rw [show Finset.filter _ _ = Finset.Ico 30 m by ext l; simp; /-> l : ℕ  ⊢ l < 33 ∧ (m ≤ l ∧ l < 30 ∨ 30 ≤ l ∧ l < m) ↔ 30 ≤ l ∧ l < m -/ omega]
  --> ⊢ |L m| ≤ 8 * (|L 30| + ∑ a ∈ Finset.Ico 30 m, r a)
  have u : ∀ l, l < 33 → |L (l + 1)| ≤ 2 * |L l| + r l := fun l hl => by
    --> l : ℕ;  hl : l < 33  ⊢ |L (l + 1)| ≤ 2 * |L l| + r l
    have := abs_sub_abs_le_abs_sub (L (l + 1)) (2 * L l)
    --> this : |L (l + 1)| - |2 * L l| ≤ |L (l + 1) - 2 * L l|
    rw [abs_mul, abs_two, abs_sub_comm] at this; /-> this : |L (l + 1)| - 2 * |L l| ≤ |2 * L l - L (l + 1)| -/ linarith [h l hl]
  have a := u 30 (by simp); have b := u 31 (by simp); have c := u 32 (by simp)
  --> a : |L (30 + 1)| ≤ 2 * |L 30| + r 30;  b : |L (31 + 1)| ≤ 2 * |L 31| + r 31
  --> c : |L (32 + 1)| ≤ 2 * |L 32| + r 32
  simp only [Nat.reduceAdd] at a b c
  --> a : |L 31| ≤ 2 * |L 30| + r 30;  b : |L 32| ≤ 2 * |L 31| + r 31;  c : |L 33| ≤ 2 * |L 32| + r 32
  interval_cases m <;> simp [Finset.sum_Ico_eq_sum_range, Finset.sum_range_succ] <;>
    linarith [r0 30 (by simp), r0 31 (by simp), r0 32 (by simp), abs_nonneg (L 30)]

/-- `t` on side 0, and `1 / t` on side 1. -/
def ts (t : ℝ) (o : ℕ) : ℝ := if o = 0 then t else t⁻¹
lemma ts_other (t) {o : ℕ} (h : o < 2) : ts t (1 - o) = (ts t o)⁻¹ := by interval_cases o <;> simp [ts]

/-- The unknown that multiplies term `k` of octave `n` on side `o`, and that term's other factor. -/
def yvar (n k o : ℕ) : ℕ := if k = 0 then 2 * (23 + n) + o else if k = 1 then 2 * (8 + (15 - n)) + (1 - o) else 0
def zval (x : ℕ → ℝ) (n k o : ℕ) : ℝ := if n < o ∨ (k ≠ 0 ∧ 15 < n) then 0 else
  if k = 0 then (if n ≤ 16 then x (2 * (42 + n) + o) else 0) - x (150 + (1 - o)) / 2 ^ n else
  if k = 1 then 2 * x (2 * (59 + (n + 1)) + o) - x (2 * (59 + n) + o) - x (150 + o) else 2 * (x (2 * (59 + n) + o) - x (150 + o))
def ytrue (t : ℝ) (k : ℕ) : ℝ := if k = 0 then yy t else if k = 1 then yy t⁻¹ else 1
def ztrue (t : ℝ) (k : ℕ) : ℝ := if k = 0 then cc t - t⁻¹ else if k = 1 then 2 * aa (2 * t) - aa t - 1 else 2 * (aa t - 1)

/-- What the numerical check establishes about a pair's unknowns. `r` bounds the residuals of the squarings. -/
structure Pair (η t : ℝ) (x : ℕ → ℝ) (r : ℕ → ℝ) : Prop where
  e1 : η ≤ 1e-20
  eq : exp (-(π * (0.7 * 2 ^ 16))) ≤ η
  t1 : ∀ o, o < 2 → 0.7 ≤ ts t o
  one : |x 0 - 1| ≤ η
  side : ∀ o, o < 2 → Side η (ts t o) (fun n => x (2 * (59 + n) + o)) fun n => x (2 * (42 + n) + o)
  m1 : ∀ o, o < 2 → Nr (x (118 + o)) (x (118 + (1 - o))) η
  m2 : ∀ o, o < 2 → |x (84 + o) + x (118 + (1 - o)) - 2 * x (120 + (1 - o))| ≤ η
  root : ∀ o, o < 2 → |400 * log (x (76 + o)) - 81 * (log (x (116 + o)) - log √(ts t o) - log 4)| ≤ 1e5 * η
  pos : ∀ v, v < 152 → 0 < x v
  sq : ∀ o, o < 2 → ∀ l, l < 33 → |2 * log (x (2 * (8 + l) + o)) - log (x (2 * (8 + (l + 1)) + o))| ≤ 8 * r (2 * (8 + l) + o) + η
  r1 : ∀ e, e < 114 → r e ≤ 2e-6

def yerr (r : ℕ → ℝ) (v : ℕ) : ℝ := ∑ l ∈ Finset.range 33,
  if v ≠ 0 ∧ ((v / 2 ≤ 8 + l ∧ l < 30) ∨ (30 ≤ l ∧ 8 + l < v / 2)) then r (2 * (8 + l) + v % 2) else 0

section
variable {η t : ℝ} {x r : ℕ → ℝ} (h : Pair η t x r)
include h

lemma Pair.e0 : 0 ≤ η := (abs_nonneg _).trans h.one
lemma Pair.nome {o : ℕ} (ho : o < 2) : |log (x (116 + o)) - (log √(ts t o) + log 4 - π * ts t o * 2 ^ 15)| ≤ 1e10 * η :=
  (h.side o ho).nome (ts_other t ho ▸ h.side (1 - o) (by omega)) h.e1 (h.t1 o ho) (ts_other t ho ▸ h.t1 (1 - o) (by omega)) (h.m1 o ho) (h.m2 o ho)

lemma Pair.y_near (hd : separation = 0.45) {o m : ℕ} (ho : o < 2) (hm : m ≤ 33) :
    |x (2 * (8 + m) + o) - yy (ts t o * 2 ^ m / 2 ^ 15)| ≤ (1e12 * η + 128 * yerr r (2 * (8 + m) + o)) * x (2 * (8 + m) + o) := by
  have e0 := h.e0
  --> e0 : 0 ≤ η
  have S := squarings (L := fun l => log (x (2 * (8 + l) + o)) - log (yy (ts t o * 2 ^ l / 2 ^ 15)))
    (r := fun l => 8 * r (2 * (8 + l) + o) + η) (fun l hl => by
      --> l : ℕ;  hl : l < 33
      --> ⊢ |2 * (log (x (2 * (8 + l) + o)) - log (yy (ts t o * 2 ^ l / 2 ^ 15))) - (log (x (2 * (8 + (l + 1)) + o)) - log (yy (ts t o * 2 ^ (l + 1) / 2 ^ 15)))| ≤ 8 * r (2 * (8 + l) + o) + η
      convert h.sq o ho l hl using 2; simp only [yy, log_exp]; ring) m hm
  --> S : |log (x (2 * (8 + m) + o)) - log (yy (ts t o * 2 ^ m / 2 ^ 15))| ≤ 8 * (|log (x (2 * (8 + 30) + o)) - log (yy (ts t o * 2 ^ 30 / 2 ^ 15))| + ∑ l ∈ Finset.range 33, if m ≤ l ∧ l < 30 ∨ 30 ≤ l ∧ l < m then 8 * r (2 * (8 + l) + o) + η else 0)
  have A : |log (x (76 + o)) - log (yy (ts t o * 2 ^ 30 / 2 ^ 15))| ≤ 1e10 * η := by
    have a := abs_le.1 (h.nome ho); have b := abs_le.1 (h.root o ho)
    --> a : -(1e10 * η) ≤ log (x (116 + o)) - (log √(ts t o) + log 4 - π * ts t o * 2 ^ 15) ∧ log (x (116 + o)) - (log √(ts t o) + log 4 - π * ts t o * 2 ^ 15) ≤ 1e10 * η
    --> b : -(1e5 * η) ≤ 400 * log (x (76 + o)) - 81 * (log (x (116 + o)) - log √(ts t o) - log 4) ∧ 400 * log (x (76 + o)) - 81 * (log (x (116 + o)) - log √(ts t o) - log 4) ≤ 1e5 * η
    rw [yy, log_exp, hd, abs_le]; /-> ⊢ -(1e10 * η) ≤ log (x (76 + o)) - -(π * 0.45 ^ 2 * (ts t o * 2 ^ 30 / 2 ^ 15)) ∧ log (x (76 + o)) - -(π * 0.45 ^ 2 * (ts t o * 2 ^ 30 / 2 ^ 15)) ≤ 1e10 * η -/ constructor <;> linarith [a.1, a.2, b.1, b.2]
  have B : (∑ l ∈ Finset.range 33, if (m ≤ l ∧ l < 30) ∨ (30 ≤ l ∧ l < m) then 8 * r (2 * (8 + l) + o) + η else 0) ≤
      8 * yerr r (2 * (8 + m) + o) + ∑ l ∈ Finset.range 33, η := by
    rw [yerr, Finset.mul_sum, ← Finset.sum_add_distrib, show (2 * (8 + m) + o) % 2 = o by omega]
    --> ⊢ … ≤ ∑ x ∈ Finset.range 33, ((8 * if 2 * (8 + m) + o ≠ 0 ∧ ((2 * (8 + m) + o) / 2 ≤ 8 + x ∧ x < 30 ∨ 30 ≤ x ∧ 8 + x < (2 * (8 + m) + o) / 2) then r (2 * (8 + x) + o) else 0) + η)
    refine Finset.sum_le_sum fun l _ => ?_
    --> l : ℕ;  x✝ : l ∈ Finset.range 33
    --> ⊢ (if m ≤ l ∧ l < 30 ∨ 30 ≤ l ∧ l < m then 8 * r (2 * (8 + l) + o) + η else 0) ≤ (8 * if 2 * (8 + m) + o ≠ 0 ∧ ((2 * (8 + m) + o) / 2 ≤ 8 + l ∧ l < 30 ∨ 30 ≤ l ∧ 8 + l < (2 * (8 + m) + o) / 2) then r (2 * (8 + l) + o) else 0) + η
    split_ifs <;> first | omega | linarith
  have C : yerr r (2 * (8 + m) + o) ≤ ∑ l ∈ Finset.range 33, 2e-6 := Finset.sum_le_sum fun l hl => by
    --> l : ℕ;  hl : l ∈ Finset.range 33
    --> ⊢ (if 2 * (8 + m) + o ≠ 0 ∧ ((2 * (8 + m) + o) / 2 ≤ 8 + l ∧ l < 30 ∨ 30 ≤ l ∧ 8 + l < (2 * (8 + m) + o) / 2) then r (2 * (8 + l) + (2 * (8 + m) + o) % 2) else 0) ≤ 2e-6
    have := Finset.mem_range.1 hl
    --> this : l < 33
    split_ifs; /-> h✝ : 2 * (8 + m) + o ≠ 0 ∧ ((2 * (8 + m) + o) / 2 ≤ 8 + l ∧ l < 30 ∨ 30 ≤ l ∧ 8 + l < (2 * (8 + m) + o) / 2)  ⊢ r (2 * (8 + l) + (2 * (8 + m) + o) % 2) ≤ 2e-6 -/ exacts [h.r1 _ (by omega), by norm_num]
  simp only [Finset.sum_const, Finset.card_range, nsmul_eq_mul, Nat.cast_ofNat] at B C
  --> B : … ≤ 8 * yerr r (2 * (8 + m) + o) + 33 * η;  C : yerr r (2 * (8 + m) + o) ≤ 33 * 2e-6
  have N : Nr (x (2 * (8 + m) + o)) (yy (ts t o * 2 ^ m / 2 ^ 15)) (5e11 * η + 64 * yerr r (2 * (8 + m) + o)) :=
    ⟨h.pos _ (by omega), yy_pos _, by simp only [Nat.reduceAdd, Nat.reduceMul] at S; /-> S : … ≤ 8 * (|log (x (76 + o)) - log (yy (ts t o * 2 ^ 30 / 2 ^ 15))| + …)  ⊢ |log (x (2 * (8 + m) + o)) - log (yy (ts t o * 2 ^ m / 2 ^ 15))| ≤ 5e11 * η + 64 * yerr r (2 * (8 + m) + o) -/ linarith⟩
  exact (N.abs (by linarith [h.e1])).trans (le_of_eq (by ring))

lemma Pair.z_near {n k o : ℕ} (ho : o < 2) (hn : o ≤ n) :
    |zval x n k o - √(ts t o) * ztrue (ts t o * 2 ^ n) k| ≤ 1e12 * η := by
  have e0 := h.e0; have e1 := h.e1; have t1 := h.t1 o ho
  --> e0 : 0 ≤ η;  e1 : η ≤ 1e-20;  t1 : 0.7 ≤ ts t o
  have t0 : 0 < ts t o := by linarith
  have S := h.side o ho
  --> S : Side η (ts t o) (fun n => x (2 * (59 + n) + o)) fun n => x (2 * (42 + n) + o)
  have s0 := S.top.2.1
  --> s0 : 0 < √(ts t o)
  have s2 : √(ts t o) ≤ 2 := by
    have := (le_inv_comm₀ (by norm_num) t0).1 (ts_other t ho ▸ h.t1 (1 - o) (by omega))
    --> this : ts t o ≤ 0.7⁻¹
    rw [sqrt_le_left zero_le_two]; /-> ⊢ ts t o ≤ 2 ^ 2 -/ linarith
  have big : ∀ n : ℕ, 16 ≤ n → 1 ≤ ts t o * 2 ^ n ∧ exp (-(π * (ts t o * 2 ^ n))) ≤ η := fun n hn => by
    --> hn✝ : o ≤ n✝;  hn : 16 ≤ n  ⊢ 1 ≤ ts t o * 2 ^ n ∧ rexp (-(π * (ts t o * 2 ^ n))) ≤ η
    have : 0.7 * 2 ^ 16 ≤ ts t o * 2 ^ n := by gcongr; /-> ⊢ 1 ≤ 2 -/ norm_num
    exact ⟨by linarith, le_trans (exp_le_exp.2 (neg_le_neg (mul_le_mul_of_nonneg_left this pi_pos.le))) h.eq⟩
  have D := S.down (big 16 le_rfl).1 (big 16 le_rfl).2 (h.nome ho)
  --> D : ∀ n ≤ 16, At (x (2 * (59 + n) + o)) (x (2 * (42 + n) + o)) (√(ts t o)) (ts t o * 2 ^ n) (1e10 * η + 26 * η)
  have A := fun n hn => abs_le.1 ((D n hn).1.abs4 (by linarith) (S.bd n hn).1)
  --> A : ∀ n ≤ 16, -(8 * (1e10 * η + 26 * η)) ≤ x (2 * (59 + n) + o) - √(ts t o) * aa (ts t o * 2 ^ n) ∧ x (2 * (59 + n) + o) - √(ts t o) * aa (ts t o * 2 ^ n) ≤ 8 * (1e10 * η + 26 * η)
  have A' : ∀ n, 16 ≤ n → √(ts t o) ≤ √(ts t o) * aa (ts t o * 2 ^ n) ∧ √(ts t o) * aa (ts t o * 2 ^ n) ≤ √(ts t o) + 18 * η := fun n hn => by
    --> hn✝ : o ≤ n✝;  hn : 16 ≤ n
    --> ⊢ √(ts t o) ≤ √(ts t o) * aa (ts t o * 2 ^ n) ∧ √(ts t o) * aa (ts t o * 2 ^ n) ≤ √(ts t o) + 18 * η
    have : aa (ts t o * 2 ^ n) ≤ 1 + 9 * η := by linarith [aa_le (big n hn).1, (big n hn).2]
    exact ⟨le_mul_of_one_le_right s0.le (aa_ge (by positivity)), by nlinarith⟩
  have C : |(if n ≤ 16 then x (2 * (42 + n) + o) else 0) - √(ts t o) * cc (ts t o * 2 ^ n)| ≤ 1e11 * η := by
    split_ifs with l
    --> l : n ≤ 16  ⊢ |x (2 * (42 + n) + o) - √(ts t o) * cc (ts t o * 2 ^ n)| ≤ 1e11 * η
    · exact ((D n l).2.abs4 (by linarith) (S.bd n l).2.2).trans (by linarith)
    --> l : ¬n ≤ 16  ⊢ |0 - √(ts t o) * cc (ts t o * 2 ^ n)| ≤ 1e11 * η
    obtain ⟨m, rfl⟩ : ∃ m, n = m + 1 := ⟨n - 1, by omega⟩
    --> ⊢ |0 - √(ts t o) * cc (ts t o * 2 ^ (m + 1))| ≤ 1e11 * η
    have b := (big (m + 1) (by omega)).1
    --> b : 1 ≤ ts t o * 2 ^ (m + 1)
    have : cc (ts t o * 2 ^ (m + 1)) ≤ 4 * η * (1 + 9 * (1 / 4)) := (cc_bd b).2.trans (by
      --> ⊢ 4 * rexp (-(π * (ts t o * 2 ^ (m + 1))) / 2) * (1 + 9 * rexp (-(π * (ts t o * 2 ^ (m + 1))))) ≤ 4 * η * (1 + 9 * (1 / 4))
      gcongr; /-> ⊢ rexp (-(π * (ts t o * 2 ^ (m + 1))) / 2) ≤ η -/ exacts [le_trans (le_of_eq (by congr 1; ring)) (big m (by omega)).2, q_small b])
    rw [zero_sub, abs_neg, abs_of_pos (mul_pos s0 (cc_pos (by positivity)))]; /-> ⊢ √(ts t o) * cc (ts t o * 2 ^ (m + 1)) ≤ 1e11 * η -/ nlinarith
  have T : |x (150 + o) - √(ts t o)| ≤ 8 * η := S.top.abs4 (by linarith) (S.bd 16 le_rfl).1
  have T' : |x (150 + (1 - o)) / 2 ^ n - √(ts t o) * (ts t o * 2 ^ n)⁻¹| ≤ 8 * η := by
    have S' := h.side (1 - o) (by omega)
    --> S' : Side η (ts t (1 - o)) (fun n => x (2 * (59 + n) + (1 - o))) fun n => x (2 * (42 + n) + (1 - o))
    rw [mul_inv, ← mul_assoc, ← div_eq_mul_inv, ← div_eq_mul_inv, sqrt_div_self, ← sqrt_inv, ← ts_other t ho, ← sub_div, abs_div]
    --> ⊢ |x (150 + (1 - o)) - √(ts t (1 - o))| / |2 ^ n| ≤ 8 * η
    exact (div_le_self (abs_nonneg _) ((one_le_pow₀ one_le_two).trans (le_abs_self _))).trans (S'.top.abs4 (by linarith) (S'.bd 16 le_rfl).1)
  rw [abs_le] at C T T' ⊢
  --> C : -(1e11 * η) ≤ … ∧ (if n ≤ 16 then x (2 * (42 + n) + o) else 0) - √(ts t o) * cc (ts t o * 2 ^ n) ≤ 1e11 * η
  --> T : -(8 * η) ≤ x (150 + o) - √(ts t o) ∧ x (150 + o) - √(ts t o) ≤ 8 * η
  --> T' : -(8 * η) ≤ … ∧ x (150 + (1 - o)) / 2 ^ n - √(ts t o) * (ts t o * 2 ^ n)⁻¹ ≤ 8 * η
  --> ⊢ -(1e12 * η) ≤ … ∧ zval x n k o - √(ts t o) * ztrue (ts t o * 2 ^ n) k ≤ 1e12 * η
  unfold zval ztrue
  rw [show 2 * (ts t o * 2 ^ n) = ts t o * 2 ^ (n + 1) by ring]
  by_cases k0 : k = 0
  --> k0 : k = 0  ⊢ (long)
  · rw [if_neg (by omega), if_pos k0, if_pos k0]; /-> ⊢ -(1e12 * η) ≤ (if n ≤ 16 then x (2 * (42 + n) + o) else 0) - x (150 + (1 - o)) / 2 ^ n - √(ts t o) * (cc (ts t o * 2 ^ n) - (ts t o * 2 ^ n)⁻¹) ∧ (if n ≤ 16 then x (2 * (42 + n) + o) else 0) - x (150 + (1 - o)) / 2 ^ n - √(ts t o) * (cc (ts t o * 2 ^ n) - (ts t o * 2 ^ n)⁻¹) ≤ 1e12 * η -/ constructor <;> linarith [C.1, C.2, T'.1, T'.2]
  --> k0 : ¬k = 0  ⊢ (long)
  rw [if_neg k0, if_neg k0]
  rcases le_or_gt n 15 with l | l
  --> l : n ≤ 15  ⊢ (long)
  · obtain ⟨a, b⟩ := A n (by omega); obtain ⟨c, d⟩ := A (n + 1) (by omega)
    --> a : -(8 * (1e10 * η + 26 * η)) ≤ x (2 * (59 + n) + o) - √(ts t o) * aa (ts t o * 2 ^ n)
    --> b : x (2 * (59 + n) + o) - √(ts t o) * aa (ts t o * 2 ^ n) ≤ 8 * (1e10 * η + 26 * η)
    --> c : -(8 * (1e10 * η + 26 * η)) ≤ x (2 * (59 + (n + 1)) + o) - √(ts t o) * aa (ts t o * 2 ^ (n + 1))
    --> d : x (2 * (59 + (n + 1)) + o) - √(ts t o) * aa (ts t o * 2 ^ (n + 1)) ≤ 8 * (1e10 * η + 26 * η)
    --> ⊢ (long)
    rw [if_neg (by omega)]; split_ifs <;> constructor <;> linarith [T.1, T.2]
  --> l : 15 < n  ⊢ (long)
  · obtain ⟨a, b⟩ := A' n (by omega); obtain ⟨c, d⟩ := A' (n + 1) (by omega)
    --> a : √(ts t o) ≤ √(ts t o) * aa (ts t o * 2 ^ n)
    --> b : √(ts t o) * aa (ts t o * 2 ^ n) ≤ √(ts t o) + 18 * η
    --> c : √(ts t o) ≤ √(ts t o) * aa (ts t o * 2 ^ (n + 1))
    --> d : √(ts t o) * aa (ts t o * 2 ^ (n + 1)) ≤ √(ts t o) + 18 * η  ⊢ (long)
    rw [if_pos (by omega)]; /-> ⊢ (-(1e12 * η) ≤ 0 - √(ts t o) * if k = 1 then 2 * aa (ts t o * 2 ^ (n + 1)) - aa (ts t o * 2 ^ n) - 1 else 2 * (aa (ts t o * 2 ^ n) - 1)) ∧ (0 - √(ts t o) * if k = 1 then 2 * aa (ts t o * 2 ^ (n + 1)) - aa (ts t o * 2 ^ n) - 1 else 2 * (aa (ts t o * 2 ^ n) - 1)) ≤ 1e12 * η -/ split_ifs <;> constructor <;> linarith

/-- One term of the sum, as it is computed from the copies `w` of the unknowns. -/
lemma Pair.term (hd : separation = 0.45) {w : ℕ → ℝ} (hw : ∀ v, v < 152 → |w v - x v| ≤ η) (x4 : ∀ v, v < 152 → x v ≤ 4)
    {n k o : ℕ} (ho : o < 2) (hn : n ≤ 18) (h1 : yerr r (yvar n k o) * x (yvar n k o) * |zval w n k o * 2 ^ (n / 2)| ≤ η)
    (h2 : |zval w n k o * 2 ^ (n / 2)| ≤ 4096) :
    |w (yvar n k o) * (zval w n k o * 2 ^ (n / 2)) -
      if n < o then 0 else ytrue (ts t o * 2 ^ n) k * (√(ts t o) * ztrue (ts t o * 2 ^ n) k * 2 ^ (n / 2))| ≤ 1e17 * η := by
  have e0 := h.e0
  --> e0 : 0 ≤ η
  have t0 : 0 < ts t o := by linarith [h.t1 o ho]
  split_ifs with l
  --> l : n < o  ⊢ |w (yvar n k o) * (zval w n k o * 2 ^ (n / 2)) - 0| ≤ 1e17 * η
  · rw [zval, if_pos (.inl l)]; simp only [zero_mul, mul_zero, sub_zero, abs_zero]; /-> ⊢ 0 ≤ 1e17 * η -/ positivity
  --> l : ¬n < o  ⊢ |… - …| ≤ 1e17 * η
  have Z : |zval w n k o * 2 ^ (n / 2) - √(ts t o) * ztrue (ts t o * 2 ^ n) k * 2 ^ (n / 2)| ≤ (4 * η + 1e12 * η) * 2 ^ 9 := by
    rw [← sub_mul, abs_mul, abs_of_pos (a := 2 ^ _) (by positivity)]
    --> ⊢ |zval w n k o - √(ts t o) * ztrue (ts t o * 2 ^ n) k| * 2 ^ (n / 2) ≤ (4 * η + 1e12 * η) * 2 ^ 9
    refine mul_le_mul ((abs_sub_le _ _ _).trans (add_le_add ?_ (h.z_near ho (not_lt.1 l))))
      (pow_le_pow_right₀ one_le_two (by omega)) (by positivity) (by positivity)
    --> ⊢ |zval w n k o - zval x n k o| ≤ 4 * η
    have W := fun v hv => abs_le.1 (hw v hv)
    --> W : ∀ v < 152, -η ≤ w v - x v ∧ w v - x v ≤ η
    have a := W (150 + o) (by omega)
    --> a : -η ≤ w (150 + o) - x (150 + o) ∧ w (150 + o) - x (150 + o) ≤ η
    have b : |w (150 + (1 - o)) / 2 ^ n - x (150 + (1 - o)) / 2 ^ n| ≤ η := by
      rw [← sub_div, abs_div]
      --> ⊢ |w (150 + (1 - o)) - x (150 + (1 - o))| / |2 ^ n| ≤ η
      exact (div_le_self (abs_nonneg _) ((one_le_pow₀ one_le_two).trans (le_abs_self _))).trans (hw _ (by omega))
    have c := W (2 * (42 + n) + o) (by omega)
    --> c : -η ≤ w (2 * (42 + n) + o) - x (2 * (42 + n) + o) ∧ w (2 * (42 + n) + o) - x (2 * (42 + n) + o) ≤ η
    rw [abs_le] at b ⊢; unfold zval; split_ifs
    --> b : -η ≤ … ∧ w (150 + (1 - o)) / 2 ^ n - x (150 + (1 - o)) / 2 ^ n ≤ η;  h✝ : n < o ∨ k ≠ 0 ∧ 15 < n
    --> ⊢ -(4 * η) ≤ 0 - 0 ∧ 0 - 0 ≤ 4 * η
    · constructor <;> linarith
    --> b : -η ≤ … ∧ w (150 + (1 - o)) / 2 ^ n - x (150 + (1 - o)) / 2 ^ n ≤ η
    --> h✝² : ¬(n < o ∨ k ≠ 0 ∧ 15 < n);  h✝¹ : k = 0;  h✝ : n ≤ 16
    --> ⊢ -(4 * η) ≤ w (2 * (42 + n) + o) - w (150 + (1 - o)) / 2 ^ n - (x (2 * (42 + n) + o) - x (150 + (1 - o)) / 2 ^ n) ∧ w (2 * (42 + n) + o) - w (150 + (1 - o)) / 2 ^ n - (x (2 * (42 + n) + o) - x (150 + (1 - o)) / 2 ^ n) ≤ 4 * η
    · constructor <;> linarith [b.1, b.2, c.1, c.2]
    --> b : -η ≤ … ∧ w (150 + (1 - o)) / 2 ^ n - x (150 + (1 - o)) / 2 ^ n ≤ η
    --> h✝² : ¬(n < o ∨ k ≠ 0 ∧ 15 < n);  h✝¹ : k = 0;  h✝ : ¬n ≤ 16
    --> ⊢ -(4 * η) ≤ 0 - w (150 + (1 - o)) / 2 ^ n - (0 - x (150 + (1 - o)) / 2 ^ n) ∧ 0 - w (150 + (1 - o)) / 2 ^ n - (0 - x (150 + (1 - o)) / 2 ^ n) ≤ 4 * η
    · constructor <;> linarith [b.1, b.2]
    --> b : -η ≤ … ∧ w (150 + (1 - o)) / 2 ^ n - x (150 + (1 - o)) / 2 ^ n ≤ η
    --> h✝² : ¬(n < o ∨ k ≠ 0 ∧ 15 < n);  h✝¹ : ¬k = 0;  h✝ : k = 1
    --> ⊢ -(4 * η) ≤ 2 * w (2 * (59 + (n + 1)) + o) - w (2 * (59 + n) + o) - w (150 + o) - (2 * x (2 * (59 + (n + 1)) + o) - x (2 * (59 + n) + o) - x (150 + o)) ∧ 2 * w (2 * (59 + (n + 1)) + o) - w (2 * (59 + n) + o) - w (150 + o) - (2 * x (2 * (59 + (n + 1)) + o) - x (2 * (59 + n) + o) - x (150 + o)) ≤ 4 * η
    all_goals
      have d := W (2 * (59 + n) + o) (by omega)
      have e := W (2 * (59 + (n + 1)) + o) (by omega)
      constructor <;> linarith [a.1, a.2, d.1, d.2, e.1, e.2]
  have y1 : |ytrue (ts t o * 2 ^ n) k| ≤ 1 := by
    unfold ytrue; split_ifs
    --> h✝ : k = 0  ⊢ |yy (ts t o * 2 ^ n)| ≤ 1
    iterate 2 rw [abs_of_pos (yy_pos _)]; exact yy_le (by positivity)
    --> h✝¹ : ¬k = 0;  h✝ : ¬k = 1  ⊢ |1| ≤ 1
    simp
  suffices |w (yvar n k o) - ytrue (ts t o * 2 ^ n) k| * |zval w n k o * 2 ^ (n / 2)| ≤ 2e16 * η by
    --> this : |w (yvar n k o) - ytrue (ts t o * 2 ^ n) k| * |zval w n k o * 2 ^ (n / 2)| ≤ 2e16 * η
    rw [show ∀ a b c d : ℝ, a * b - c * d = (a - c) * b + c * (b - d) from fun _ _ _ _ => by ring]
    --> ⊢ |(w (yvar n k o) - ytrue (ts t o * 2 ^ n) k) * (zval w n k o * 2 ^ (n / 2)) + ytrue (ts t o * 2 ^ n) k * (zval w n k o * 2 ^ (n / 2) - … * 2 ^ (n / 2))| ≤ 1e17 * η
    refine (abs_add_le _ _).trans ?_
    --> ⊢ |…| + |…| ≤ 1e17 * η
    rw [abs_mul, abs_mul (ytrue _ _)]; /-> ⊢ |w (yvar n k o) - ytrue (ts t o * 2 ^ n) k| * |zval w n k o * 2 ^ (n / 2)| + |ytrue (ts t o * 2 ^ n) k| * |zval w n k o * 2 ^ (n / 2) - …| ≤ 1e17 * η -/ linarith [mul_le_mul y1 Z (abs_nonneg _) zero_le_one]
  by_cases skip : k ≠ 0 ∧ 15 < n
  --> skip : k ≠ 0 ∧ 15 < n
  · rw [zval, if_pos (.inr skip)]; simp only [zero_mul, mul_zero, abs_zero]; /-> ⊢ 0 ≤ 2e16 * η -/ positivity
  --> skip : ¬(k ≠ 0 ∧ 15 < n)
  have v : yvar n k o < 152 := by unfold yvar; /-> ⊢ (if k = 0 then 2 * (23 + n) + o else if k = 1 then 2 * (8 + (15 - n)) + (1 - o) else 0) < 152 -/ split_ifs <;> omega
  have Y : |x (yvar n k o) - ytrue (ts t o * 2 ^ n) k| ≤ (1e12 * η + 128 * yerr r (yvar n k o)) * x (yvar n k o) := by
    unfold yvar ytrue; split_ifs with a b
    --> a : k = 0
    --> ⊢ |x (2 * (23 + n) + o) - yy (ts t o * 2 ^ n)| ≤ (1e12 * η + 128 * yerr r (2 * (23 + n) + o)) * x (2 * (23 + n) + o)
    · have := h.y_near hd ho (m := 15 + n) (by omega)
      --> this : |x (2 * (8 + (15 + n)) + o) - yy (ts t o * 2 ^ (15 + n) / 2 ^ 15)| ≤ (1e12 * η + 128 * yerr r (2 * (8 + (15 + n)) + o)) * x (2 * (8 + (15 + n)) + o)
      rwa [show 8 + (15 + n) = 23 + n by omega, show ts t o * 2 ^ (15 + n) / 2 ^ 15 = ts t o * 2 ^ n by ring] at this
    --> a : ¬k = 0;  b : k = 1
    --> ⊢ |x (2 * (8 + (15 - n)) + (1 - o)) - yy (ts t o * 2 ^ n)⁻¹| ≤ (1e12 * η + 128 * yerr r (2 * (8 + (15 - n)) + (1 - o))) * x (2 * (8 + (15 - n)) + (1 - o))
    · convert h.y_near hd (o := 1 - o) (m := 15 - n) (by omega) (by omega) using 4
      --> ⊢ (ts t o * 2 ^ n)⁻¹ = ts t (1 - o) * 2 ^ (15 - n) / 2 ^ 15
      rw [ts_other t ho, pow_sub₀ _ two_ne_zero (by omega)]; /-> ⊢ (ts t o * 2 ^ n)⁻¹ = (ts t o)⁻¹ * (2 ^ 15 * (2 ^ n)⁻¹) / 2 ^ 15 -/ field_simp
    --> a : ¬k = 0;  b : ¬k = 1  ⊢ |x 0 - 1| ≤ (1e12 * η + 128 * yerr r 0) * x 0
    · have := abs_le.1 h.one
      --> this : -η ≤ x 0 - 1 ∧ x 0 - 1 ≤ η
      refine h.one.trans ?_; simp only [yerr, ne_eq, not_true, false_and, if_false, Finset.sum_const_zero]; /-> ⊢ η ≤ (1e12 * η + 128 * 0) * x 0 -/ nlinarith [h.e1, this.1]
  have Y' : |w (yvar n k o) - ytrue (ts t o * 2 ^ n) k| ≤ 4.1e12 * η + 128 * (yerr r (yvar n k o) * x (yvar n k o)) := by
    linarith [abs_sub_le (w (yvar n k o)) (x (yvar n k o)) (ytrue (ts t o * 2 ^ n) k), hw _ v, mul_le_mul_of_nonneg_left (x4 _ v) e0]
  refine (mul_le_mul_of_nonneg_right Y' (abs_nonneg _)).trans ?_
  --> ⊢ (41e11 * η + 128 * (yerr r (yvar n k o) * x (yvar n k o))) * |zval w n k o * 2 ^ (n / 2)| ≤ 2e16 * η
  linarith [mul_le_mul_of_nonneg_left h2 e0]
end

end Bilayer
end

/-! ## Long numbers -/
noncomputable section
namespace Bilayer
open Real Finset

def conv (x y : ℕ → ℝ) (i : ℕ) : ℝ := ∑ a ∈ range (i + 1), x a * y (i - a)

lemma conv_near {ε : ℝ} (e0 : 0 ≤ ε) (e1 : ε ≤ 1) (k : ℕ) {x y : ℕ → ℝ} {A B : ℝ}
    (hx : ∑ i ∈ range k, |x i| ≤ A) (hy : ∑ i ∈ range k, |y i| ≤ B) :
    |(∑ i ∈ range k, x i * ε ^ i) * (∑ i ∈ range k, y i * ε ^ i) - ∑ i ∈ range k, conv x y i * ε ^ i| ≤ A * B * ε ^ k := by
  have : ∑ i ∈ range k, conv x y i * ε ^ i = ∑ a ∈ range k, ∑ b ∈ range k, if b < k - a then x a * ε ^ a * (y b * ε ^ b) else 0 := by
    refine Eq.trans ?_ ((sum_range_diag_flip k fun a b => x a * ε ^ a * (y b * ε ^ b)).trans ?_)
    --> ⊢ ∑ i ∈ range k, conv x y i * ε ^ i = ∑ m ∈ range k, ∑ k ∈ range (m + 1), x k * ε ^ k * (y (m - k) * ε ^ (m - k))
    · congr 1; ext i; rw [conv, sum_mul]
      --> i : ℕ
      --> ⊢ ∑ i_1 ∈ range (i + 1), x i_1 * y (i - i_1) * ε ^ i = ∑ k ∈ range (i + 1), x k * ε ^ k * (y (i - k) * ε ^ (i - k))
      refine sum_congr rfl fun a ha => ?_
      --> a : ℕ;  ha : a ∈ range (i + 1)  ⊢ x a * y (i - a) * ε ^ i = x a * ε ^ a * (y (i - a) * ε ^ (i - a))
      rw [← pow_mul_pow_sub ε (mem_range_succ_iff.1 ha)]; /-> ⊢ x a * y (i - a) * (ε ^ a * ε ^ (i - a)) = x a * ε ^ a * (y (i - a) * ε ^ (i - a)) -/ ring
    --> ⊢ ∑ m ∈ range k, ∑ k ∈ range (k - m), x m * ε ^ m * (y k * ε ^ k) = …
    · congr 1; ext a; rw [← sum_filter]; congr 1; ext b; simp; /-> a b : ℕ  ⊢ b < k - a → b < k -/ omega
  refine le_trans ?_ (mul_le_mul_of_nonneg_right (mul_le_mul hx hy (by positivity) (le_trans (by positivity) hx)) (by positivity))
  --> ⊢ … ≤ ((∑ i ∈ range k, |x i|) * ∑ i ∈ range k, |y i|) * ε ^ k
  rw [this, sum_mul_sum, sum_mul_sum]; simp only [← sum_sub_distrib, sum_mul]
  --> ⊢ |∑ x_1 ∈ range k, ∑ x_2 ∈ range k, (x x_1 * ε ^ x_1 * (y x_2 * ε ^ x_2) - if x_2 < k - x_1 then x x_1 * ε ^ x_1 * (y x_2 * ε ^ x_2) else 0)| ≤ ∑ x_1 ∈ range k, ∑ i ∈ range k, |x x_1| * |y i| * ε ^ k
  refine norm_sum_le_of_le (E := ℝ) _ fun a _ => norm_sum_le_of_le _ fun b _ => ?_
  --> a : ℕ;  x✝¹ : a ∈ range k;  b : ℕ;  x✝ : b ∈ range k
  --> ⊢ ‖x a * ε ^ a * (y b * ε ^ b) - if b < k - a then x a * ε ^ a * (y b * ε ^ b) else 0‖ ≤ |x a| * |y b| * ε ^ k
  split_ifs with h
  --> h : b < k - a  ⊢ ‖x a * ε ^ a * (y b * ε ^ b) - x a * ε ^ a * (y b * ε ^ b)‖ ≤ |x a| * |y b| * ε ^ k
  · rw [sub_self, norm_zero]; /-> ⊢ 0 ≤ |x a| * |y b| * ε ^ k -/ positivity
  --> h : ¬b < k - a  ⊢ ‖x a * ε ^ a * (y b * ε ^ b) - 0‖ ≤ |x a| * |y b| * ε ^ k
  calc _ = |x a| * |y b| * ε ^ (a + b) := by simp [abs_of_nonneg e0]; /-> ⊢ |x a| * ε ^ a * (|y b| * ε ^ b) = |x a| * |y b| * ε ^ (a + b) -/ ring
    _ ≤ _ := mul_le_mul_of_nonneg_left (pow_le_pow_of_le_one e0 e1 (by omega)) (by positivity)

lemma lead_near {ε : ℝ} (e0 : 0 ≤ ε) (e1 : ε ≤ 1 / 2) {k : ℕ} (k0 : k ≠ 0) {x : ℕ → ℝ} (h : ∑ i ∈ range k, |x i| ≤ 2 * x 0) :
    x 0 / 2 ≤ ∑ i ∈ range k, x i * ε ^ i ∧ ∑ i ∈ range k, x i * ε ^ i ≤ 2 * x 0 := by
  obtain ⟨k, rfl⟩ := Nat.exists_eq_add_one_of_ne_zero k0
  --> k0 : k + 1 ≠ 0;  h : ∑ i ∈ range (k + 1), |x i| ≤ 2 * x 0
  --> ⊢ x 0 / 2 ≤ ∑ i ∈ range (k + 1), x i * ε ^ i ∧ ∑ i ∈ range (k + 1), x i * ε ^ i ≤ 2 * x 0
  have p : 0 ≤ 2 * x 0 := le_trans (by positivity) h
  rw [sum_range_succ'] at h ⊢
  --> h : ∑ k ∈ range k, |x (k + 1)| + |x 0| ≤ 2 * x 0
  --> ⊢ x 0 / 2 ≤ ∑ k ∈ range k, x (k + 1) * ε ^ (k + 1) + x 0 * ε ^ 0 ∧ ∑ k ∈ range k, x (k + 1) * ε ^ (k + 1) + x 0 * ε ^ 0 ≤ 2 * x 0
  have := abs_le.1 (norm_sum_le_of_le (f := fun i => x (i + 1) * ε ^ (i + 1)) (n := fun i => |x (i + 1)| * (1 / 2)) (range k) fun i _ =>
    norm_mul_le_of_le le_rfl (by rw [Real.norm_of_nonneg (by positivity)]; /-> i : ℕ;  x✝ : i ∈ range k  ⊢ ε ^ (i + 1) ≤ 1 / 2 -/ exact (pow_le_of_le_one e0 (by linarith) (by simp)).trans e1))
  --> this : -∑ b ∈ range k, |x (b + 1)| * (1 / 2) ≤ ∑ b ∈ range k, x (b + 1) * ε ^ (b + 1) ∧ ∑ b ∈ range k, x (b + 1) * ε ^ (b + 1) ≤ ∑ b ∈ range k, |x (b + 1)| * (1 / 2)
  rw [← sum_mul] at this
  --> this : -((∑ i ∈ range k, |x (i + 1)|) * (1 / 2)) ≤ … ∧ … ≤ (∑ i ∈ range k, |x (i + 1)|) * (1 / 2)
  rw [pow_zero]; /-> ⊢ x 0 / 2 ≤ … + x 0 * 1 ∧ … + x 0 * 1 ≤ 2 * x 0 -/ constructor <;> linarith [this.1, this.2, le_abs_self (x 0)]

lemma val_le {ε : ℝ} (e0 : 0 ≤ ε) (e1 : ε ≤ 1) (k : ℕ) (x : ℕ → ℝ) : |∑ i ∈ range k, x i * ε ^ i| ≤ ∑ i ∈ range k, |x i| :=
  norm_sum_le_of_le (E := ℝ) _ fun i _ => by
    --> ⊢ ‖x i * ε ^ i‖ ≤ |x i|
    rw [norm_mul, norm_pow, Real.norm_of_nonneg e0]; /-> ⊢ ‖x i‖ * ε ^ i ≤ |x i| -/ exact mul_le_of_le_one_right (norm_nonneg _) (pow_le_one₀ e0 e1)

lemma sum_fold (f : ℕ → ℝ) (n : ℕ) :
    ∑ a ∈ range n, f a = ∑ a ∈ range (n / 2), (f a + f (n - 1 - a)) + if n % 2 = 0 then 0 else f (n / 2) := by
  conv_lhs => rw [show n = n / 2 + n % 2 + n / 2 by omega, sum_range_add, ← sum_range_reflect (fun a => f (_ + a))]
  --> ⊢ ∑ x ∈ range (n / 2 + n % 2), f x + ∑ j ∈ range (n / 2), f (n / 2 + n % 2 + (n / 2 - 1 - j)) = …
  rw [sum_add_distrib, add_right_comm]; congr 1
  --> ⊢ ∑ x ∈ range (n / 2 + n % 2), f x = ∑ x ∈ range (n / 2), f x + if n % 2 = 0 then 0 else f (n / 2)
  · rcases Nat.mod_two_eq_zero_or_one n with h | h <;> simp [h, sum_range_succ]
  --> ⊢ ∑ j ∈ range (n / 2), f (n / 2 + n % 2 + (n / 2 - 1 - j)) = ∑ x ∈ range (n / 2), f (n - 1 - x)
  · exact sum_congr rfl fun a ha => by have := mem_range.1 ha; congr 1; /-> a : ℕ;  ha : a ∈ range (n / 2);  this : a < n / 2  ⊢ n / 2 + n % 2 + (n / 2 - 1 - a) = n - 1 - a -/ omega

/-- Karatsuba's identity halves the number of products. -/
lemma conv_half (x y : ℕ → ℝ) (n : ℕ) : ∑ a ∈ range n, x a * y (n - 1 - a) =
    ∑ a ∈ range n, x a * y a - ∑ a ∈ range (n / 2), (x a - x (n - 1 - a)) * (y a - y (n - 1 - a)) := by
  rw [sum_fold _ n, sum_fold _ n, add_sub_right_comm, ← sum_sub_distrib]; congr 1
  --> ⊢ ∑ a ∈ range (n / 2), (x a * y (n - 1 - a) + x (n - 1 - a) * y (n - 1 - (n - 1 - a))) = ∑ x_1 ∈ range (n / 2), (x x_1 * y x_1 + x (n - 1 - x_1) * y (n - 1 - x_1) - (x x_1 - x (n - 1 - x_1)) * (y x_1 - y (n - 1 - x_1)))
  · refine sum_congr rfl fun a ha => ?_
    --> a : ℕ;  ha : a ∈ range (n / 2)
    --> ⊢ x a * y (n - 1 - a) + … = x a * y a + x (n - 1 - a) * y (n - 1 - a) - (x a - x (n - 1 - a)) * (y a - y (n - 1 - a))
    have := mem_range.1 ha
    --> this : a < n / 2
    rw [show n - 1 - (n - 1 - a) = a by omega]; /-> ⊢ x a * y (n - 1 - a) + x (n - 1 - a) * y a = … -/ ring
  --> ⊢ (if n % 2 = 0 then 0 else x (n / 2) * y (n - 1 - n / 2)) = if n % 2 = 0 then 0 else x (n / 2) * y (n / 2)
  · split_ifs; rfl; congr 2; /-> h✝ : ¬n % 2 = 0  ⊢ n - 1 - n / 2 = n / 2 -/ omega

lemma sum_blocks (f : ℕ → ℝ) (m n : ℕ) : ∑ i ∈ range (m * n), f i = ∑ a ∈ range m, ∑ b ∈ range n, f (a * n + b) := by
  induction m with
  | zero => simp
  | succ m ih => rw [add_one_mul, sum_range_add, ih, sum_range_succ]

lemma merge (ε : ℝ) (h : ℕ) (x : ℕ → ℝ) :
    ∑ i ∈ range h, (x (2 * i) + x (2 * i + 1) * ε) * (ε ^ 2) ^ i = ∑ i ∈ range (h * 2), x i * ε ^ i := by
  rw [sum_blocks]; congr 1; ext i; simp only [sum_range_succ, sum_range_zero, add_zero, mul_comm i]; /-> i : ℕ  ⊢ (x (2 * i) + x (2 * i + 1) * ε) * (ε ^ 2) ^ i = 0 + x (2 * i) * ε ^ (2 * i) + x (2 * i + 1) * ε ^ (2 * i + 1) -/ ring

/-! The residuals, exactly as `numerics.py` writes them out. Unknown 0, as a second factor, means 1. -/

def rsum (f : ℕ → ℝ) (n : ℕ) : ℝ := Nat.rec 0 (fun n s => s + f n) n
lemma rsum_eq (f n) : rsum f n = ∑ a ∈ range n, f a := by
  induction n with
  --> ⊢ rsum f 0 = ∑ a ∈ range 0, f a
  | zero => rfl
  --> ih : rsum f n = ∑ a ∈ range n, f a  ⊢ rsum f (n + 1) = ∑ a ∈ range (n + 1), f a
  | succ n ih => rw [sum_range_succ, ← ih]; /-> ⊢ rsum f (n + 1) = rsum f n + f n -/ rfl

variable (X : ℕ → ℕ → ℝ)
def dS (p q i : ℕ) : ℝ := Nat.rec 0 (fun i d => if q = 0 ∨ p = q then 0 else d + X p (i + 1) * X q (i + 1)) i
def colS (p q i : ℕ) : ℝ := if q = 0 then 0 else if p = q then
    cond (Nat.beq (i % 2) 0) (2 * rsum (fun a => X p (a + 1) * X p (i - 1 - a + 1)) (i / 2))
      (2 * rsum (fun a => X p (a + 1) * X p (i - 1 - a + 1)) (i / 2) + X p (i / 2 + 1) * X p (i / 2 + 1))
  else dS X p q i - rsum (fun a => (X p (a + 1) - X p (i - 1 - a + 1)) * (X q (a + 1) - X q (i - 1 - a + 1))) (i / 2)
def edgeS (p q i : ℕ) : ℝ := if q = 0 then X p i else if p = q then 2 * X p 0 * X p i else X p 0 * X q i + X p i * X q 0
def RS (ε o : ℝ) (p q r s i : ℕ) : ℝ := Nat.rec
  ((if q = 0 then X p 0 else X p 0 * X q 0) - (if s = 0 then X r 0 else X r 0 * X s 0) / o)
  (fun i R => R / ε + (colS X p q i - colS X r s i / o) + (edgeS X p q (i + 1) - edgeS X r s (i + 1) / o)) i
def second (q i : ℕ) : ℝ := if q = 0 then (if i = 0 then 1 else 0) else X q i

lemma col_eq (p q i : ℕ) : conv (X p) (second X q) (i + 1) = colS X p q i + edgeS X p q (i + 1) := by
  rw [conv, sum_range_succ, sum_range_succ', Nat.sub_self, Nat.sub_zero,
    sum_congr rfl (g := fun a => X p (a + 1) * second X q (i - 1 - a + 1)) fun a ha => by have := mem_range.1 ha; congr 2; /-> a : ℕ;  ha : a ∈ range i;  this : a < i  ⊢ i + 1 - (a + 1) = i - 1 - a + 1 -/ omega]
  --> ⊢ ∑ a ∈ range i, X p (a + 1) * second X q (i - 1 - a + 1) + X p 0 * second X q (i + 1) + X p (i + 1) * second X q 0 = colS X p q i + edgeS X p q (i + 1)
  by_cases q0 : q = 0
  --> q0 : q = 0
  · simp [colS, edgeS, second, q0]
  --> q0 : ¬q = 0
  simp only [colS, edgeS, second, if_neg q0, rsum_eq]
  split_ifs with h
  --> h : p = q
  --> ⊢ ∑ x ∈ range i, X p (x + 1) * X q (i - 1 - x + 1) + X p 0 * X q (i + 1) + X p (i + 1) * X q 0 = (bif (i % 2).beq 0 then 2 * ∑ a ∈ range (i / 2), X p (a + 1) * X p (i - 1 - a + 1) else 2 * ∑ a ∈ range (i / 2), X p (a + 1) * X p (i - 1 - a + 1) + X p (i / 2 + 1) * X p (i / 2 + 1)) + 2 * X p 0 * X p (i + 1)
  · subst h
    --> q0 : ¬p = 0
    --> ⊢ ∑ x ∈ range i, X p (x + 1) * X p (i - 1 - x + 1) + X p 0 * X p (i + 1) + X p (i + 1) * X p 0 = …
    rw [sum_fold, sum_congr rfl (g := fun a => 2 * (X p (a + 1) * X p (i - 1 - a + 1))) fun a ha => by
      --> a : ℕ;  ha : a ∈ range (i / 2)
      --> ⊢ X p (a + 1) * X p (i - 1 - a + 1) + X p (i - 1 - a + 1) * X p (i - 1 - (i - 1 - a) + 1) = 2 * (X p (a + 1) * X p (i - 1 - a + 1))
      have := mem_range.1 ha; rw [show i - 1 - (i - 1 - a) = a by omega]; ring, ← mul_sum]
    --> ⊢ (2 * ∑ i_1 ∈ range (i / 2), X p (i_1 + 1) * X p (i - 1 - i_1 + 1) + if i % 2 = 0 then 0 else X p (i / 2 + 1) * X p (i - 1 - i / 2 + 1)) + X p 0 * X p (i + 1) + X p (i + 1) * X p 0 = …
    rcases Nat.mod_two_eq_zero_or_one i with h | h
    --> h : i % 2 = 0
    · simp [h]; /-> ⊢ … + X p 0 * X p (i + 1) + X p (i + 1) * X p 0 = 2 * ∑ i_1 ∈ range (i / 2), X p (i_1 + 1) * X p (i - 1 - i_1 + 1) + 2 * X p 0 * X p (i + 1) -/ ring
    --> h : i % 2 = 1
    · rw [h, show i - 1 - i / 2 = i / 2 by omega, show Nat.beq 1 0 = false from rfl]; simp; /-> ⊢ … + X p (i / 2 + 1) * X p (i / 2 + 1) + X p 0 * X p (i + 1) + X p (i + 1) * X p 0 = 2 * ∑ i_1 ∈ range (i / 2), X p (i_1 + 1) * X p (i - 1 - i_1 + 1) + X p (i / 2 + 1) * X p (i / 2 + 1) + 2 * X p 0 * X p (i + 1) -/ ring
  --> h : ¬p = q
  --> ⊢ ∑ x ∈ range i, X p (x + 1) * X q (i - 1 - x + 1) + X p 0 * X q (i + 1) + X p (i + 1) * X q 0 = dS X p q i - ∑ a ∈ range (i / 2), (X p (a + 1) - X p (i - 1 - a + 1)) * (X q (a + 1) - X q (i - 1 - a + 1)) + (X p 0 * X q (i + 1) + X p (i + 1) * X q 0)
  have d : ∀ i, dS X p q i = ∑ a ∈ range i, X p (a + 1) * X q (a + 1) := fun i => by
    --> ⊢ dS X p q i = ∑ a ∈ range i, X p (a + 1) * X q (a + 1)
    simp only [dS, q0, h, or_self, if_false]; /-> ⊢ Nat.rec 0 (fun i d => d + X p (i + 1) * X q (i + 1)) i = ∑ a ∈ range i, X p (a + 1) * X q (a + 1) -/ exact rsum_eq _ _
  rw [conv_half (fun a => X p (a + 1)) (fun a => X q (a + 1)), d]; /-> ⊢ ∑ a ∈ range i, X p (a + 1) * X q (a + 1) - … + X p 0 * X q (i + 1) + X p (i + 1) * X q 0 = ∑ a ∈ range i, X p (a + 1) * X q (a + 1) - ∑ a ∈ range (i / 2), (X p (a + 1) - X p (i - 1 - a + 1)) * (X q (a + 1) - X q (i - 1 - a + 1)) + … -/ ring

lemma RS_eq {ε : ℝ} (e0 : ε ≠ 0) (c : ℝ) (p q r s i : ℕ) : RS X ε (1 / c) p q r s i * ε ^ i =
    ∑ l ∈ range (i + 1), conv (X p) (second X q) l * ε ^ l - c * ∑ l ∈ range (i + 1), conv (X r) (second X s) l * ε ^ l := by
  induction i with
  --> ⊢ RS X ε (1 / c) p q r s 0 * ε ^ 0 = ∑ l ∈ range (0 + 1), conv (X p) (second X q) l * ε ^ l - c * ∑ l ∈ range (0 + 1), conv (X r) (second X s) l * ε ^ l
  | zero => simp [RS, conv, second, mul_comm c]
  | succ i ih =>
    --> ih : RS X ε (1 / c) p q r s i * ε ^ i = ∑ l ∈ range (i + 1), conv (X p) (second X q) l * ε ^ l - c * ∑ l ∈ range (i + 1), conv (X r) (second X s) l * ε ^ l
    --> ⊢ RS X ε (1 / c) p q r s (i + 1) * ε ^ (i + 1) = ∑ l ∈ range (i + 1 + 1), conv (X p) (second X q) l * ε ^ l - c * ∑ l ∈ range (i + 1 + 1), conv (X r) (second X s) l * ε ^ l
    rw [sum_range_succ _ (i + 1), sum_range_succ _ (i + 1), col_eq, col_eq]
    --> ⊢ … = ∑ x ∈ range (i + 1), conv (X p) (second X q) x * ε ^ x + (colS X p q i + edgeS X p q (i + 1)) * ε ^ (i + 1) - c * (∑ x ∈ range (i + 1), conv (X r) (second X s) x * ε ^ x + (colS X r s i + edgeS X r s (i + 1)) * ε ^ (i + 1))
    change (RS X ε (1 / c) p q r s i / ε + _ + _) * _ = _
    --> ⊢ (RS X ε (1 / c) p q r s i / ε + (colS X p q i - colS X r s i / (1 / c)) + (edgeS X p q (i + 1) - edgeS X r s (i + 1) / (1 / c))) * ε ^ (i + 1) = …
    have : RS X ε (1 / c) p q r s i / ε * ε ^ (i + 1) = RS X ε (1 / c) p q r s i * ε ^ i := by rw [pow_succ]; /-> ⊢ RS X ε (1 / c) p q r s i / ε * (ε ^ i * ε) = RS X ε (1 / c) p q r s i * ε ^ i -/ field_simp
    simp only [div_div_eq_mul_div, div_one]; /-> ⊢ (RS X ε (1 / c) p q r s i / ε + (colS X p q i - colS X r s i * c) + (edgeS X p q (i + 1) - edgeS X r s (i + 1) * c)) * ε ^ (i + 1) = … -/ linear_combination this + ih

end Bilayer
end

/-! ## What the check of one group says -/
noncomputable section
namespace Bilayer
open Real Finset Numerics

section
variable (X A : ℕ → ℕ → ℕ → ℝ) (R : ℕ → ℕ → ℝ) (sh : ℕ → ℕ → ℕ) (G : ℕ)
def resS (b e : ℕ) : ℝ := |R b e| / rough * ep (rounds - 1) / (X b (left (2 * e)) 0 * if right (2 * e) = 0 then 1 else X b (right (2 * e)) 0)
def YS (b t i : ℕ) : ℝ := A b (factory t) (2 * i) + A b (factory t) (2 * i + 1) * eps
def ZS (b t i : ℕ) : ℝ := (zval (A b · (2 * i)) (t / 6) (t / 2 % 3) (t % 2) +
  zval (A b · (2 * i + 1)) (t / 6) (t / 2 % 3) (t % 2) * eps) * two (t / 6 / 2)
def columnS (p i : ℕ) : ℝ :=
  (∑ a ∈ range (i + 1), ∑ b ∈ range pairs, ∑ t ∈ range 114, if t / 6 % 2 = p then YS A b t a * ZS A b t a else 0) -
  ∑ b ∈ range pairs, ∑ t ∈ range 114, if t / 6 % 2 = p then
    ∑ a ∈ range ((i + 1) / 2), (YS A b t a - YS A b t (i - a)) * (ZS A b t a - ZS A b t (i - a)) else 0
/-- The value of a long number. -/
def V (x : ℕ → ℝ) : ℝ := ∑ i ∈ range rounds, x i * ep i

def Checks : Prop :=
  (∀ b, b < pairs → ∀ v, v < 152 → 0 < X b v 0 ∧ X b v 0 ≤ 2 ∧ ∑ i ∈ range rounds, |X b v i| ≤ 2 * X b v 0 ∧
    |∑ i ∈ range (sh b v + rounds), ((if i < rounds then A b v i * ep i else 0) - if i < sh b v then 0 else X b v (i - sh b v) * ep (i - sh b v))| ≤ eta) ∧
  (∀ b, b < pairs → ∀ e, e < 114 → resS X R b e ≤ if 16 ≤ e ∧ e < 82 ∧ e / 2 ≠ 38 then 1 / 1000000 else eta) ∧
  (∀ b, b < pairs → ∀ o, o < 2 → ∀ n, n < 16 → 1 / 4 ≤ X b (2 * (59 + n) + o) 0 ∧
    |V fun i => A b (2 * (59 + n) + o) i - A b (2 * (59 + (n + 1)) + o) i - A b (2 * (42 + (n + 1)) + o) i| ≤ eta) ∧
  (∀ b, b < pairs → ∀ o, o < 2 → 1 / 4 ≤ X b (84 + o) 0 ∧ 4 * X b (116 + o) 0 ^ 2 ≤ eta ∧ |V (X b 0) - 1| ≤ eta ∧
    |V fun i => A b (84 + o) i + A b (118 + (1 - o)) i - 2 * A b (120 + (1 - o)) i| ≤ eta ∧
    |V fun i => A b (118 + o) i - A b (118 + (1 - o)) i| ≤ eta ∧ ∀ i, i < rounds → X b (2 + o) i = Numerics.hint (factor (G * pairs + b) o) i) ∧
  (∀ b, b < pairs → ∀ t, t < 114 → yerr (resS X R b) (factory t) * X b (factory t) 0 * |∑ i ∈ range halves, ZS A b t i * ep (2 * i)| ≤ eta ∧
    ∑ i ∈ range halves, |YS A b t i| ≤ 16 ∧ ∑ i ∈ range halves, |ZS A b t i| ≤ 4096) ∧
  ∀ p, p < 2 → |∑ i ∈ range halves, (columnS A p i -
    (stored (powers + 2 + (2 * G + p)) (2 * i) + stored (powers + 2 + (2 * G + p)) (2 * i + 1) * eps)) * ep (2 * i)| ≤ eta

def Product : ℝ :=
  (∏ b ∈ range pairs, ∏ v ∈ range 152, if (0 < X b v 0 ∧ X b v 0 ≤ 2 ∧ ∑ i ∈ range rounds, |X b v i| ≤ 2 * X b v 0 ∧
    |∑ i ∈ range (sh b v + rounds), ((if i < rounds then A b v i * ep i else 0) - if i < sh b v then 0 else X b v (i - sh b v) * ep (i - sh b v))| ≤ eta) then 1 else 0) *
  (∏ b ∈ range pairs, ∏ e ∈ range 114, if (resS X R b e ≤ if 16 ≤ e ∧ e < 82 ∧ e / 2 ≠ 38 then 1 / 1000000 else eta) then 1 else 0) *
  (∏ b ∈ range pairs, ∏ o ∈ range 2, ∏ n ∈ range 16, if (1 / 4 ≤ X b (2 * (59 + n) + o) 0 ∧
    |V fun i => A b (2 * (59 + n) + o) i - A b (2 * (59 + (n + 1)) + o) i - A b (2 * (42 + (n + 1)) + o) i| ≤ eta) then 1 else 0) *
  (∏ b ∈ range pairs, ∏ o ∈ range 2, if (1 / 4 ≤ X b (84 + o) 0 ∧ 4 * X b (116 + o) 0 ^ 2 ≤ eta ∧ |V (X b 0) - 1| ≤ eta ∧
    |V fun i => A b (84 + o) i + A b (118 + (1 - o)) i - 2 * A b (120 + (1 - o)) i| ≤ eta ∧
    |V fun i => A b (118 + o) i - A b (118 + (1 - o)) i| ≤ eta) then 1 else 0) *
  (∏ b ∈ range pairs, ∏ o ∈ range 2, ∏ i ∈ range rounds, if (X b (2 + o) i = Numerics.hint (factor (G * pairs + b) o) i) then 1 else 0) *
  (∏ b ∈ range pairs, ∏ t ∈ range 114, if (yerr (resS X R b) (factory t) * X b (factory t) 0 * |∑ i ∈ range halves, ZS A b t i * ep (2 * i)| ≤ eta ∧
    ∑ i ∈ range halves, |YS A b t i| ≤ 16 ∧ ∑ i ∈ range halves, |ZS A b t i| ≤ 4096) then 1 else 0) *
  (∏ p ∈ range 2, if (|∑ i ∈ range halves, (columnS A p i -
    (stored (powers + 2 + (2 * G + p)) (2 * i) + stored (powers + 2 + (2 * G + p)) (2 * i + 1) * eps)) * ep (2 * i)| ≤ eta) then 1 else 0)
end

def Checked (G : ℕ) : Prop := ∃ X A R sh, Checks X A R sh G ∧
  R = fun b e => RS (X b) eps (Numerics.over e) (left (2 * e)) (right (2 * e)) (left (2 * e + 1)) (right (2 * e + 1)) 39

lemma of_ite {P : Prop} {_ : Decidable P} (h : (if P then 1 else 0 : ℕ) = 1) : P := by by_contra k; simp [k] at h

lemma of_product (X A r sh G)
    (h2 : r = fun b e => RS (X b) eps (Numerics.over e) (left (2 * e)) (right (2 * e)) (left (2 * e + 1)) (right (2 * e + 1)) 39)
    (x : ℝ) (h1 : x = Product X A r sh G) (h : x = 1) : Checked G := by
  have k : Product X A r sh G ≠ 0 := by rw [← h1, h]; /-> ⊢ 1 ≠ 0 -/ exact one_ne_zero
  simp only [Product, mul_ne_zero_iff, prod_ne_zero_iff, ite_ne_right_iff, mem_range, and_iff_left (one_ne_zero (α := ℝ))] at k
  obtain ⟨⟨⟨⟨⟨⟨a, b⟩, c⟩, d⟩, e⟩, f⟩, g⟩ := k
  --> g : ∀ a < 2, |∑ i ∈ range halves, (columnS A a i - (stored (powers + 2 + (2 * G + a)) (2 * i) + stored (powers + 2 + (2 * G + a)) (2 * i + 1) * eps)) * ep (2 * i)| ≤ eta
  --> f : ∀ a < pairs, ∀ a_2 < 114, yerr (resS X r a) (factory a_2) * X a (factory a_2) 0 * |∑ i ∈ range halves, ZS A a a_2 i * ep (2 * i)| ≤ eta ∧ ∑ i ∈ range halves, |YS A a a_2 i| ≤ 16 ∧ ∑ i ∈ range halves, |ZS A a a_2 i| ≤ 4096
  --> e : ∀ a < pairs, ∀ a_2 < 2, ∀ a_4 < rounds, X a (2 + a_2) a_4 = hint (factor (G * pairs + a) a_2) a_4
  --> d : ∀ a < pairs, ∀ a_2 < 2, 1 / 4 ≤ X a (84 + a_2) 0 ∧ 4 * X a (116 + a_2) 0 ^ 2 ≤ eta ∧ |V (X a 0) - 1| ≤ eta ∧ |V fun i => A a (84 + a_2) i + A a (118 + (1 - a_2)) i - 2 * A a (120 + (1 - a_2)) i| ≤ eta ∧ |V fun i => A a (118 + a_2) i - A a (118 + (1 - a_2)) i| ≤ eta
  --> c : ∀ a < pairs, ∀ a_2 < 2, ∀ a_4 < 16, 1 / 4 ≤ X a (2 * (59 + a_4) + a_2) 0 ∧ |V fun i => A a (2 * (59 + a_4) + a_2) i - A a (2 * (59 + (a_4 + 1)) + a_2) i - A a (2 * (42 + (a_4 + 1)) + a_2) i| ≤ eta
  --> a : ∀ a < pairs, ∀ a_2 < 152, 0 < X a a_2 0 ∧ X a a_2 0 ≤ 2 ∧ ∑ i ∈ range rounds, |X a a_2 i| ≤ 2 * X a a_2 0 ∧ |∑ i ∈ range (sh a a_2 + rounds), ((if i < rounds then A a a_2 i * ep i else 0) - if i < sh a a_2 then 0 else X a a_2 (i - sh a a_2) * ep (i - sh a a_2))| ≤ eta
  --> b : ∀ a < pairs, ∀ a_2 < 114, resS X r a a_2 ≤ if 16 ≤ a_2 ∧ a_2 < 82 ∧ a_2 / 2 ≠ 38 then 1 / 1000000 else eta
  refine ⟨X, A, r, sh, ⟨a, b, c, fun b hb o ho => ?_, f, g⟩, h2⟩
  --> b : ℕ;  hb : b < pairs;  o : ℕ;  ho : o < 2
  --> ⊢ 1 / 4 ≤ X b (84 + o) 0 ∧ 4 * X b (116 + o) 0 ^ 2 ≤ eta ∧ |V (X b 0) - 1| ≤ eta ∧ |V fun i => A b (84 + o) i + A b (118 + (1 - o)) i - 2 * A b (120 + (1 - o)) i| ≤ eta ∧ |V fun i => A b (118 + o) i - A b (118 + (1 - o)) i| ≤ eta ∧ ∀ i < rounds, X b (2 + o) i = hint (factor (G * pairs + b) o) i
  obtain ⟨d1, d2, d3, d4, d5⟩ := d b hb o ho
  --> d1 : 1 / 4 ≤ X b (84 + o) 0;  d2 : 4 * X b (116 + o) 0 ^ 2 ≤ eta;  d3 : |V (X b 0) - 1| ≤ eta
  --> d4 : |V fun i => A b (84 + o) i + A b (118 + (1 - o)) i - 2 * A b (120 + (1 - o)) i| ≤ eta
  --> d5 : |V fun i => A b (118 + o) i - A b (118 + (1 - o)) i| ≤ eta
  exact ⟨d1, d2, d3, d4, d5, e b hb o ho⟩
lemma same_real (x : ℝ) : x = x := rfl
lemma same_fun (r : ℕ → ℕ → ℝ) : r = r := rfl
def GroupChecks : Prop := ∀ G : ℕ, Numerics.group G = 1 → Checked G

/- `group_checks : GroupChecks` is `of_product … rfl _ rfl` under the local definitions of `Numerics.group`. Tactics would
unfold those hundreds of definitions, so this writes the term directly. The kernel checks it like any other proof. -/
open Lean in
run_meta do
  let .lam name type body info := (← getConstInfoDefn ``Numerics.group).value | throwError "not a function"
  let mut lets : Array (Name × Expr × Expr) := #[]
  let mut e := body.consumeMData
  while e.isLet do
    lets := lets.push (e.letName!, e.letType!, e.letValue!)
    e := e.letBody!.consumeMData
  let locals := (#[`X, `A, `r39, `shift].map fun n => mkBVar (lets.size - 1 - lets.findIdx (·.1 == n))).push (mkBVar lets.size)
  let proof := mkAppN (mkConst ``of_product) (locals ++
    #[mkApp (mkConst ``same_fun) locals[2]!, e, mkApp (mkConst ``same_real) (mkAppN (mkConst ``Product) locals)])
  let value := Expr.lam name type (lets.foldr (fun (n, t, v) b => Expr.letE n t v b false) proof) info
  addDecl (.thmDecl { name := `Bilayer.group_checks, levelParams := [], type := mkConst ``GroupChecks, value })

end Bilayer
end

/-! ## The energy of the staggered square lattices, from the groups' sums -/
noncomputable section
namespace Bilayer
open Real Finset Numerics

lemma eps_pos : 0 < eps := by unfold eps; positivity
lemma eps_le : eps ≤ 1 / 2 := one_div_le_one_div_of_le two_pos (le_self_pow₀ one_le_two (by simp))
lemma eps_one : eps ≤ 1 := by linarith [eps_le]
lemma eta_pos : 0 < eta := by unfold eta; positivity
lemma V_add (x y : ℕ → ℝ) : (V fun i => x i + y i) = V x + V y := by simp only [V, add_mul, sum_add_distrib]
lemma V_sub (x y : ℕ → ℝ) : (V fun i => x i - y i) = V x - V y := by simp only [V, sub_mul, sum_sub_distrib]
lemma V_mul (c : ℝ) (x : ℕ → ℝ) : (V fun i => c * x i) = c * V x := by simp only [V, mul_assoc, mul_sum]
lemma V_div (c : ℝ) (x : ℕ → ℝ) : (V fun i => x i / c) = V x / c := by simp only [div_eq_inv_mul, V_mul]
lemma V_zero : (V fun _ => 0) = 0 := by simp [V]
lemma V_lead {x : ℕ → ℝ} (h : ∑ i ∈ range rounds, |x i| ≤ 2 * x 0) : x 0 / 2 ≤ V x ∧ V x ≤ 2 * x 0 :=
  lead_near eps_pos.le eps_le (by simp [rounds]) h
lemma V_le (x : ℕ → ℝ) : |V x| ≤ ∑ i ∈ range rounds, |x i| := val_le eps_pos.le eps_one _ _
lemma V_merge (x : ℕ → ℝ) : ∑ i ∈ range halves, (x (2 * i) + x (2 * i + 1) * eps) * (eps ^ 2) ^ i = V x := merge _ _ _
lemma odd_le {j n : ℕ} (h : j < n) : (2 * j + 1 : ℝ) ≤ (2 * n : ℕ) := by norm_cast; /-> ⊢ 2 * j + 1 ≤ 2 * n -/ omega
lemma knots_bd : 2 ≤ knots ∧ knots ≤ 20000 := by simp [knots, groups, pairs]

/-- One term of the trapezoidal sum, without the factor `√2` of odd octaves. -/
def term (t : ℝ) (m : ℕ) : ℝ := if m / 6 < m % 2 then 0 else ytrue (ts t (m % 2) * 2 ^ (m / 6)) (m / 2 % 3) *
  (√(ts t (m % 2)) * ztrue (ts t (m % 2) * 2 ^ (m / 6)) (m / 2 % 3) * 2 ^ (m / 6 / 2))

lemma sum_terms {H : ℕ} (H0 : 0 < H) : ∑ i ∈ range (37 * H), KK (knot (2 * H) i) =
    ∑ j ∈ range H, ∑ m ∈ range 114, √2 ^ (m / 6 % 2) * term (knot (2 * H) j) m := by
  have a : ∀ t : ℝ, ∑ m ∈ range 114, √2 ^ (m / 6 % 2) * term t m = ∑ n ∈ range 19, (KK (t * 2 ^ n) + if n = 0 then 0 else KK (t⁻¹ * 2 ^ n)) := by
    intro t
    --> t : ℝ
    rw [sum_blocks _ 19 6]; congr 1; ext n
    --> n : ℕ  ⊢ ∑ b ∈ range 6, √2 ^ ((n * 6 + b) / 6 % 2) * term t (n * 6 + b) = KK (t * 2 ^ n) + …
    have s : √(2 ^ n) = √2 ^ (n % 2) * 2 ^ (n / 2) := by
      rw [sqrt_eq_iff_eq_sq (by positivity) (by positivity), mul_pow, pow_right_comm, sq_sqrt zero_le_two, ← pow_mul, ← pow_add]; congr 1; /-> ⊢ n = n % 2 + n / 2 * 2 -/ omega
    rw [sum_congr rfl fun b hb => by
      --> b : ℕ;  hb : b ∈ range 6  ⊢ √2 ^ ((n * 6 + b) / 6 % 2) * term t (n * 6 + b) = ?m.270 b
      have := mem_range.1 hb
      --> this : b < 6
      rw [term, show (n * 6 + b) / 6 = n by omega, show (n * 6 + b) % 2 = b % 2 by omega, show (n * 6 + b) / 2 % 3 = b / 2 by omega]]
    --> ⊢ (∑ b ∈ range 6, √2 ^ (n % 2) * if n < b % 2 then 0 else ytrue (ts t (b % 2) * 2 ^ n) (b / 2) * (√(ts t (b % 2)) * ztrue (ts t (b % 2) * 2 ^ n) (b / 2) * 2 ^ (n / 2))) = …
    simp only [KK, sqrt_mul' _ (show (0 : ℝ) ≤ 2 ^ n by positivity), s]
    --> ⊢ … = √t * (√2 ^ (n % 2) * 2 ^ (n / 2)) * (2 * (aa (t * 2 ^ n) - 1) + yy (t * 2 ^ n) * (cc (t * 2 ^ n) - (t * 2 ^ n)⁻¹) + yy (t * 2 ^ n)⁻¹ * (2 * aa (2 * (t * 2 ^ n)) - aa (t * 2 ^ n) - 1)) + if n = 0 then 0 else √t⁻¹ * (√2 ^ (n % 2) * 2 ^ (n / 2)) * (2 * (aa (t⁻¹ * 2 ^ n) - 1) + yy (t⁻¹ * 2 ^ n) * (cc (t⁻¹ * 2 ^ n) - (t⁻¹ * 2 ^ n)⁻¹) + yy (t⁻¹ * 2 ^ n)⁻¹ * (2 * aa (2 * (t⁻¹ * 2 ^ n)) - aa (t⁻¹ * 2 ^ n) - 1))
    simp [sum_range_succ, ts, ytrue, ztrue]; split_ifs <;> ring
  simp only [a]
  --> ⊢ … = ∑ x ∈ range H, ∑ n ∈ range 19, (KK (knot (2 * H) x * 2 ^ n) + if n = 0 then 0 else KK ((knot (2 * H) x)⁻¹ * 2 ^ n))
  have p : ∀ n : ℕ, (2 : ℝ) ^ n = exp (n * log 2) := fun n => by rw [exp_nat_mul, exp_log two_pos]
  have b : ∀ n : ℕ, ∑ j ∈ range H, KK (knot (2 * H) j * 2 ^ n) = ∑ j ∈ range H, KK (knot (2 * H) (n * 2 * H + j)) := fun n => by
    --> n : ℕ
    --> ⊢ ∑ j ∈ range H, KK (knot (2 * H) j * 2 ^ n) = ∑ j ∈ range H, KK (knot (2 * H) (n * 2 * H + j))
    congr 1; ext j; rw [p, knot, knot, ← exp_add]; congr 2; push_cast; field_simp; /-> j : ℕ  ⊢ 1 + 2 * ↑j + 2 ^ 2 * ↑H * ↑n = 1 + 2 * (2 * ↑H * ↑n + ↑j) -/ ring
  have c : ∀ n : ℕ, ∑ j ∈ range H, KK ((knot (2 * H) j)⁻¹ * 2 ^ (n + 1)) = ∑ j ∈ range H, KK (knot (2 * H) ((n * 2 + 1) * H + j)) := fun n => by
    --> n : ℕ
    --> ⊢ ∑ j ∈ range H, KK ((knot (2 * H) j)⁻¹ * 2 ^ (n + 1)) = ∑ j ∈ range H, KK (knot (2 * H) ((n * 2 + 1) * H + j))
    rw [← sum_range_reflect]; refine sum_congr rfl fun j hj => ?_
    --> j : ℕ;  hj : j ∈ range H
    --> ⊢ KK ((knot (2 * H) (H - 1 - j))⁻¹ * 2 ^ (n + 1)) = KK (knot (2 * H) ((n * 2 + 1) * H + j))
    have := mem_range.1 hj
    --> this : j < H
    rw [p, knot, knot, ← exp_neg, ← exp_add, Nat.cast_sub (by omega), Nat.cast_sub H0]; congr 2; push_cast; field_simp; /-> ⊢ -(1 + 2 * (↑H - 1 - ↑j)) + 2 ^ 2 * ↑H * (↑n + 1) = 1 + 2 * (↑H * (2 * ↑n + 1) + ↑j) -/ ring
  rw [sum_comm]; simp only [sum_add_distrib, b]
  --> ⊢ … = ∑ x ∈ range 19, ∑ j ∈ range H, KK (knot (2 * H) (x * 2 * H + j)) + ∑ x ∈ range 19, ∑ x_1 ∈ range H, if x = 0 then 0 else KK ((knot (2 * H) x_1)⁻¹ * 2 ^ x)
  rw [sum_range_succ _ 18, sum_range_succ' _ 18, sum_blocks, sum_range_succ _ 36, sum_blocks _ 18 2]
  --> ⊢ ∑ a ∈ range 18, ∑ b ∈ range 2, ∑ b_1 ∈ range H, KK (knot (2 * H) ((a * 2 + b) * H + b_1)) + ∑ b ∈ range H, KK (knot (2 * H) (36 * H + b)) = ∑ x ∈ range 18, … + ∑ j ∈ range H, KK (knot (2 * H) (18 * 2 * H + j)) + ((∑ k ∈ range 18, ∑ x ∈ range H, if k + 1 = 0 then 0 else KK ((knot (2 * H) x)⁻¹ * 2 ^ (k + 1))) + ∑ x ∈ range H, if 0 = 0 then 0 else KK ((knot (2 * H) x)⁻¹ * 2 ^ 0))
  simp only [Nat.succ_ne_zero, if_false, if_true, c, sum_const_zero, sum_range_succ _ 1, sum_range_one, add_zero, sum_add_distrib]
  --> ⊢ ∑ x ∈ range 18, ∑ x_1 ∈ range H, KK (knot (2 * H) (x * 2 * H + x_1)) + ∑ x ∈ range 18, ∑ b ∈ range H, KK (knot (2 * H) ((x * 2 + 1) * H + b)) + … = ∑ x ∈ range 18, ∑ x_1 ∈ range H, KK (knot (2 * H) (x * 2 * H + x_1)) + … + ∑ x ∈ range 18, ∑ b ∈ range H, KK (knot (2 * H) ((x * 2 + 1) * H + b))
  exact add_right_comm _ _ _

variable (H : Facts)
include H

lemma eta_bd : 1e16 * eps ^ rounds ≤ eta ∧ eta ≤ 1e-30 := by
  obtain ⟨-, -, -, -, -, -, -, -, -, -, ⟨a, b, -⟩, -⟩ := H.2.2.2.2.2.2.2.2.2.2.2.2.2.2.2
  --> a : 10000000000000000 * ep rounds ≤ eta;  b : eta ≤ 1e-30
  unfold ep at a; /-> a : 10000000000000000 * eps ^ rounds ≤ eta -/ constructor <;> linarith

lemma V_conv {x y : ℕ → ℝ} {A B : ℝ} (hx : ∑ i ∈ range rounds, |x i| ≤ A) (hy : ∑ i ∈ range rounds, |y i| ≤ B) :
    |V x * V y - V (conv x y)| ≤ A * B * (eta / 1e16) :=
  (conv_near eps_pos.le eps_one _ hx hy).trans (mul_le_mul_of_nonneg_left (by linarith [(eta_bd H).1])
    (mul_nonneg (le_trans (by positivity) hx) (le_trans (by positivity) hy)))

lemma power_near {m : ℕ} (hm : m < powers) :
    Nr (V (Numerics.hint m)) (exp (expo m * (log 2 / (4 * knots)))) (eta / 10) ∧ V (Numerics.hint m) ≤ 4 := by
  obtain ⟨-, h, ⟨p3, e1, -, -, e4, h2⟩, -⟩ := H.2.2.2.2.2.2.2.2.2.2.2.2.2.2.2
  --> h : ∀ m < powers, 1 / 2 ≤ hint m 0 ∧ Numerics.norm m ≤ 4 ∧ Numerics.norm m ≤ 2 * hint m 0 ∧ expo m ≤ 100000 ∧ (m = 1 ∨ expo m = expo (parent m 0) + expo (parent m 1) ∧ |∑ i ∈ range rounds, (∑ a ∈ range (i + 1), hint (parent m 0) a * hint (parent m 1) (i - a) - hint m i) * ep i| ≤ eta / 1000000000) ∧ ∀ i < 2, m = 0 ∧ parent m i = 0 ∨ m = 1 ∨ 1 ≤ parent m i ∧ parent m i < m
  --> p3 : 3 ≤ powers;  e1 : expo 1 = 1;  e4 : expo (powers - 1) = 4 * knots
  --> h2 : |∑ i ∈ range rounds, hint (powers - 1) i * ep i - 2| ≤ eta / 1000000000
  have e0 := eta_pos; have e := (eta_bd H).2
  --> e0 : 0 < eta;  e : eta ≤ 1e-30
  have pos : ∀ m, m < powers → 1 / 4 ≤ V (Numerics.hint m) := fun m hm => by linarith [(V_lead (h m hm).2.2.1).1, (h m hm).1]
  have step : ∀ m, m < powers → m ≠ 1 →
      |log (V (Numerics.hint m)) - (log (V (Numerics.hint (parent m 0))) + log (V (Numerics.hint (parent m 1))))| ≤ 2 * (eta / 1e8) := by
    intro m hm m1
    --> hm✝ : m✝ < powers;  m1 : m ≠ 1
    obtain ⟨-, -, -, -, a, b⟩ := h m hm
    --> a : m = 1 ∨ expo m = expo (parent m 0) + expo (parent m 1) ∧ |∑ i ∈ range rounds, (∑ a ∈ range (i + 1), hint (parent m 0) a * hint (parent m 1) (i - a) - hint m i) * ep i| ≤ eta / 1000000000
    --> b : ∀ i < 2, m = 0 ∧ parent m i = 0 ∨ m = 1 ∨ 1 ≤ parent m i ∧ parent m i < m
    have l : ∀ i, i < 2 → parent m i < powers := fun i hi => by have := b i hi; /-> i : ℕ;  hi : i < 2;  this : m = 0 ∧ parent m i = 0 ∨ m = 1 ∨ 1 ≤ parent m i ∧ parent m i < m  ⊢ parent m i < powers -/ omega
    have p := pos _ (l 0 (by simp)); have q := pos _ (l 1 (by simp)); have r := pos m hm
    --> p : 1 / 4 ≤ V (hint (parent m 0));  q : 1 / 4 ≤ V (hint (parent m 1));  r : 1 / 4 ≤ V (hint m)
    have a : |V fun i => conv (Numerics.hint (parent m 0)) (Numerics.hint (parent m 1)) i - Numerics.hint m i| ≤ _ := (a.resolve_left m1).2
    --> a : |V fun i => conv (hint (parent m 0)) (hint (parent m 1)) i - hint m i| ≤ eta / 1000000000
    rw [V_sub] at a
    --> a : |V (conv (hint (parent m 0)) (hint (parent m 1))) - V (hint m)| ≤ eta / 1000000000
    rw [← log_mul (by positivity) (by positivity)]
    --> ⊢ |log (V (hint m)) - log (V (hint (parent m 0)) * V (hint (parent m 1)))| ≤ 2 * (eta / 1e8)
    refine (Nr.of_abs (by linarith) ?_ (by linarith)).2.2
    --> ⊢ |V (hint m) - V (hint (parent m 0)) * V (hint (parent m 1))| ≤ eta / 1e8 * V (hint m)
    rw [abs_sub_comm]
    --> ⊢ |V (hint (parent m 0)) * V (hint (parent m 1)) - V (hint m)| ≤ eta / 1e8 * V (hint m)
    exact ((abs_sub_le _ _ _).trans (add_le_add (V_conv H (h _ (l 0 (by simp))).2.1 (h _ (l 1 (by simp))).2.1) a)).trans (by nlinarith)
  have chain : ∀ m, m < powers → 1 ≤ m → |log (V (Numerics.hint m)) - expo m * log (V (Numerics.hint 1))| ≤ (expo m - 1) * (2 * (eta / 1e8)) := by
    intro m
    --> hm : m✝ < powers
    --> ⊢ m < powers → 1 ≤ m → |log (V (hint m)) - ↑(expo m) * log (V (hint 1))| ≤ (↑(expo m) - 1) * (2 * (eta / 1e8))
    induction m using Nat.strong_induction_on with | _ m ih =>
    --> ih : ∀ m_1 < m, m_1 < powers → 1 ≤ m_1 → |log (V (hint m_1)) - ↑(expo m_1) * log (V (hint 1))| ≤ (↑(expo m_1) - 1) * (2 * (eta / 1e8))
    intro hm m0
    --> hm : m < powers;  m0 : 1 ≤ m
    by_cases m1 : m = 1
    --> m1 : m = 1
    · simp [m1, e1]
    --> m1 : ¬m = 1
    obtain ⟨-, -, -, -, a, b⟩ := h m hm
    --> a : m = 1 ∨ expo m = expo (parent m 0) + expo (parent m 1) ∧ |∑ i ∈ range rounds, (∑ a ∈ range (i + 1), hint (parent m 0) a * hint (parent m 1) (i - a) - hint m i) * ep i| ≤ eta / 1000000000
    --> b : ∀ i < 2, m = 0 ∧ parent m i = 0 ∨ m = 1 ∨ 1 ≤ parent m i ∧ parent m i < m
    have I := fun i hi => abs_le.1 (ih (parent m i) (by have := b i hi; omega) (by have := b i hi; omega) (by have := b i hi; /-> i : ℕ;  hi : i < 2;  this : m = 0 ∧ parent m i = 0 ∨ m = 1 ∨ 1 ≤ parent m i ∧ parent m i < m  ⊢ 1 ≤ parent m i -/ omega))
    --> I : ∀ i < 2, -((↑(expo (parent m i)) - 1) * (2 * (eta / 1e8))) ≤ log (V (hint (parent m i))) - ↑(expo (parent m i)) * log (V (hint 1)) ∧ log (V (hint (parent m i))) - ↑(expo (parent m i)) * log (V (hint 1)) ≤ (↑(expo (parent m i)) - 1) * (2 * (eta / 1e8))
    obtain ⟨p, q⟩ := I 0 (by simp); obtain ⟨r, s⟩ := I 1 (by simp); obtain ⟨u, v⟩ := abs_le.1 (step m hm m1)
    --> p : -((↑(expo (parent m 0)) - 1) * (2 * (eta / 1e8))) ≤ log (V (hint (parent m 0))) - ↑(expo (parent m 0)) * log (V (hint 1))
    --> q : log (V (hint (parent m 0))) - ↑(expo (parent m 0)) * log (V (hint 1)) ≤ (↑(expo (parent m 0)) - 1) * (2 * (eta / 1e8))
    --> r : -((↑(expo (parent m 1)) - 1) * (2 * (eta / 1e8))) ≤ log (V (hint (parent m 1))) - ↑(expo (parent m 1)) * log (V (hint 1))
    --> s : log (V (hint (parent m 1))) - ↑(expo (parent m 1)) * log (V (hint 1)) ≤ (↑(expo (parent m 1)) - 1) * (2 * (eta / 1e8))
    --> u : -(2 * (eta / 1e8)) ≤ log (V (hint m)) - (log (V (hint (parent m 0))) + log (V (hint (parent m 1))))
    --> v : log (V (hint m)) - (log (V (hint (parent m 0))) + log (V (hint (parent m 1)))) ≤ 2 * (eta / 1e8)
    rw [(a.resolve_left m1).1, abs_le]; push_cast; /-> ⊢ -((↑(expo (parent m 0)) + ↑(expo (parent m 1)) - 1) * (2 * (eta / 1e8))) ≤ log (V (hint m)) - (↑(expo (parent m 0)) + ↑(expo (parent m 1))) * log (V (hint 1)) ∧ log (V (hint m)) - (↑(expo (parent m 0)) + ↑(expo (parent m 1))) * log (V (hint 1)) ≤ (↑(expo (parent m 0)) + ↑(expo (parent m 1)) - 1) * (2 * (eta / 1e8)) -/ constructor <;> linarith
  have J : (0 : ℝ) < knots := by have := knots_bd.1; /-> this : 2 ≤ knots -/ positivity
  have base : |log (V (Numerics.hint 1)) - log 2 / (4 * knots)| ≤ 2 * (eta / 1e8) := by
    have r := pos (powers - 1) (by omega)
    --> r : 1 / 4 ≤ V (hint (powers - 1))
    obtain ⟨p, q⟩ := abs_le.1 (Nr.of_abs (x := V (Numerics.hint (powers - 1))) (δ := eta / 1e8) (by linarith) (h2.trans (by nlinarith)) (by linarith)).2.2
    --> p : -(2 * (eta / 1e8)) ≤ log (V (hint (powers - 1))) - log 2
    --> q : log (V (hint (powers - 1))) - log 2 ≤ 2 * (eta / 1e8)
    obtain ⟨u, v⟩ := abs_le.1 (chain (powers - 1) (by omega) (by omega))
    --> u : -((↑(expo (powers - 1)) - 1) * (2 * (eta / 1e8))) ≤ log (V (hint (powers - 1))) - ↑(expo (powers - 1)) * log (V (hint 1))
    --> v : log (V (hint (powers - 1))) - ↑(expo (powers - 1)) * log (V (hint 1)) ≤ (↑(expo (powers - 1)) - 1) * (2 * (eta / 1e8))
    rw [e4] at u v; push_cast at u v
    --> u : -((4 * ↑knots - 1) * (2 * (eta / 1e8))) ≤ log (V (hint (powers - 1))) - 4 * ↑knots * log (V (hint 1))
    --> v : log (V (hint (powers - 1))) - 4 * ↑knots * log (V (hint 1)) ≤ (4 * ↑knots - 1) * (2 * (eta / 1e8))
    rw [sub_div' (by positivity), abs_div, abs_of_pos (a := 4 * (knots : ℝ)) (by positivity), div_le_iff₀ (by positivity), abs_le]
    --> ⊢ -(2 * (eta / 1e8) * (4 * ↑knots)) ≤ log (V (hint 1)) * (4 * ↑knots) - log 2 ∧ log (V (hint 1)) * (4 * ↑knots) - log 2 ≤ 2 * (eta / 1e8) * (4 * ↑knots)
    constructor <;> linarith
  refine ⟨⟨by linarith [pos m hm], exp_pos _, ?_⟩, le_of_abs_le ((V_le _).trans (h m hm).2.1)⟩
  --> ⊢ |log (V (hint m)) - log (rexp (↑(expo m) * (log 2 / (4 * ↑knots))))| ≤ eta / 10
  obtain ⟨-, -, -, c, a, b⟩ := h m hm
  --> c : expo m ≤ 100000
  --> a : m = 1 ∨ expo m = expo (parent m 0) + expo (parent m 1) ∧ |∑ i ∈ range rounds, (∑ a ∈ range (i + 1), hint (parent m 0) a * hint (parent m 1) (i - a) - hint m i) * ep i| ≤ eta / 1000000000
  --> b : ∀ i < 2, m = 0 ∧ parent m i = 0 ∨ m = 1 ∨ 1 ≤ parent m i ∧ parent m i < m
  rw [log_exp]
  --> ⊢ |log (V (hint m)) - ↑(expo m) * (log 2 / (4 * ↑knots))| ≤ eta / 10
  rcases Nat.eq_zero_or_pos m with rfl | m0
  --> hm : 0 < powers;  c : expo 0 ≤ 100000
  --> a : 0 = 1 ∨ expo 0 = expo (parent 0 0) + expo (parent 0 1) ∧ |∑ i ∈ range rounds, (∑ a ∈ range (i + 1), hint (parent 0 0) a * hint (parent 0 1) (i - a) - hint 0 i) * ep i| ≤ eta / 1000000000
  --> b : ∀ i < 2, 0 = 0 ∧ parent 0 i = 0 ∨ 0 = 1 ∨ 1 ≤ parent 0 i ∧ parent 0 i < 0
  --> ⊢ |log (V (hint 0)) - ↑(expo 0) * (log 2 / (4 * ↑knots))| ≤ eta / 10
  · have z : ∀ i, i < 2 → parent 0 i = 0 := fun i hi => by have := b i hi; /-> i : ℕ;  hi : i < 2;  this : 0 = 0 ∧ parent 0 i = 0 ∨ 0 = 1 ∨ 1 ≤ parent 0 i ∧ parent 0 i < 0  ⊢ parent 0 i = 0 -/ omega
    have a := (a.resolve_left (by simp)).1
    --> a : expo 0 = expo (parent 0 0) + expo (parent 0 1)
    have s := step 0 hm (by simp)
    --> s : |log (V (hint 0)) - (log (V (hint (parent 0 0))) + log (V (hint (parent 0 1))))| ≤ 2 * (eta / 1e8)
    rw [z 0 (by simp), z 1 (by simp)] at a s
    --> a : expo 0 = expo 0 + expo 0
    --> s : |log (V (hint 0)) - (log (V (hint 0)) + log (V (hint 0)))| ≤ 2 * (eta / 1e8)
    rw [show expo 0 = 0 by omega]; simp at s ⊢; /-> s : |log (V (hint 0))| ≤ 2 * (eta / 1e8)  ⊢ |log (V (hint 0))| ≤ eta / 10 -/ linarith
  --> m0 : m > 0
  refine (abs_sub_le _ (expo m * log (V (Numerics.hint 1))) _).trans ?_
  --> ⊢ |log (V (hint m)) - ↑(expo m) * log (V (hint 1))| + |↑(expo m) * log (V (hint 1)) - ↑(expo m) * (log 2 / (4 * ↑knots))| ≤ eta / 10
  rw [← mul_sub, abs_mul, Nat.abs_cast]; rify at c
  --> c : ↑(expo m) ≤ 100000  ⊢ … + ↑(expo m) * |log (V (hint 1)) - log 2 / (4 * ↑knots)| ≤ eta / 10
  nlinarith [chain m hm m0, mul_le_mul c base (abs_nonneg _) (by norm_num)]

section
variable {X A : ℕ → ℕ → ℕ → ℝ} {R : ℕ → ℕ → ℝ} {sh : ℕ → ℕ → ℕ} {G b : ℕ} (C : Checks X A R sh G)
  (hR : R = fun b e => RS (X b) eps (Numerics.over e) (left (2 * e)) (right (2 * e)) (left (2 * e + 1)) (right (2 * e + 1)) (rounds - 1))
  (hb : b < pairs)
include C hb

lemma unknown {v : ℕ} (hv : v < 152) : 0 < X b v 0 ∧ X b v 0 / 2 ≤ V (X b v) ∧ V (X b v) ≤ 2 * X b v 0 ∧ 0 < V (X b v) ∧
    V (X b v) ≤ 4 ∧ |V (A b v) - V (X b v)| ≤ eta := by
  obtain ⟨p, q, r, s⟩ := C.1 b hb v hv
  --> p : 0 < X b v 0;  q : X b v 0 ≤ 2;  r : ∑ i ∈ range rounds, |X b v i| ≤ 2 * X b v 0
  --> s : |∑ i ∈ range (sh b v + rounds), ((if i < rounds then A b v i * ep i else 0) - if i < sh b v then 0 else X b v (i - sh b v) * ep (i - sh b v))| ≤ eta
  obtain ⟨l, u⟩ := V_lead r
  --> l : X b v 0 / 2 ≤ V (X b v);  u : V (X b v) ≤ 2 * X b v 0
  refine ⟨p, l, u, by linarith, by linarith, ?_⟩
  --> ⊢ |V (A b v) - V (X b v)| ≤ eta
  rw [sum_sub_distrib] at s
  --> s : |(∑ x ∈ range (sh b v + rounds), if x < rounds then A b v x * ep x else 0) - ∑ x ∈ range (sh b v + rounds), if x < sh b v then 0 else X b v (x - sh b v) * ep (x - sh b v)| ≤ eta
  convert s using 3
  --> ⊢ V (A b v) = ∑ x ∈ range (sh b v + rounds), if x < rounds then A b v x * ep x else 0
  · rw [← sum_filter, V]; congr 1; ext i; simp; /-> i : ℕ  ⊢ i < rounds → i < sh b v + rounds -/ omega
  --> ⊢ V (X b v) = ∑ x ∈ range (sh b v + rounds), if x < sh b v then 0 else X b v (x - sh b v) * ep (x - sh b v)
  · rw [sum_range_add, sum_eq_zero fun i hi => if_pos (mem_range.1 hi)]; /-> ⊢ V (X b v) = 0 + ∑ x ∈ range rounds, if sh b v + x < sh b v then 0 else X b v (sh b v + x - sh b v) * ep (sh b v + x - sh b v) -/ simp [V]

include hR
lemma equation {e p q c r s : ℕ} (h : reads e p q c r s = 1) (l : e < 114 ∧ p < 152 ∧ q < 152 ∧ r < 152 ∧ s < 152 ∧ 0 < c) :
    0 ≤ resS X R b e ∧ Nr (V (X b p) * if q = 0 then 1 else V (X b q)) (c * (V (X b r) * if s = 0 then 1 else V (X b s)))
      (16 * resS X R b e + eta) := by
  obtain ⟨h1, h2, h3, h4, h5⟩ := of_ite h
  --> h1 : left (2 * e) = p;  h2 : right (2 * e) = q;  h3 : coef e = c;  h4 : left (2 * e + 1) = r
  --> h5 : right (2 * e + 1) = s
  have e0 := eta_pos; have e1 := (eta_bd H).2; have ε0 := eps_pos
  --> e0 : 0 < eta;  e1 : eta ≤ 1e-30;  ε0 : 0 < eps
  have prod : ∀ p q, p < 152 → q < 152 → 0 < X b p 0 * second (X b) q 0 ∧
      X b p 0 * second (X b) q 0 ≤ 4 * (V (X b p) * if q = 0 then 1 else V (X b q)) ∧
      |(V (X b p) * if q = 0 then 1 else V (X b q)) - V (conv (X b p) (second (X b) q))| ≤ eta / 100 * (V (X b p) * if q = 0 then 1 else V (X b q)) := by
    intro p q hp hq
    --> h : reads e p✝ q✝ c r s = 1;  l : e < 114 ∧ p✝ < 152 ∧ q✝ < 152 ∧ r < 152 ∧ s < 152 ∧ 0 < c
    --> h1 : left (2 * e) = p✝;  h2 : right (2 * e) = q✝;  hp : p < 152;  hq : q < 152
    obtain ⟨p0, -, np, -⟩ := C.1 b hb p hp
    --> p0 : 0 < X b p 0;  np : ∑ i ∈ range rounds, |X b p i| ≤ 2 * X b p 0
    obtain ⟨q0, nq, vq⟩ : 0 < second (X b) q 0 ∧ ∑ i ∈ range rounds, |second (X b) q i| ≤ 2 * second (X b) q 0 ∧
        (if q = 0 then 1 else V (X b q)) = V (second (X b) q) := by
      unfold second; by_cases z : q = 0
      --> z : q = 0
      --> ⊢ (0 < if q = 0 then if 0 = 0 then 1 else 0 else X b q 0) ∧ (∑ i ∈ range rounds, |if q = 0 then if i = 0 then 1 else 0 else X b q i| ≤ 2 * if q = 0 then if 0 = 0 then 1 else 0 else X b q 0) ∧ (if q = 0 then 1 else V (X b q)) = V fun i => if q = 0 then if i = 0 then 1 else 0 else X b q i
      · simp [z, V, apply_ite abs, rounds, ep]
      --> z : ¬q = 0
      --> ⊢ (0 < if q = 0 then if 0 = 0 then 1 else 0 else X b q 0) ∧ (∑ i ∈ range rounds, |if q = 0 then if i = 0 then 1 else 0 else X b q i| ≤ 2 * if q = 0 then if 0 = 0 then 1 else 0 else X b q 0) ∧ (if q = 0 then 1 else V (X b q)) = V fun i => if q = 0 then if i = 0 then 1 else 0 else X b q i
      · simp only [if_neg z, and_true]; /-> ⊢ 0 < X b q 0 ∧ ∑ x ∈ range rounds, |X b q x| ≤ 2 * X b q 0 -/ exact ⟨(C.1 b hb q hq).1, (C.1 b hb q hq).2.2.1⟩
    have a := (V_lead np).1
    --> a : X b p 0 / 2 ≤ V (X b p)
    have := mul_le_mul a (V_lead nq).1 (by positivity) (by linarith)
    --> this : X b p 0 / 2 * (second (X b) q 0 / 2) ≤ V (X b p) * V (second (X b) q)
    rw [vq]
    --> ⊢ 0 < X b p 0 * second (X b) q 0 ∧ X b p 0 * second (X b) q 0 ≤ 4 * (V (X b p) * V (second (X b) q)) ∧ |V (X b p) * V (second (X b) q) - V (conv (X b p) (second (X b) q))| ≤ eta / 100 * (V (X b p) * V (second (X b) q))
    exact ⟨by positivity, by linarith, (V_conv H np nq).trans (by nlinarith [mul_pos p0 q0])⟩
  obtain ⟨p1, p2, p3⟩ := prod p q (by omega) (by omega)
  --> p1 : 0 < X b p 0 * second (X b) q 0
  --> p2 : X b p 0 * second (X b) q 0 ≤ 4 * (V (X b p) * if q = 0 then 1 else V (X b q))
  --> p3 : |(V (X b p) * if q = 0 then 1 else V (X b q)) - V (conv (X b p) (second (X b) q))| ≤ eta / 100 * (V (X b p) * if q = 0 then 1 else V (X b q))
  obtain ⟨q1, q2, q3⟩ := prod r s (by omega) (by omega)
  --> q1 : 0 < X b r 0 * second (X b) s 0
  --> q2 : X b r 0 * second (X b) s 0 ≤ 4 * (V (X b r) * if s = 0 then 1 else V (X b s))
  --> q3 : |(V (X b r) * if s = 0 then 1 else V (X b s)) - V (conv (X b r) (second (X b) s))| ≤ eta / 100 * (V (X b r) * if s = 0 then 1 else V (X b s))
  have small : resS X R b e ≤ 1e-6 := (C.2.1 b hb e l.1).trans (by split_ifs <;> linarith)
  have key : resS X R b e = |V (conv (X b p) (second (X b) q)) - c * V (conv (X b r) (second (X b) s))| / (X b p 0 * second (X b) q 0) := by
    rw [resS, hR]; simp only [Numerics.over, h1, h2, h3, h4, h5, rough_eq, div_one]
    --> ⊢ |RS (X b) eps (1 / ↑c) p q r s (rounds - 1)| * ep (rounds - 1) / (X b p 0 * if q = 0 then 1 else X b q 0) = …
    rw [ep, ← abs_of_pos (pow_pos ε0 (rounds - 1)), ← abs_mul, RS_eq _ ε0.ne']; /-> ⊢ |∑ l ∈ range (rounds - 1 + 1), conv (X b p) (second (X b) q) l * eps ^ l - ↑c * ∑ l ∈ range (rounds - 1 + 1), conv (X b r) (second (X b) s) l * eps ^ l| / … = … -/ rfl
  have r0 : 0 ≤ resS X R b e := by rw [key]; /-> ⊢ 0 ≤ |V (conv (X b p) (second (X b) q)) - ↑c * V (conv (X b r) (second (X b) s))| / (X b p 0 * second (X b) q 0) -/ positivity
  have k := ((div_eq_iff p1.ne').1 key.symm).trans_le (mul_le_mul_of_nonneg_left p2 r0)
  --> k : |V (conv (X b p) (second (X b) q)) - ↑c * V (conv (X b r) (second (X b) s))| ≤ resS X R b e * (4 * (V (X b p) * if q = 0 then 1 else V (X b q)))
  have q3 := mul_le_mul_of_nonneg_left q3 (abs_nonneg (c : ℝ))
  --> q3 : |↑c| * … ≤ |↑c| * (eta / 100 * …)
  rw [← abs_mul, Nat.abs_cast, mul_sub, mul_left_comm _ (eta / 100)] at q3
  --> q3 : |↑c * … - ↑c * V (conv (X b r) (second (X b) s))| ≤ eta / 100 * (↑c * …)
  clear key
  generalize c * (V (X b r) * if s = 0 then 1 else V (X b s)) = Q at *
  --> Q : ℝ;  q3 : |Q - ↑c * V (conv (X b r) (second (X b) s))| ≤ eta / 100 * Q
  --> ⊢ 0 ≤ resS X R b e ∧ Nr (V (X b p) * if q = 0 then 1 else V (X b q)) Q (16 * resS X R b e + eta)
  generalize (V (X b p) * if q = 0 then 1 else V (X b q)) = P at *
  --> P : ℝ;  p2 : X b p 0 * second (X b) q 0 ≤ 4 * P
  --> p3 : |P - V (conv (X b p) (second (X b) q))| ≤ eta / 100 * P
  --> k : |V (conv (X b p) (second (X b) q)) - ↑c * V (conv (X b r) (second (X b) s))| ≤ resS X R b e * (4 * P)
  --> ⊢ 0 ≤ resS X R b e ∧ Nr P Q (16 * resS X R b e + eta)
  have P0 : 0 < P := by linarith
  refine ⟨r0, (Nr.of_abs (δ := 8 * resS X R b e + eta / 2) P0 ?_ (by linarith)).mono (by linarith)⟩
  --> ⊢ |P - Q| ≤ (8 * resS X R b e + eta / 2) * P
  have d : |P - Q| ≤ eta / 100 * (P + Q) + resS X R b e * (4 * P) := by
    rw [abs_le] at *; constructor <;> linarith [p3.1, p3.2, q3.1, q3.2, k.1, k.2]
  nlinarith [mul_le_mul_of_nonneg_left (neg_abs_le (P - Q)) e0.le, mul_le_mul_of_nonneg_left e1 (abs_nonneg (P - Q)), mul_pos e0 P0, abs_nonneg (P - Q)]

lemma pair (hG : G < groups) : Pair (100 * eta) (knot knots (G * pairs + b)) (fun v => V (X b v))
    fun e => 2 * resS X R b e := by
  obtain ⟨-, -, -, hf, ⟨s0, s1, S⟩, -, -, -, -, -, ⟨-, -, hq, -⟩, -⟩ := H.2.2.2.2.2.2.2.2.2.2.2.2.2.2.2
  --> hf : ∀ j < groups * pairs, factor j 0 < powers ∧ factor j 1 < powers ∧ expo (factor j 0) + expo (factor j 1) = 2 * j + 1
  --> s0 : reads 0 150 0 1 2 3 = 1;  s1 : reads 1 0 0 1 150 151 = 1
  --> hq : rexp (-(π * (0.7 * 2 ^ 16))) ≤ eta
  have e0 := eta_pos; have e1 := (eta_bd H).2
  --> e0 : 0 < eta;  e1 : eta ≤ 1e-30
  have U := fun v hv => unknown H C hb (v := v) hv
  --> U : ∀ v < 152, 0 < X b v 0 ∧ X b v 0 / 2 ≤ V (X b v) ∧ V (X b v) ≤ 2 * X b v 0 ∧ 0 < V (X b v) ∧ V (X b v) ≤ 4 ∧ |V (A b v) - V (X b v)| ≤ eta
  have P := fun v hv => (U v hv).2.2.2.1
  --> P : ∀ v < 152, 0 < V (X b v)
  have W := fun v hv => abs_le.1 (U v hv).2.2.2.2.2
  --> W : ∀ v < 152, -eta ≤ V (A b v) - V (X b v) ∧ V (A b v) - V (X b v) ≤ eta
  have E : ∀ {e p q c r s : ℕ}, reads e p q c r s = 1 → (e < 114 ∧ p < 152 ∧ q < 152 ∧ r < 152 ∧ s < 152 ∧ 0 < c) ∧ ¬(16 ≤ e ∧ e < 82 ∧ e / 2 ≠ 38) →
      Nr (V (X b p) * if q = 0 then 1 else V (X b q)) (c * (V (X b r) * if s = 0 then 1 else V (X b s))) (17 * eta) := fun h l =>
    (equation H C hR hb h l.1).2.mono (by linarith [(C.2.1 b hb _ l.1.1).trans_eq (if_neg l.2)])
  have hj : G * pairs + b < groups * pairs := by nlinarith
  obtain ⟨f0, f1, fe⟩ := hf _ hj
  --> f0 : factor (G * pairs + b) 0 < powers;  f1 : factor (G * pairs + b) 1 < powers
  --> fe : expo (factor (G * pairs + b) 0) + expo (factor (G * pairs + b) 1) = 2 * (G * pairs + b) + 1
  have D := C.2.2.2.1 b hb
  --> D : ∀ o < 2, 1 / 4 ≤ X b (84 + o) 0 ∧ 4 * X b (116 + o) 0 ^ 2 ≤ eta ∧ |V (X b 0) - 1| ≤ eta ∧ |V fun i => A b (84 + o) i + A b (118 + (1 - o)) i - 2 * A b (120 + (1 - o)) i| ≤ eta ∧ |V fun i => A b (118 + o) i - A b (118 + (1 - o)) i| ≤ eta ∧ ∀ i < rounds, X b (2 + o) i = hint (factor (G * pairs + b) o) i
  have one := (D 0 (by simp)).2.2.1
  --> one : |V (X b 0) - 1| ≤ eta
  generalize hJ : G * pairs + b = j at *
  --> j : ℕ;  hJ : G * pairs + b = j;  hj : j < groups * pairs;  f0 : factor j 0 < powers
  --> f1 : factor j 1 < powers;  fe : expo (factor j 0) + expo (factor j 1) = 2 * j + 1
  --> D : ∀ o < 2, 1 / 4 ≤ X b (84 + o) 0 ∧ 4 * X b (116 + o) 0 ^ 2 ≤ eta ∧ |V (X b 0) - 1| ≤ eta ∧ … ∧ … ∧ ∀ i < rounds, X b (2 + o) i = hint (factor j o) i
  --> ⊢ Pair (100 * eta) (knot knots j) (fun v => V (X b v)) fun e => 2 * resS X R b e
  have J : (2 * j + 1 : ℝ) ≤ knots := odd_le hj
  have J0 : (0 : ℝ) < knots := lt_of_lt_of_le (by positivity) J
  have t1 := knot_ge knots j
  --> t1 : 1 ≤ knot knots j
  have top0 : Nr (V (X b 150)) √(knot knots j) (18 * eta) := by
    have v : ∀ o, o < 2 → V (X b (2 + o)) = V (Numerics.hint (factor j o)) := fun o ho =>
      sum_congr rfl fun i hi => by rw [(D o ho).2.2.2.2.2 i (mem_range.1 hi)]
    have a := (power_near H f0).1.mul (power_near H f1).1
    --> a : Nr (V (hint (factor j 0)) * V (hint (factor j 1))) (rexp (↑(expo (factor j 0)) * (log 2 / (4 * ↑knots))) * rexp (↑(expo (factor j 1)) * (log 2 / (4 * ↑knots)))) (eta / 10 + eta / 10)
    rw [← v 0 (by simp), ← v 1 (by simp), ← exp_add, ← add_mul, ← Nat.cast_add, fe] at a
    --> a : Nr (V (X b (2 + 0)) * V (X b (2 + 1))) (rexp (↑(2 * j + 1) * (log 2 / (4 * ↑knots)))) (eta / 10 + eta / 10)
    have c : Nr (V (X b 150)) (V (X b 2) * V (X b 3)) (17 * eta) := by simpa using E s0 (by simp)
    convert (c.trans a).mono (ε := 18 * eta) (by linarith) using 1
    --> ⊢ √(knot knots j) = rexp (↑(2 * j + 1) * (log 2 / (4 * ↑knots)))
    rw [knot, ← exp_half]; congr 1; push_cast; /-> ⊢ log 2 / ↑knots * (1 / 2 + ↑j) / 2 = (2 * ↑j + 1) * (log 2 / (4 * ↑knots)) -/ ring
  have top : ∀ o, o < 2 → Nr (V (X b (150 + o))) √(ts (knot knots j) o) (100 * eta) := by
    intro o ho; interval_cases o
    --> o : ℕ;  ho : 0 < 2  ⊢ Nr (V (X b (150 + 0))) (√(ts (knot knots j) 0)) (100 * eta)
    · exact top0.mono (by linarith)
    --> o : ℕ;  ho : 1 < 2  ⊢ Nr (V (X b (150 + 1))) (√(ts (knot knots j) 1)) (100 * eta)
    have c : Nr (V (X b 0)) (V (X b 150) * V (X b 151)) (17 * eta) := by simpa using E s1 (by simp)
    have d := ((Nr.of_abs (δ := eta) one_pos (by rwa [abs_sub_comm, mul_one]) (by linarith)).trans c).2.2
    --> d : |log 1 - log (V (X b 150) * V (X b 151))| ≤ 2 * eta + 17 * eta
    rw [log_mul (P _ (by simp)).ne' (P _ (by simp)).ne', log_one, abs_le] at d
    --> d : -(2 * eta + 17 * eta) ≤ 0 - (log (V (X b 150)) + log (V (X b 151))) ∧ 0 - (log (V (X b 150)) + log (V (X b 151))) ≤ 2 * eta + 17 * eta
    obtain ⟨p, q⟩ := abs_le.1 top0.2.2
    --> p : -(18 * eta) ≤ log (V (X b 150)) - log √(knot knots j)
    --> q : log (V (X b 150)) - log √(knot knots j) ≤ 18 * eta
    refine ⟨P _ (by simp), sqrt_pos.2 (inv_pos.2 (by linarith)), ?_⟩
    --> ⊢ |log (V (X b (150 + 1))) - log √(ts (knot knots j) 1)| ≤ 100 * eta
    rw [ts, if_neg one_ne_zero, sqrt_inv, log_inv, abs_le]; /-> ⊢ -(100 * eta) ≤ log (V (X b (150 + 1))) - -log √(knot knots j) ∧ log (V (X b (150 + 1))) - -log √(knot knots j) ≤ 100 * eta -/ constructor <;> linarith [d.1, d.2]
  have lin : ∀ o, o < 2 → ∀ n, n < 16 → ∀ y, |V (X b (2 * (59 + n) + o)) - y| ≤ 4 * eta → Nr (V (X b (2 * (59 + n) + o))) y (100 * eta) := by
    intro o ho n hn y h
    --> o : ℕ;  ho : o < 2;  n : ℕ;  hn : n < 16;  y : ℝ;  h : |V (X b (2 * (59 + n) + o)) - y| ≤ 4 * eta
    have a := (C.2.2.1 b hb o ho n hn).1
    --> a : 1 / 4 ≤ X b (2 * (59 + n) + o) 0
    have c := (U (2 * (59 + n) + o) (by omega)).2.1
    --> c : X b (2 * (59 + n) + o) 0 / 2 ≤ V (X b (2 * (59 + n) + o))
    exact (Nr.of_abs (δ := 32 * eta) (by linarith) (h.trans (by nlinarith)) (by linarith)).mono (by linarith)
  refine ⟨by linarith, by linarith, fun o ho => ?_, by linarith, fun o ho => ⟨fun n hn => ?_, top o ho, fun n hn => ?_, fun n hn => ?_, ?_, ?_⟩,
    fun o ho => ?_, fun o ho => ?_, fun o ho => ?_, P, fun o ho l hl => ?_, fun e he => ?_⟩
  --> o : ℕ;  ho : o < 2  ⊢ 0.7 ≤ ts (knot knots j) o
  · unfold ts; split_ifs
    --> h✝ : o = 0  ⊢ 0.7 ≤ knot knots j
    · linarith
    --> h✝ : ¬o = 0  ⊢ 0.7 ≤ (knot knots j)⁻¹
    have : knot knots j ^ 2 ≤ 2 := by
      rw [knot, ← exp_nat_mul, ← le_log_iff_exp_le two_pos]; push_cast; field_simp; /-> ⊢ 1 + 2 * ↑j ≤ ↑knots -/ linarith
    rw [le_inv_comm₀ (by norm_num) (by linarith)]; /-> ⊢ knot knots j ≤ 0.7⁻¹ -/ nlinarith
  --> o : ℕ;  ho : o < 2;  n : ℕ;  hn : n ≤ 16
  --> ⊢ V (X b (2 * (59 + n) + o)) ≤ 4 ∧ 0 < V (X b (2 * (42 + n) + o)) ∧ V (X b (2 * (42 + n) + o)) ≤ 4
  · exact ⟨(U _ (by omega)).2.2.2.2.1, P _ (by omega), (U _ (by omega)).2.2.2.2.1⟩
  --> o : ℕ;  ho : o < 2;  n : ℕ;  hn : n < 16
  --> ⊢ Nr (V (X b (2 * (59 + n) + o))) (V (X b (2 * (59 + (n + 1)) + o)) + V (X b (2 * (42 + (n + 1)) + o))) (100 * eta)
  · refine lin o ho n hn _ ?_
    --> ⊢ |V (X b (2 * (59 + n) + o)) - (V (X b (2 * (59 + (n + 1)) + o)) + V (X b (2 * (42 + (n + 1)) + o)))| ≤ 4 * eta
    have a := (C.2.2.1 b hb o ho n hn).2
    --> a : |V fun i => A b (2 * (59 + n) + o) i - A b (2 * (59 + (n + 1)) + o) i - A b (2 * (42 + (n + 1)) + o) i| ≤ eta
    obtain ⟨p, q⟩ := W (2 * (59 + n) + o) (by omega); obtain ⟨r, s⟩ := W (2 * (59 + (n + 1)) + o) (by omega)
    --> p : -eta ≤ V (A b (2 * (59 + n) + o)) - V (X b (2 * (59 + n) + o))
    --> q : V (A b (2 * (59 + n) + o)) - V (X b (2 * (59 + n) + o)) ≤ eta
    --> r : -eta ≤ V (A b (2 * (59 + (n + 1)) + o)) - V (X b (2 * (59 + (n + 1)) + o))
    --> s : V (A b (2 * (59 + (n + 1)) + o)) - V (X b (2 * (59 + (n + 1)) + o)) ≤ eta
    obtain ⟨u, v⟩ := W (2 * (42 + (n + 1)) + o) (by omega)
    --> u : -eta ≤ V (A b (2 * (42 + (n + 1)) + o)) - V (X b (2 * (42 + (n + 1)) + o))
    --> v : V (A b (2 * (42 + (n + 1)) + o)) - V (X b (2 * (42 + (n + 1)) + o)) ≤ eta
    simp only [V_sub, abs_le] at a ⊢; /-> a : -eta ≤ V (A b (2 * (59 + n) + o)) - V (A b (2 * (59 + (n + 1)) + o)) - V (A b (2 * (42 + (n + 1)) + o)) ∧ V (A b (2 * (59 + n) + o)) - V (A b (2 * (59 + (n + 1)) + o)) - V (A b (2 * (42 + (n + 1)) + o)) ≤ eta  ⊢ -(4 * eta) ≤ … ∧ V (X b (2 * (59 + n) + o)) - (V (X b (2 * (59 + (n + 1)) + o)) + V (X b (2 * (42 + (n + 1)) + o))) ≤ 4 * eta -/ constructor <;> linarith [a.1, a.2]
  --> o : ℕ;  ho : o < 2;  n : ℕ;  hn : n < 16
  --> ⊢ Nr (V (X b (2 * (42 + n) + o)) * V (X b (2 * (42 + n) + o))) (4 * (V (X b (2 * (59 + (n + 1)) + o)) * V (X b (2 * (42 + (n + 1)) + o)))) (100 * eta)
  · simpa using (E ((S o ho).2.1 n hn) (by omega)).mono (ε := 100 * eta) (by linarith)
  --> o : ℕ;  ho : o < 2  ⊢ V (X b (2 * (42 + 16) + o)) ^ 2 ≤ 100 * eta
  · obtain ⟨-, -, a, c, -⟩ := U (116 + o) (by omega)
    --> a : V (X b (116 + o)) ≤ 2 * X b (116 + o) 0;  c : 0 < V (X b (116 + o))
    exact (pow_le_pow_left₀ c.le a 2).trans (by linarith [(D o ho).2.1])
  --> o : ℕ;  ho : o < 2  ⊢ 1 / 8 ≤ V (X b (2 * (42 + 0) + o))
  · exact le_trans (by linarith [(D o ho).1]) (U (84 + o) (by omega)).2.1
  --> o : ℕ;  ho : o < 2  ⊢ Nr (V (X b (118 + o))) (V (X b (118 + (1 - o)))) (100 * eta)
  · refine lin o ho 0 (by simp) _ ?_
    --> ⊢ |V (X b (2 * (59 + 0) + o)) - V (X b (118 + (1 - o)))| ≤ 4 * eta
    have a := (D o ho).2.2.2.2.1
    --> a : |V fun i => A b (118 + o) i - A b (118 + (1 - o)) i| ≤ eta
    obtain ⟨p, q⟩ := W (118 + o) (by omega); obtain ⟨r, s⟩ := W (118 + (1 - o)) (by omega)
    --> p : -eta ≤ V (A b (118 + o)) - V (X b (118 + o));  q : V (A b (118 + o)) - V (X b (118 + o)) ≤ eta
    --> r : -eta ≤ V (A b (118 + (1 - o))) - V (X b (118 + (1 - o)))
    --> s : V (A b (118 + (1 - o))) - V (X b (118 + (1 - o))) ≤ eta
    simp only [V_sub, abs_le, Nat.reduceAdd, Nat.reduceMul] at a ⊢; /-> a : -eta ≤ V (A b (118 + o)) - V (A b (118 + (1 - o))) ∧ V (A b (118 + o)) - V (A b (118 + (1 - o))) ≤ eta  ⊢ -(4 * eta) ≤ V (X b (118 + o)) - V (X b (118 + (1 - o))) ∧ V (X b (118 + o)) - V (X b (118 + (1 - o))) ≤ 4 * eta -/ constructor <;> linarith [a.1, a.2]
  --> o : ℕ;  ho : o < 2
  --> ⊢ |V (X b (84 + o)) + V (X b (118 + (1 - o))) - 2 * V (X b (120 + (1 - o)))| ≤ 100 * eta
  · have a := (D o ho).2.2.2.1
    --> a : |V fun i => A b (84 + o) i + A b (118 + (1 - o)) i - 2 * A b (120 + (1 - o)) i| ≤ eta
    obtain ⟨p, q⟩ := W (84 + o) (by omega); obtain ⟨r, s⟩ := W (118 + (1 - o)) (by omega); obtain ⟨u, v⟩ := W (120 + (1 - o)) (by omega)
    --> p : -eta ≤ V (A b (84 + o)) - V (X b (84 + o));  q : V (A b (84 + o)) - V (X b (84 + o)) ≤ eta
    --> r : -eta ≤ V (A b (118 + (1 - o))) - V (X b (118 + (1 - o)))
    --> s : V (A b (118 + (1 - o))) - V (X b (118 + (1 - o))) ≤ eta
    --> u : -eta ≤ V (A b (120 + (1 - o))) - V (X b (120 + (1 - o)))
    --> v : V (A b (120 + (1 - o))) - V (X b (120 + (1 - o))) ≤ eta
    simp only [V_sub, V_add, V_mul, abs_le] at a ⊢; /-> a : -eta ≤ V (A b (84 + o)) + V (A b (118 + (1 - o))) - 2 * V (A b (120 + (1 - o))) ∧ V (A b (84 + o)) + V (A b (118 + (1 - o))) - 2 * V (A b (120 + (1 - o))) ≤ eta  ⊢ -(100 * eta) ≤ … ∧ V (X b (84 + o)) + V (X b (118 + (1 - o))) - 2 * V (X b (120 + (1 - o))) ≤ 100 * eta -/ constructor <;> linarith [a.1, a.2]
  --> o : ℕ;  ho : o < 2
  --> ⊢ |400 * log (V (X b (76 + o))) - 81 * (log (V (X b (116 + o))) - log √(ts (knot knots j) o) - log 4)| ≤ 1e5 * (100 * eta)
  · have L : ∀ {e p q c r s : ℕ}, reads e p q c r s = 1 → (e < 114 ∧ p < 152 ∧ q < 152 ∧ r < 152 ∧ s < 152 ∧ 0 < c) ∧ ¬(16 ≤ e ∧ e < 82 ∧ e / 2 ≠ 38) →
        q ≠ 0 → |log (V (X b p)) + log (V (X b q)) - (log c + (log (V (X b r)) + if s = 0 then 0 else log (V (X b s))))| ≤ 17 * eta := by
      intro e p q c r s h l q0
      --> e p q c r s : ℕ;  h : reads e p q c r s = 1
      --> l : (e < 114 ∧ p < 152 ∧ q < 152 ∧ r < 152 ∧ s < 152 ∧ 0 < c) ∧ ¬(16 ≤ e ∧ e < 82 ∧ e / 2 ≠ 38)
      --> q0 : q ≠ 0
      have := P p (by omega); have := P q (by omega); have := P r (by omega); have := P s (by omega); have : 0 < c := by omega
      convert (E h l).2.2 using 3
      --> ⊢ log (V (X b p)) + log (V (X b q)) = log (V (X b p) * if q = 0 then 1 else V (X b q))
      · rw [if_neg q0, log_mul] <;> positivity
      --> ⊢ log ↑c + … = log (↑c * (V (X b r) * if s = 0 then 1 else V (X b s)))
      · rw [log_mul, log_mul, apply_ite log, log_one] <;> positivity
    obtain ⟨y, c, h1, h2, h3, h4, h5, h6, h7⟩ := S o ho
    --> y : ∀ l < 33, reads (2 * (8 + l) + o) (2 * (8 + l) + o) (2 * (8 + l) + o) 1 (2 * (8 + (l + 1)) + o) 0 = 1
    --> c : ∀ n < 16, reads (2 * (41 + n) + o) (2 * (42 + n) + o) (2 * (42 + n) + o) 4 (2 * (59 + (n + 1)) + o) (2 * (42 + (n + 1)) + o) = 1
    --> h1 : reads (2 + o) (4 + o) (4 + o) 1 (114 + o) (116 + o) = 1
    --> h2 : reads (4 + o) (4 + o) (150 + (1 - o)) 4 (6 + o) (6 + o) = 1
    --> h3 : reads (6 + o) (6 + o) (6 + o) 1 (8 + o) (78 + o) = 1
    --> h4 : reads (8 + o) (10 + o) (10 + o) 1 (8 + o) (6 + o) = 1
    --> h5 : reads (10 + o) (12 + o) (12 + o) 1 (10 + o) 0 = 1
    --> h6 : reads (12 + o) (14 + o) (14 + o) 1 (12 + o) (8 + o) = 1
    --> h7 : reads (14 + o) (14 + o) (8 + o) 1 (76 + o) (78 + o) = 1
    have y := L (y 30 (by simp)) (by omega) (by omega); have c := L (c 15 (by simp)) (by omega) (by omega)
    --> y : |log (V (X b (2 * (8 + 30) + o))) + log (V (X b (2 * (8 + 30) + o))) - (log ↑1 + (log (V (X b (2 * (8 + (30 + 1)) + o))) + if 0 = 0 then 0 else log (V (X b 0))))| ≤ 17 * eta
    --> c : |log (V (X b (2 * (42 + 15) + o))) + log (V (X b (2 * (42 + 15) + o))) - (log ↑4 + (log (V (X b (2 * (59 + (15 + 1)) + o))) + if 2 * (42 + (15 + 1)) + o = 0 then 0 else log (V (X b (2 * (42 + (15 + 1)) + o)))))| ≤ 17 * eta
    have h1 := L h1 (by omega) (by omega); have h2 := L h2 (by omega) (by omega); have h3 := L h3 (by omega) (by omega)
    --> h1 : |log (V (X b (4 + o))) + log (V (X b (4 + o))) - (log ↑1 + (log (V (X b (114 + o))) + if 116 + o = 0 then 0 else log (V (X b (116 + o)))))| ≤ 17 * eta
    --> h2 : |log (V (X b (4 + o))) + log (V (X b (150 + (1 - o)))) - (log ↑4 + (log (V (X b (6 + o))) + if 6 + o = 0 then 0 else log (V (X b (6 + o)))))| ≤ 17 * eta
    --> h3 : |log (V (X b (6 + o))) + log (V (X b (6 + o))) - (log ↑1 + (log (V (X b (8 + o))) + if 78 + o = 0 then 0 else log (V (X b (78 + o)))))| ≤ 17 * eta
    have h4 := L h4 (by omega) (by omega); have h5 := L h5 (by omega) (by omega); have h6 := L h6 (by omega) (by omega)
    --> h4 : |log (V (X b (10 + o))) + log (V (X b (10 + o))) - (log ↑1 + (log (V (X b (8 + o))) + if 6 + o = 0 then 0 else log (V (X b (6 + o)))))| ≤ 17 * eta
    --> h5 : |log (V (X b (12 + o))) + log (V (X b (12 + o))) - (log ↑1 + (log (V (X b (10 + o))) + if 0 = 0 then 0 else log (V (X b 0))))| ≤ 17 * eta
    --> h6 : |log (V (X b (14 + o))) + log (V (X b (14 + o))) - (log ↑1 + (log (V (X b (12 + o))) + if 8 + o = 0 then 0 else log (V (X b (8 + o)))))| ≤ 17 * eta
    have h7 := L h7 (by omega) (by omega)
    --> h7 : |log (V (X b (14 + o))) + log (V (X b (8 + o))) - (log ↑1 + (log (V (X b (76 + o))) + if 78 + o = 0 then 0 else log (V (X b (78 + o)))))| ≤ 17 * eta
    have u := (top o ho).2.2; have v := (top (1 - o) (by omega)).2.2
    --> u : |log (V (X b (150 + o))) - log √(ts (knot knots j) o)| ≤ 100 * eta
    --> v : |log (V (X b (150 + (1 - o)))) - log √(ts (knot knots j) (1 - o))| ≤ 100 * eta
    rw [ts_other _ ho, sqrt_inv, log_inv] at v
    --> v : |log (V (X b (150 + (1 - o)))) - -log √(ts (knot knots j) o)| ≤ 100 * eta
    simp only [abs_le, Nat.reduceAdd, Nat.reduceMul, Nat.add_eq_zero_iff, OfNat.ofNat_ne_zero, false_and, if_false, if_true,
      Nat.cast_one, log_one, Nat.cast_ofNat] at y c h1 h2 h3 h4 h5 h6 h7 u v ⊢
    --> y : -(17 * eta) ≤ log (V (X b (76 + o))) + log (V (X b (76 + o))) - (0 + (log (V (X b (78 + o))) + 0)) ∧ log (V (X b (76 + o))) + log (V (X b (76 + o))) - (0 + (log (V (X b (78 + o))) + 0)) ≤ 17 * eta
    --> c : -(17 * eta) ≤ log (V (X b (114 + o))) + log (V (X b (114 + o))) - (log 4 + (log (V (X b (150 + o))) + log (V (X b (116 + o))))) ∧ log (V (X b (114 + o))) + log (V (X b (114 + o))) - (log 4 + (log (V (X b (150 + o))) + log (V (X b (116 + o))))) ≤ 17 * eta
    --> h1 : -(17 * eta) ≤ … - (0 + (log (V (X b (114 + o))) + log (V (X b (116 + o))))) ∧ log (V (X b (4 + o))) + log (V (X b (4 + o))) - (0 + (log (V (X b (114 + o))) + log (V (X b (116 + o))))) ≤ 17 * eta
    --> h2 : -(17 * eta) ≤ … - (log 4 + (log (V (X b (6 + o))) + log (V (X b (6 + o))))) ∧ log (V (X b (4 + o))) + log (V (X b (150 + (1 - o)))) - (log 4 + (log (V (X b (6 + o))) + log (V (X b (6 + o))))) ≤ 17 * eta
    --> h3 : -(17 * eta) ≤ … - (0 + (log (V (X b (8 + o))) + log (V (X b (78 + o))))) ∧ log (V (X b (6 + o))) + log (V (X b (6 + o))) - (0 + (log (V (X b (8 + o))) + log (V (X b (78 + o))))) ≤ 17 * eta
    --> h4 : -(17 * eta) ≤ … - (0 + (log (V (X b (8 + o))) + log (V (X b (6 + o))))) ∧ log (V (X b (10 + o))) + log (V (X b (10 + o))) - (0 + (log (V (X b (8 + o))) + log (V (X b (6 + o))))) ≤ 17 * eta
    --> h5 : -(17 * eta) ≤ … - (0 + (log (V (X b (10 + o))) + 0)) ∧ log (V (X b (12 + o))) + log (V (X b (12 + o))) - (0 + (log (V (X b (10 + o))) + 0)) ≤ 17 * eta
    --> h6 : -(17 * eta) ≤ … - (0 + (log (V (X b (12 + o))) + log (V (X b (8 + o))))) ∧ log (V (X b (14 + o))) + log (V (X b (14 + o))) - (0 + (log (V (X b (12 + o))) + log (V (X b (8 + o))))) ≤ 17 * eta
    --> h7 : -(17 * eta) ≤ … - (0 + (log (V (X b (76 + o))) + log (V (X b (78 + o))))) ∧ log (V (X b (14 + o))) + log (V (X b (8 + o))) - (0 + (log (V (X b (76 + o))) + log (V (X b (78 + o))))) ≤ 17 * eta
    --> u : -(100 * eta) ≤ … ∧ log (V (X b (150 + o))) - log √(ts (knot knots j) o) ≤ 100 * eta
    --> v : -(100 * eta) ≤ … ∧ log (V (X b (150 + (1 - o)))) - -log √(ts (knot knots j) o) ≤ 100 * eta
    --> ⊢ -(1e5 * (100 * eta)) ≤ … ∧ 400 * log (V (X b (76 + o))) - 81 * (log (V (X b (116 + o))) - log √(ts (knot knots j) o) - log 4) ≤ 1e5 * (100 * eta)
    constructor <;> linarith only [e0, y, c, h1, h2, h3, h4, h5, h6, h7, u, v]
  --> o : ℕ;  ho : o < 2;  l : ℕ;  hl : l < 33
  --> ⊢ |2 * log (V (X b (2 * (8 + l) + o))) - log (V (X b (2 * (8 + (l + 1)) + o)))| ≤ 8 * (2 * resS X R b (2 * (8 + l) + o)) + 100 * eta
  · have := (equation H C hR hb ((S o ho).1 l hl) (by omega)).2.2.2
    --> this : |log (V (X b (2 * (8 + l) + o)) * if 2 * (8 + l) + o = 0 then 1 else V (X b (2 * (8 + l) + o))) - log (↑1 * (V (X b (2 * (8 + (l + 1)) + o)) * if 0 = 0 then 1 else V (X b 0)))| ≤ 16 * resS X R b (2 * (8 + l) + o) + eta
    rw [if_neg (by omega), if_pos rfl, ← sq, log_pow] at this
    --> this : |↑2 * log (V (X b (2 * (8 + l) + o))) - log (↑1 * (V (X b (2 * (8 + (l + 1)) + o)) * 1))| ≤ …
    simp only [Nat.cast_one, one_mul, mul_one, Nat.cast_ofNat] at this; /-> this : |2 * log (V (X b (2 * (8 + l) + o))) - log (V (X b (2 * (8 + (l + 1)) + o)))| ≤ … -/ linarith
  --> e : ℕ;  he : e < 114  ⊢ 2 * resS X R b e ≤ 2e-6
  · have := C.2.1 b hb e he; /-> this : resS X R b e ≤ if 16 ≤ e ∧ e < 82 ∧ e / 2 ≠ 38 then 1 / 1000000 else eta -/ split_ifs at this <;> linarith

lemma term_near (hG : G < groups) {t : ℕ} (ht : t < 114) :
    |∑ i ∈ range halves, conv (YS A b t) (ZS A b t) i * (eps ^ 2) ^ i - term (knot knots (G * pairs + b)) t| ≤ 2e19 * eta := by
  obtain ⟨h1, h2, h3⟩ := C.2.2.2.2.1 b hb t ht
  --> h1 : yerr (resS X R b) (factory t) * X b (factory t) 0 * |∑ i ∈ range halves, ZS A b t i * ep (2 * i)| ≤ eta
  --> h2 : ∑ i ∈ range halves, |YS A b t i| ≤ 16;  h3 : ∑ i ∈ range halves, |ZS A b t i| ≤ 4096
  have e0 := eta_pos
  --> e0 : 0 < eta
  have ε1 : eps ^ 2 ≤ 1 := pow_le_one₀ eps_pos.le eps_one
  have a := conv_near (sq_nonneg eps) ε1 halves h2 h3
  --> a : |(∑ i ∈ range halves, YS A b t i * (eps ^ 2) ^ i) * ∑ i ∈ range halves, ZS A b t i * (eps ^ 2) ^ i - ∑ i ∈ range halves, conv (YS A b t) (ZS A b t) i * (eps ^ 2) ^ i| ≤ 16 * 4096 * (eps ^ 2) ^ halves
  have c := (val_le (sq_nonneg eps) ε1 halves _).trans h3
  --> c : |∑ i ∈ range halves, ZS A b t i * (eps ^ 2) ^ i| ≤ 4096
  have z : ∑ i ∈ range halves, ZS A b t i * (eps ^ 2) ^ i = zval (fun v => V (A b v)) (t / 6) (t / 2 % 3) (t % 2) * 2 ^ (t / 6 / 2) := by
    simp only [ZS, mul_right_comm _ (two _), ← sum_mul]
    --> ⊢ (∑ i ∈ range halves, (zval (fun x => A b x (2 * i)) (t / 6) (t / 2 % 3) (t % 2) + zval (fun x => A b x (2 * i + 1)) (t / 6) (t / 2 % 3) (t % 2) * eps) * (eps ^ 2) ^ i) * two (t / 6 / 2) = …
    rw [V_merge fun i => zval (A b · i) _ _ _]; congr 1
    --> ⊢ (V fun i => zval (fun x => A b x i) (t / 6) (t / 2 % 3) (t % 2)) = …
    unfold zval; split_ifs <;> simp only [V_sub, V_mul, V_div, V_zero]
  simp only [ep, pow_mul] at h1
  --> h1 : yerr (resS X R b) (factory t) * X b (factory t) 0 * |∑ x ∈ range halves, ZS A b t x * (eps ^ 2) ^ x| ≤ eta
  rw [z] at a c h1
  --> a : |… * (zval (fun v => V (A b v)) (t / 6) (t / 2 % 3) (t % 2) * 2 ^ (t / 6 / 2)) - …| ≤ 16 * 4096 * (eps ^ 2) ^ halves
  --> c : |zval (fun v => V (A b v)) (t / 6) (t / 2 % 3) (t % 2) * 2 ^ (t / 6 / 2)| ≤ 4096
  --> h1 : … * |zval (fun v => V (A b v)) (t / 6) (t / 2 % 3) (t % 2) * 2 ^ (t / 6 / 2)| ≤ eta
  rw [show ∑ i ∈ range halves, YS A b t i * (eps ^ 2) ^ i = _ from V_merge _, ← pow_mul, abs_sub_comm, show 2 * halves = rounds from rfl] at a
  --> a : |… - V (A b (factory t)) * (zval (fun v => V (A b v)) (t / 6) (t / 2 % 3) (t % 2) * 2 ^ (t / 6 / 2))| ≤ 16 * 4096 * eps ^ rounds
  have U := fun v hv => unknown H C hb (v := v) hv
  --> U : ∀ v < 152, 0 < X b v 0 ∧ X b v 0 / 2 ≤ V (X b v) ∧ V (X b v) ≤ 2 * X b v 0 ∧ 0 < V (X b v) ∧ V (X b v) ≤ 4 ∧ |V (A b v) - V (X b v)| ≤ eta
  have T := (pair H C hR hb hG).term (by unfold separation; norm_num) (w := fun v => V (A b v)) (fun v hv => (U v hv).2.2.2.2.2.trans (by linarith))
    (fun v hv => (U v hv).2.2.2.2.1) (n := t / 6) (k := t / 2 % 3) (o := t % 2) (by omega) (by omega) (by
      --> ⊢ yerr (fun e => 2 * resS X R b e) (yvar (t / 6) (t / 2 % 3) (t % 2)) * V (X b (yvar (t / 6) (t / 2 % 3) (t % 2))) * |zval (fun v => V (A b v)) (t / 6) (t / 2 % 3) (t % 2) * 2 ^ (t / 6 / 2)| ≤ 100 * eta
      obtain ⟨p, -, q, r, -⟩ := U (factory t) (by unfold factory; /-> ⊢ (if t / 2 % 3 = 0 then 2 * (23 + t / 6) + t % 2 else if t / 2 % 3 = 1 then 2 * (8 + (15 - t / 6)) + (1 - t % 2) else 0) < 152 -/ split_ifs <;> omega)
      --> p : 0 < X b (factory t) 0;  q : V (X b (factory t)) ≤ 2 * X b (factory t) 0
      --> r : 0 < V (X b (factory t))
      rw [show yvar (t / 6) (t / 2 % 3) (t % 2) = factory t from rfl,
        show yerr (fun e => 2 * resS X R b e) (factory t) = 2 * yerr (resS X R b) (factory t) by simp only [yerr, mul_sum, mul_ite, mul_zero]]
      --> ⊢ 2 * yerr (resS X R b) (factory t) * V (X b (factory t)) * … ≤ 100 * eta
      refine le_of_mul_le_mul_left ?_ p
      --> ⊢ X b (factory t) 0 * (… * …) ≤ X b (factory t) 0 * (100 * eta)
      linarith [mul_le_mul_of_nonneg_left h1 r.le, mul_le_mul_of_nonneg_left q e0.le, mul_pos p e0]) c
  --> T : |V (A b (yvar (t / 6) (t / 2 % 3) (t % 2))) * (zval (fun v => V (A b v)) (t / 6) (t / 2 % 3) (t % 2) * 2 ^ (t / 6 / 2)) - if t / 6 < t % 2 then 0 else ytrue (ts (knot knots (G * pairs + b)) (t % 2) * 2 ^ (t / 6)) (t / 2 % 3) * (√(ts (knot knots (G * pairs + b)) (t % 2)) * ztrue (ts (knot knots (G * pairs + b)) (t % 2) * 2 ^ (t / 6)) (t / 2 % 3) * 2 ^ (t / 6 / 2))| ≤ 1e17 * (100 * eta)
  exact ((abs_sub_le _ _ _).trans (add_le_add a T)).trans (by linarith [(eta_bd H).1])
end

lemma total_near {p : ℕ} (hp : p < 2) : |V (totals p) -
    ∑ j ∈ range (groups * pairs), ∑ t ∈ range 114, if t / 6 % 2 = p then term (knot knots j) t else 0| ≤ 1e26 * eta := by
  have e0 := eta_pos
  --> e0 : 0 < eta
  simp only [V, totals, sum_mul]
  --> ⊢ |∑ i ∈ range rounds, ∑ i_1 ∈ range groups, stored (powers + 2 + (2 * i_1 + p)) i * ep i - …| ≤ 1e26 * eta
  rw [sum_comm, sum_blocks, ← sum_sub_distrib]
  --> ⊢ |∑ x ∈ range groups, (∑ x_1 ∈ range rounds, stored (powers + 2 + (2 * x + p)) x_1 * ep x_1 - ∑ b ∈ range pairs, ∑ t ∈ range 114, if t / 6 % 2 = p then term (knot knots (x * pairs + b)) t else 0)| ≤ 1e26 * eta
  refine (norm_sum_le_of_le (E := ℝ) (n := fun _ => eta + ∑ b ∈ range pairs, ∑ t ∈ range 114, 2e19 * eta) _ fun G hG => ?_).trans
    (by simp only [sum_const, card_range, nsmul_eq_mul, groups, pairs]; push_cast; /-> ⊢ 360 * (eta + 11 * (114 * (2e19 * eta))) ≤ 1e26 * eta -/ linarith)
  --> G : ℕ;  hG : G ∈ range groups
  --> ⊢ ‖∑ x ∈ range rounds, stored (powers + 2 + (2 * G + p)) x * ep x - ∑ b ∈ range pairs, ∑ t ∈ range 114, if t / 6 % 2 = p then term (knot knots (G * pairs + b)) t else 0‖ ≤ eta + ∑ b ∈ range pairs, ∑ t ∈ range 114, 2e19 * eta
  have hG := mem_range.1 hG
  --> hG : G < groups
  obtain ⟨X, A, R, sh, C, hR⟩ := group_checks G (H.2.2.2.2.2.2.2.2.2.2.2.2.2.2.2.1 G hG)
  --> X A : ℕ → ℕ → ℕ → ℝ;  R : ℕ → ℕ → ℝ;  sh : ℕ → ℕ → ℕ;  C : Checks X A R sh G
  --> hR : R = fun b e => RS (X b) eps («over» e) (left (2 * e)) (right (2 * e)) (left (2 * e + 1)) (right (2 * e + 1)) 39
  have a := C.2.2.2.2.2 p hp
  --> a : |∑ i ∈ range halves, (columnS A p i - (stored (powers + 2 + (2 * G + p)) (2 * i) + stored (powers + 2 + (2 * G + p)) (2 * i + 1) * eps)) * ep (2 * i)| ≤ eta
  have c : ∀ i, columnS A p i = ∑ b ∈ range pairs, ∑ t ∈ range 114, if t / 6 % 2 = p then conv (YS A b t) (ZS A b t) i else 0 := by
    intro i; rw [columnS, sum_comm, ← sum_sub_distrib]; congr 1; ext b
    --> i b : ℕ
    --> ⊢ ((∑ x ∈ range (i + 1), ∑ t ∈ range 114, if t / 6 % 2 = p then YS A b t x * ZS A b t x else 0) - ∑ t ∈ range 114, if t / 6 % 2 = p then ∑ a ∈ range ((i + 1) / 2), (YS A b t a - YS A b t (i - a)) * (ZS A b t a - ZS A b t (i - a)) else 0) = …
    rw [sum_comm, ← sum_sub_distrib]; congr 1; ext t; split_ifs
    --> t : ℕ;  h✝ : t / 6 % 2 = p
    --> ⊢ ∑ x ∈ range (i + 1), YS A b t x * ZS A b t x - … = conv (YS A b t) (ZS A b t) i
    exacts [(conv_half _ _ (i + 1)).symm, by simp]
  simp only [sub_mul, sum_sub_distrib, ep, pow_mul, V_merge, c] at a
  --> a : |∑ x ∈ range halves, (∑ b ∈ range pairs, ∑ t ∈ range 114, if t / 6 % 2 = p then conv (YS A b t) (ZS A b t) x else 0) * (eps ^ 2) ^ x - V (stored (powers + 2 + (2 * G + p)))| ≤ eta
  rw [abs_sub_comm] at a
  --> a : |… - ∑ x ∈ range halves, (∑ b ∈ range pairs, ∑ t ∈ range 114, if t / 6 % 2 = p then conv (YS A b t) (ZS A b t) x else 0) * (eps ^ 2) ^ x| ≤ eta
  refine (abs_sub_le _ _ _).trans (add_le_add a ?_)
  --> ⊢ |∑ x ∈ range halves, (∑ b ∈ range pairs, ∑ t ∈ range 114, if t / 6 % 2 = p then conv (YS A b t) (ZS A b t) x else 0) * (eps ^ 2) ^ x - …| ≤ …
  simp only [sum_mul]
  --> ⊢ |∑ x ∈ range halves, ∑ x_1 ∈ range pairs, ∑ i ∈ range 114, (if i / 6 % 2 = p then conv (YS A x_1 i) (ZS A x_1 i) x else 0) * (eps ^ 2) ^ x - …| ≤ …
  rw [sum_comm, ← sum_sub_distrib]
  --> ⊢ |∑ x ∈ range pairs, (∑ x_1 ∈ range halves, ∑ i ∈ range 114, (if i / 6 % 2 = p then conv (YS A x i) (ZS A x i) x_1 else 0) * (eps ^ 2) ^ x_1 - ∑ t ∈ range 114, if t / 6 % 2 = p then term (knot knots (G * pairs + x)) t else 0)| ≤ …
  refine norm_sum_le_of_le (E := ℝ) _ fun b hb => ?_
  --> b : ℕ;  hb : b ∈ range pairs
  --> ⊢ ‖∑ x ∈ range halves, ∑ i ∈ range 114, (if i / 6 % 2 = p then conv (YS A b i) (ZS A b i) x else 0) * (eps ^ 2) ^ x - ∑ t ∈ range 114, if t / 6 % 2 = p then term (knot knots (G * pairs + b)) t else 0‖ ≤ ∑ t ∈ range 114, 2e19 * eta
  rw [sum_comm, ← sum_sub_distrib]
  --> ⊢ ‖∑ x ∈ range 114, (∑ x_1 ∈ range halves, (if x / 6 % 2 = p then conv (YS A b x) (ZS A b x) x_1 else 0) * (eps ^ 2) ^ x_1 - if x / 6 % 2 = p then term (knot knots (G * pairs + b)) x else 0)‖ ≤ ∑ t ∈ range 114, 2e19 * eta
  refine norm_sum_le_of_le _ fun t ht => ?_
  --> t : ℕ;  ht : t ∈ range 114
  --> ⊢ ‖∑ x ∈ range halves, (if t / 6 % 2 = p then conv (YS A b t) (ZS A b t) x else 0) * (eps ^ 2) ^ x - if t / 6 % 2 = p then term (knot knots (G * pairs + b)) t else 0‖ ≤ 2e19 * eta
  split_ifs
  --> h✝ : t / 6 % 2 = p
  --> ⊢ ‖∑ x ∈ range halves, conv (YS A b t) (ZS A b t) x * (eps ^ 2) ^ x - term (knot knots (G * pairs + b)) t‖ ≤ 2e19 * eta
  · exact term_near H C hR (mem_range.1 hb) hG (mem_range.1 ht)
  --> h✝ : ¬t / 6 % 2 = p  ⊢ ‖∑ x ∈ range halves, 0 * (eps ^ 2) ^ x - 0‖ ≤ 2e19 * eta
  · simp only [zero_mul, sum_const_zero, sub_zero, norm_zero]; /-> ⊢ 0 ≤ 2e19 * eta -/ positivity

lemma lntwo_near : |V lntwo - log 2| ≤ eta := by
  obtain ⟨-, -, -, -, -, h, -⟩ := H.2.2.2.2.2.2.2.2.2.2.2.2.2.2.2
  --> h : |∑ n ∈ range logterms, rest (n + 1) rounds / rough * ep rounds / ↑(n + 1)| + 1 / two logterms ≤ eta
  have a := abs_log_sub_add_sum_range_le (x := 1 / 2) (by norm_num) logterms
  --> a : |∑ i ∈ range logterms, (1 / 2) ^ (i + 1) / (↑i + 1) + log (1 - 1 / 2)| ≤ |1 / 2| ^ (logterms + 1) / (1 - |1 / 2|)
  rw [abs_of_pos (one_half_pos (α := ℝ)), show (1 - 1 / 2 : ℝ) = 2⁻¹ by norm_num, log_inv,
    show (1 / 2 : ℝ) ^ (logterms + 1) / 2⁻¹ = 1 / two logterms by simp [two, pow_succ]] at a
  --> a : |∑ i ∈ range logterms, (1 / 2) ^ (i + 1) / (↑i + 1) + -log 2| ≤ 1 / two logterms
  have b : V lntwo = ∑ n ∈ range logterms, (1 / 2 : ℝ) ^ (n + 1) / (n + 1) -
      ∑ n ∈ range logterms, rest (n + 1) rounds / rough * ep rounds / (n + 1 : ℕ) := by
    simp only [V, lntwo, sum_mul]
    --> ⊢ ∑ i ∈ range rounds, ∑ i_1 ∈ range logterms, (rest (i_1 + 1) i - rest (i_1 + 1) (i + 1) * eps) / ↑(i_1 + 1) * ep i = …
    rw [sum_comm, ← sum_sub_distrib]; refine sum_congr rfl fun n _ => ?_
    --> n : ℕ;  x✝ : n ∈ range logterms
    --> ⊢ ∑ x ∈ range rounds, (rest (n + 1) x - rest (n + 1) (x + 1) * eps) / ↑(n + 1) * ep x = (1 / 2) ^ (n + 1) / (↑n + 1) - …
    convert sum_range_sub' (fun i => rest (n + 1) i * ep i / (n + 1 : ℕ)) rounds using 2
    --> a✝ : x✝ ∈ range rounds
    --> ⊢ (rest (n + 1) x✝ - rest (n + 1) (x✝ + 1) * eps) / ↑(n + 1) * ep x✝ = rest (n + 1) x✝ * ep x✝ / ↑(n + 1) - rest (n + 1) (x✝ + 1) * ep (x✝ + 1) / ↑(n + 1)
    · unfold ep; /-> ⊢ … * eps ^ x✝ = rest (n + 1) x✝ * eps ^ x✝ / ↑(n + 1) - rest (n + 1) (x✝ + 1) * eps ^ (x✝ + 1) / ↑(n + 1) -/ ring
    --> ⊢ (1 / 2) ^ (n + 1) / (↑n + 1) = rest (n + 1) 0 * ep 0 / ↑(n + 1)
    · simp [rest, two, ep]
    --> ⊢ rest (n + 1) rounds / rough * ep rounds / ↑(n + 1) = rest (n + 1) rounds * ep rounds / ↑(n + 1)
    · simp
  rw [b, sub_right_comm]
  --> ⊢ |∑ n ∈ range logterms, (1 / 2) ^ (n + 1) / (↑n + 1) - log 2 - ∑ n ∈ range logterms, rest (n + 1) rounds / rough * ep rounds / ↑(n + 1)| ≤ eta
  exact (abs_sub _ _).trans (by rw [sub_eq_add_neg]; /-> ⊢ |… + -log 2| + |…| ≤ eta -/ linarith)

theorem answer_near : |V answer - Elat| ≤ 1 / 10 ^ 48792 := by
  obtain ⟨-, h, ⟨p3, e1, e2, e3, -⟩, -, -, -, ⟨n1, n2, n3, n4⟩, h1, h2, h3, ⟨-, -, -, hT⟩, fin, -⟩ := H.2.2.2.2.2.2.2.2.2.2.2.2.2.2.2
  --> h : ∀ m < powers, 1 / 2 ≤ hint m 0 ∧ Numerics.norm m ≤ 4 ∧ Numerics.norm m ≤ 2 * hint m 0 ∧ expo m ≤ 100000 ∧ (m = 1 ∨ expo m = expo (parent m 0) + expo (parent m 1) ∧ |∑ i ∈ range rounds, (∑ a ∈ range (i + 1), hint (parent m 0) a * hint (parent m 1) (i - a) - hint m i) * ep i| ≤ eta / 1000000000) ∧ ∀ i < 2, m = 0 ∧ parent m i = 0 ∨ m = 1 ∨ 1 ≤ parent m i ∧ parent m i < m
  --> p3 : 3 ≤ powers;  e1 : expo 1 = 1;  e2 : expo 2 = 2;  e3 : expo (powers - 2) = 2 * knots
  --> n1 : Numerics.norm powers ≤ 1000000;  n2 : Numerics.norm (powers + 1) ≤ 1000000
  --> n3 : ∑ i ∈ range rounds, |totals 1 i| ≤ 1000000;  n4 : ∑ i ∈ range rounds, |lntwo i| ≤ 1000000000
  --> h1 : |∑ i ∈ range rounds, (∑ a ∈ range (i + 1), hint powers a * hint 2 (i - a) - hint powers i - 2 * hint 1 i) * ep i| ≤ eta
  --> h2 : |∑ i ∈ range rounds, (∑ a ∈ range (i + 1), hint (powers - 2) a * totals 1 (i - a) + totals 0 i - hint powers i - hint (powers + 1) i) * ep i| ≤ eta
  --> h3 : |∑ i ∈ range rounds, (∑ a ∈ range (i + 1), lntwo a * hint (powers + 1) (i - a) - 2 * ↑knots * answer i) * ep i| ≤ eta
  --> hT : 2 ≤ π * gap ^ 2 * last
  --> fin : 10000000000000000000000000000 * eta + (512 * ↑knots ^ 2 * rexp ((2 * π - π ^ 2 * ↑knots) / log 2) + 96 * last * rexp (-(π * gap ^ 2 * last))) ≤ 1 / 10 ^ 48792
  refine le_trans ?_ fin
  --> ⊢ |V answer - Elat| ≤ 10000000000000000000000000000 * eta + (512 * ↑knots ^ 2 * rexp ((2 * π - π ^ 2 * ↑knots) / log 2) + 96 * last * rexp (-(π * gap ^ 2 * last)))
  clear fin
  have e0 := eta_pos
  --> e0 : 0 < eta
  obtain ⟨J1, J2⟩ := knots_bd
  --> J1 : 2 ≤ knots;  J2 : knots ≤ 20000
  rw [gap_eq] at hT ⊢
  --> hT : 2 ≤ π * separation ^ 2 * last
  --> ⊢ |V answer - Elat| ≤ 10000000000000000000000000000 * eta + (… + 96 * last * rexp (-(π * separation ^ 2 * last)))
  refine (abs_sub_le _ _ _).trans (add_le_add ?_ (Elat_fin (N := 37 * (groups * pairs)) J1 (by unfold separation; norm_num) hT))
  --> ⊢ |V answer - log 2 / (2 * ↑knots) * (∑ i ∈ range (37 * (groups * pairs)), KK (knot knots i) - 2 / (rexp (log 2 / (4 * ↑knots)) - rexp (-(log 2 / (4 * ↑knots)))))| ≤ 10000000000000000000000000000 * eta
  have st := step_le J1
  --> st : 0 ≤ log 2 / (2 * ↑knots) ∧ log 2 / (2 * ↑knots) ≤ 1
  rify at J1 J2
  --> J1 : 2 ≤ ↑knots;  J2 : ↑knots ≤ 20000
  have P := fun m hm => (power_near H (m := m) hm).1.abs4 (by linarith [(eta_bd H).2]) (power_near H hm).2
  --> P : ∀ m < powers, |V (hint m) - rexp (↑(expo m) * (log 2 / (4 * ↑knots)))| ≤ 8 * (eta / 10)
  have p1 := P 1 (by omega); have p2 := P 2 (by omega); have p3 := P (powers - 2) (by omega)
  --> p1 : |V (hint 1) - rexp (↑(expo 1) * (log 2 / (4 * ↑knots)))| ≤ 8 * (eta / 10)
  --> p2 : |V (hint 2) - rexp (↑(expo 2) * (log 2 / (4 * ↑knots)))| ≤ 8 * (eta / 10)
  --> p3 : |V (hint (powers - 2)) - rexp (↑(expo (powers - 2)) * (log 2 / (4 * ↑knots)))| ≤ 8 * (eta / 10)
  rw [e1, Nat.cast_one, one_mul] at p1
  --> p1 : |V (hint 1) - rexp (log 2 / (4 * ↑knots))| ≤ 8 * (eta / 10)
  rw [e2, exp_nat_mul] at p2
  --> p2 : |V (hint 2) - rexp (log 2 / (4 * ↑knots)) ^ 2| ≤ 8 * (eta / 10)
  rw [e3, show ((2 * knots : ℕ) : ℝ) * (log 2 / (4 * knots)) = log 2 / 2 by push_cast; field_simp; ring, exp_half, exp_log two_pos] at p3
  --> p3 : |V (hint (powers - 2)) - √2| ≤ 8 * (eta / 10)
  have r1 : 1 + 1e-6 ≤ exp (log 2 / (4 * knots)) := by
    have : 1e-6 ≤ log 2 / (4 * knots) := by rw [le_div_iff₀ (by positivity)]; /-> ⊢ 1e-6 * (4 * ↑knots) ≤ log 2 -/ linarith [log_two_gt_d9]
    linarith [add_one_le_exp (log 2 / (4 * knots))]
  rw [exp_neg]; generalize exp (log 2 / (4 * knots)) = r at *
  --> r : ℝ;  p1 : |V (hint 1) - r| ≤ 8 * (eta / 10);  p2 : |V (hint 2) - r ^ 2| ≤ 8 * (eta / 10)
  --> r1 : 1 + 1e-6 ≤ r
  --> ⊢ |V answer - log 2 / (2 * ↑knots) * (… - 2 / (r - r⁻¹))| ≤ 10000000000000000000000000000 * eta
  have h1 : |V fun i => conv (Numerics.hint powers) (Numerics.hint 2) i - Numerics.hint powers i - 2 * Numerics.hint 1 i| ≤ eta := h1
  have h2 : |V fun i => conv (Numerics.hint (powers - 2)) (totals 1) i + totals 0 i - Numerics.hint powers i - Numerics.hint (powers + 1) i| ≤ eta := h2
  have h3 : |V fun i => conv lntwo (Numerics.hint (powers + 1)) i - 2 * knots * answer i| ≤ eta := h3
  simp only [V_sub, V_add, V_mul] at h1 h2 h3
  --> h1 : |V (conv (hint powers) (hint 2)) - V (hint powers) - 2 * V (hint 1)| ≤ eta
  --> h2 : |V (conv (hint (powers - 2)) (totals 1)) + V (totals 0) - V (hint powers) - V (hint (powers + 1))| ≤ eta
  --> h3 : |V (conv lntwo (hint (powers + 1))) - 2 * ↑knots * V answer| ≤ eta
  have M : ∀ {x y A B : ℝ}, |x| ≤ A → |y| ≤ B → -(A * B) ≤ x * y ∧ x * y ≤ A * B := fun a b => abs_le.1 (norm_mul_le_of_le (α := ℝ) a b)
  have geo : |V (Numerics.hint powers) - 2 / (r - r⁻¹)| ≤ 1e13 * eta := by
    have q : 1e-6 ≤ r ^ 2 - 1 := by nlinarith
    have r0 : 0 < r := by linarith
    have q0 : 0 < r ^ 2 - 1 := by linarith
    rw [show 2 / (r - r⁻¹) = 2 * r / (r ^ 2 - 1) by field_simp, sub_div' q0.ne', abs_div, abs_of_pos q0, div_le_iff₀ q0]
    --> ⊢ |V (hint powers) * (r ^ 2 - 1) - 2 * r| ≤ 1e13 * eta * (r ^ 2 - 1)
    refine le_trans ?_ (mul_le_mul_of_nonneg_left q (by positivity))
    --> ⊢ |V (hint powers) * (r ^ 2 - 1) - 2 * r| ≤ 1e13 * eta * 1e-6
    rw [abs_le]
    --> ⊢ -(1e13 * eta * 1e-6) ≤ … ∧ V (hint powers) * (r ^ 2 - 1) - 2 * r ≤ 1e13 * eta * 1e-6
    constructor <;> linarith only [e0, abs_le.1 h1, abs_le.1 p1, M ((V_le _).trans n1) p2, abs_le.1 (V_conv H n1 (h 2 (by omega)).2.1)]
  have S : |V (Numerics.hint (powers + 1)) - (∑ i ∈ range (37 * (groups * pairs)), KK (knot knots i) - 2 / (r - r⁻¹))| ≤ 1e27 * eta := by
    have e : ∑ i ∈ range (37 * (groups * pairs)), KK (knot knots i) =
        (∑ j ∈ range (groups * pairs), ∑ t ∈ range 114, if t / 6 % 2 = 0 then term (knot knots j) t else 0) +
        √2 * ∑ j ∈ range (groups * pairs), ∑ t ∈ range 114, if t / 6 % 2 = 1 then term (knot knots j) t else 0 := by
      refine (sum_terms (by simp [groups, pairs])).trans ?_
      --> ⊢ ∑ j ∈ range (groups * pairs), ∑ m ∈ range 114, √2 ^ (m / 6 % 2) * term (knot (2 * (groups * pairs)) j) m = …
      simp only [mul_sum, ← sum_add_distrib]
      --> ⊢ … = ∑ x ∈ range (groups * pairs), ∑ x_1 ∈ range 114, ((if x_1 / 6 % 2 = 0 then term (knot knots x) x_1 else 0) + √2 * if x_1 / 6 % 2 = 1 then term (knot knots x) x_1 else 0)
      refine sum_congr rfl fun j _ => sum_congr rfl fun t _ => ?_
      --> j : ℕ;  x✝¹ : j ∈ range (groups * pairs);  t : ℕ;  x✝ : t ∈ range 114
      --> ⊢ √2 ^ (t / 6 % 2) * term (knot (2 * (groups * pairs)) j) t = (if t / 6 % 2 = 0 then term (knot knots j) t else 0) + √2 * if t / 6 % 2 = 1 then term (knot knots j) t else 0
      rcases Nat.mod_two_eq_zero_or_one (t / 6) with h | h <;> simp [h, knots]
    have s2 : |√2| ≤ 2 := by rw [abs_of_nonneg (sqrt_nonneg 2), sqrt_le_left] <;> norm_num
    rw [e, abs_le]
    constructor <;> linarith only [e0, abs_le.1 h2, abs_le.1 geo, abs_le.1 (total_near H (p := 0) (by simp)), M s2 (total_near H (p := 1) (by simp)),
      M ((V_le _).trans n3) p3, abs_le.1 (V_conv H (h (powers - 2) (by omega)).2.1 n3)]
  generalize ∑ i ∈ range (37 * (groups * pairs)), KK (knot knots i) - 2 / (r - r⁻¹) = s at *
  --> s : ℝ;  S : |V (hint (powers + 1)) - s| ≤ 1e27 * eta
  --> ⊢ |V answer - log 2 / (2 * ↑knots) * s| ≤ 10000000000000000000000000000 * eta
  have l1 : |log 2| ≤ 1 := abs_le.2 ⟨by linarith [log_two_gt_d9], by linarith [log_two_lt_d9]⟩
  rw [div_mul_eq_mul_div, sub_div' (by positivity), abs_div]
  --> ⊢ |V answer * (2 * ↑knots) - log 2 * s| / |2 * ↑knots| ≤ 10000000000000000000000000000 * eta
  refine (div_le_self (abs_nonneg _) (le_trans (by linarith) (le_abs_self _))).trans ?_
  --> ⊢ |V answer * (2 * ↑knots) - log 2 * s| ≤ 10000000000000000000000000000 * eta
  rw [abs_le]
  --> ⊢ -(10000000000000000000000000000 * eta) ≤ V answer * (2 * ↑knots) - log 2 * s ∧ V answer * (2 * ↑knots) - log 2 * s ≤ 10000000000000000000000000000 * eta
  constructor <;> linarith only [e0, abs_le.1 h3, M l1 S, M ((V_le _).trans n2) (lntwo_near H), abs_le.1 (V_conv H n4 n2)]

set_option exponentiation.threshold 1000000 in
theorem Elat_long : -2.042007829208699384366680…(48793 characters) < Elat ∧ Elat < -2.042007829208699384366680…(48793 characters) := by
  have h := abs_sub_le_iff.1 (answer_near H)
  have horner : ∀ (n : ℕ) (x : ℕ → ℝ) (B : ℝ), B ≠ 0 → ∑ i ∈ range (n + 1), x i * (1 / B) ^ i = (∑ i ∈ range (n + 1), x i * B ^ (n - i)) / B ^ n := by
    intro n x B hB; rw [sum_div]; refine sum_congr rfl fun i hi => ?_
    rw [pow_sub₀ _ hB (mem_range_succ_iff.1 hi), one_div_pow]; field_simp
  rw [show V answer = _ from horner 39 answer _ (pow_ne_zero _ two_ne_zero)] at h
  simp only [answer, div_mul_eq_mul_div, ← sum_div] at h
  simp only [sum_range_succ, sum_range_zero, Nat.reduceEqDiff, reduceIte, Nat.reduceSub] at h
  exact ⟨lt_of_lt_of_le (by norm_num) (sub_le_comm.1 h.1), (sub_le_iff_le_add'.1 h.2).trans_lt (by norm_num)⟩

end Bilayer
end


theorem main : Facts → Claim (-2.042007829208699384366680…(48793 characters)) ∧ ¬Claim (-2.042007829208699384366680…(48793 characters)) :=
  fun H => ⟨Bilayer.optimal H (Bilayer.Elat_long H).1, Bilayer.not_claim (Bilayer.Elat_long H).2⟩
```
